# He₂N⁺ in a harmonic trap: bounds proved in Lean

## Problem

I want rigorous lower and upper bounds on the ground-state energy of the cluster He₂N⁺ in a harmonic trap, in hartree. The trap is centred on the origin, and its frequencies along x, y and z are 0.17, 0.24 and 0.36 in atomic units. It acts only on the electrons. Otherwise the Hamiltonian is the nonrelativistic Coulomb one, with fixed point nuclei, and the energy includes their repulsion. The Lean file below gives their positions in bohr.

## Result

The exact value is between -58.84166 and -58.37116. The bounds differ by 0.8% of the size of the lower one.

## The claim in Lean 4

```lean
import Mathlib

open MeasureTheory

abbrev Space := EuclideanSpace ℝ (Fin 3)

/-- `N` quantum particles: their masses, their potential energy, and a condition on their wave function. -/
structure Particles (N : ℕ) where
  mass : Fin N → ℝ
  potential : (Fin N → Space) → ℝ
  Allowed : ((Fin N → Space) → ℝ) → Prop

def Particles.IsState {N : ℕ} (S : Particles N) (ψ : (Fin N → Space) → ℝ) : Prop :=
  ContDiff ℝ (⊤ : ℕ∞) ψ ∧ HasCompactSupport ψ ∧ S.Allowed ψ ∧ ∫ x, ψ x ^ 2 = 1

noncomputable def kinetic {N : ℕ} (mass : Fin N → ℝ) (ψ : (Fin N → Space) → ℝ)
    (x : Fin N → Space) : ℝ :=
  ∑ i, ∑ k, fderiv ℝ ψ x (Pi.single i (EuclideanSpace.single k 1)) ^ 2 / (2 * mass i)

noncomputable def Particles.energy {N : ℕ} (S : Particles N) (ψ : (Fin N → Space) → ℝ) : ℝ :=
  ∫ x, (kinetic S.mass ψ x + S.potential x * ψ x ^ 2)

noncomputable def Particles.groundEnergy {N : ℕ} (S : Particles N) : ℝ :=
  sInf (S.energy '' {ψ | S.IsState ψ})

/-- The Pauli principle for electrons, of which the first `up` have spin up and the rest spin down. -/
def Pauli {N : ℕ} (up : ℕ) (ψ : (Fin N → Space) → ℝ) : Prop :=
  ∀ i j : Fin N, i ≠ j → (i.val < up ↔ j.val < up) → ∀ x, ψ (x ∘ Equiv.swap i j) = -ψ x

/-- The Coulomb energy of electrons at `x`, among nuclei given as (charge, position). -/
noncomputable def coulomb {N : ℕ} (nuclei : List (ℝ × Space)) (x : Fin N → Space) : ℝ :=
  ∑ i, ((∑ j ∈ Finset.Iio i, 1 / ‖x i - x j‖) - (nuclei.map fun n => n.1 / ‖x i - n.2‖).sum)

/-- The Coulomb repulsion of the nuclei, with each pair counted once. -/
noncomputable def nuclearRepulsion : List (ℝ × Space) → ℝ
  | [] => 0
  | n :: rest => (rest.map fun m => n.1 * m.1 / ‖n.2 - m.2‖).sum + nuclearRepulsion rest

/-- `N` electrons, `up` of them with spin up, among fixed nuclei. -/
noncomputable def molecule (N up : ℕ) (nuclei : List (ℝ × Space)) : Particles N where
  mass _ := 1
  potential x := coulomb nuclei x + nuclearRepulsion nuclei
  Allowed := Pauli up

/-- The same particles, with a further condition on their wave function. -/
def Particles.restrict {N : ℕ} (S : Particles N) (P : ((Fin N → Space) → ℝ) → Prop) : Particles N :=
  { S with Allowed := fun ψ => S.Allowed ψ ∧ P ψ }

/-- The same particles, with `V` added to their potential energy. -/
def Particles.perturb {N : ℕ} (S : Particles N) (V : (Fin N → Space) → ℝ) : Particles N :=
  { S with potential := fun x => S.potential x + V x }

/-- The energy levels, by the min-max principle. They are counted from 0, with multiplicity. -/
noncomputable def Particles.level {N : ℕ} (S : Particles N) (k : ℕ) : ℝ :=
  sInf {E | ∃ ψ : Fin (k + 1) → (Fin N → Space) → ℝ, ∀ c : Fin (k + 1) → ℝ, ∑ a, c a ^ 2 = 1 →
    S.IsState (∑ a, c a • ψ a) ∧ S.energy (∑ a, c a • ψ a) ≤ E}

noncomputable def mean {N : ℕ} (f ψ : (Fin N → Space) → ℝ) : ℝ :=
  ∫ x, f x * ψ x ^ 2

/-- The value of `A` in the ground state, or its least value if there are several: the lower limit of
`A ψ` as the energy of `ψ` tends to the lowest. -/
noncomputable def Particles.groundValue {N : ℕ} (S : Particles N) (A : ((Fin N → Space) → ℝ) → ℝ) : ℝ :=
  sSup {a | ∃ ε > 0, ∀ ψ, S.IsState ψ → S.energy ψ ≤ S.groundEnergy + ε → a ≤ A ψ}

/-- The energy of electrons at `x` in a harmonic trap with frequencies `ω` along the three axes. -/
noncomputable def trap {N : ℕ} (ω : Fin 3 → ℝ) (x : Fin N → Space) : ℝ :=
  ∑ i, ∑ k, (ω k * x i k) ^ 2 / 2

noncomputable def nuclei : List (ℝ × Space) :=
  [(7, !₂[0, 0, 0.744]), (2, !₂[0, -1.94, -1.302]), (2, !₂[0, 1.94, -1.302])]

noncomputable def quantity : ℝ :=
  ((molecule 10 5 nuclei).perturb (trap ![0.17, 0.24, 0.36])).groundEnergy

def Claim (bound : ℝ) : Prop :=
  bound ≤ quantity
```

## Numerical facts

These assertions were checked in ball arithmetic. The proof assumes them, as the proposition `Facts` about exact real numbers, with their definitions in the namespace `Numerics`. A body of `...` stands for an array in the certificate.

```python
bits = 96
def par(i0: Nat) -> Real: ...
def kn(i0: Nat) -> Nat: ...
def kw(i0: Nat, i1: Nat) -> Real: ...
def kgd(i0: Nat, i1: Nat) -> Real: ...
def nP() -> Nat: ...
def ped(i0: Nat) -> Real: ...
def px(i0: Nat) -> Real: ...
def py(i0: Nat) -> Real: ...
def pz(i0: Nat) -> Real: ...
def NG() -> Nat: ...
def nb() -> Nat: ...
def asd(i0: Nat) -> Nat: ...
def apd(i0: Nat) -> Real: ...
def ax(i0: Nat) -> Real: ...
def ay(i0: Nat) -> Real: ...
def az(i0: Nat) -> Real: ...
def amd(i0: Nat) -> Real: ...
ELO = -58.84166
EUP = -58.37116
@table(4)
def sx(g: Nat) -> Real:
    return 1 if g%2==0 else -1
@table(4)
def sy(g: Nat) -> Real:
    return 1 if g//2%2==0 else -1
@table(4,4)
def chi(h: Nat, g: Nat) -> Real:
    return (1 if h%2==0 else sx(g))*(1 if h//2%2==0 else sy(g))
def xr(a: Nat, b: Nat) -> Nat:
    return (a+b)%2+2*((a//2+b//2)%2)
def kd(a: Nat, b: Nat) -> Real:
    return 1 if a==b else 0
cpi = pi
def z0(p: Real) -> Real:
    u=cpi/p
    return u*sqrt(u)
def dd(x: Real, y: Real, z: Real, a: Real, b: Real, c: Real) -> Real:
    u=x-a
    v=y-b
    w=z-c
    return u*u+v*v+w*w
def mid(p: Real, q: Real, a: Real, b: Real) -> Real:
    return (p*a+q*b)/(p+q)
@table(6,40)
def kg(k: Nat, j: Nat) -> Real:
    return abs(kgd(k,j))
def ep(k: Nat) -> Real:
    return abs(par(k))
@table(2)
def kap(t: Nat) -> Real:
    return 1-8*(7*ep(0)+4*ep(1)) if t==0 else 1+36*ep(2)
enn = 28/sqrt(7.949716)+4/3.88
@table(nP())
def pe(a: Nat) -> Real:
    return abs(ped(a))+1/1048576
def same(a: Nat, g: Nat, b: Nat) -> Nat:
    return 1 if pe(a)==pe(b) and pz(a)==pz(b) and px(a)==sx(g)*px(b) and py(a)==sy(g)*py(b) else 0
def kab(a: Nat, b: Nat) -> Real:
    return exp(-(pe(a)*pe(b)/(pe(a)+pe(b)))*dd(px(a),py(a),pz(a),px(b),py(b),pz(b)))
def mx(a: Nat, b: Nat) -> Real:
    return mid(pe(a),pe(b),px(a),px(b))
def my(a: Nat, b: Nat) -> Real:
    return mid(pe(a),pe(b),py(a),py(b))
def mz(a: Nat, b: Nat) -> Real:
    return mid(pe(a),pe(b),pz(a),pz(b))
def ov(a: Nat, b: Nat) -> Real:
    return kab(a,b)*z0(pe(a)+pe(b))
def ap(b: Nat) -> Real:
    return abs(apd(b))+1/1048576
def wn(s: Nat) -> Real:
    return kw(5,s)/z0(2*kg(5,s)+2*kg(5,s))
@table(nb())
def gw(b: Nat) -> Real:
    return wn(asd(b))*z0(2*kg(5,asd(b))+ap(b))
@table(nb())
def gp(b: Nat) -> Real:
    return 2*kg(5,asd(b))*ap(b)/(2*kg(5,asd(b))+ap(b))
def k0(t: Nat) -> Nat:
    return 0 if t==0 else 3
def k1(t: Nat) -> Nat:
    return 1 if t==0 else 3
def nm(t: Nat) -> Nat:
    return 6 if t==0 else 0
def vc(t: Nat) -> Real:
    return -par(4) if t==0 else (enn-EUP)/10
def nV(t: Nat) -> Nat:
    return kn(k0(t))+(kn(k1(t))+(kn(k1(t))+(1+nm(t))))
def sel(c: Nat, w: Real, p: Real, x: Real, y: Real, z: Real) -> Real:
    return w if c==0 else p if c==1 else x if c==2 else y if c==3 else z
@table(2,5,120)
def vt(t: Nat, c: Nat, m: Nat) -> Real:
    a=m-kn(k0(t))
    b=a-kn(k1(t))
    d=b-kn(k1(t))
    e=d-1
    return sel(c,-7*kw(k0(t),m),kg(k0(t),m),0,0,0.744) if m<kn(k0(t)) else sel(c,-2*kw(k1(t),a),kg(k1(t),a),0,1.94,-1.302) if a<kn(k1(t)) else sel(c,-2*kw(k1(t),b),kg(k1(t),b),0,-1.94,-1.302) if b<kn(k1(t)) else sel(c,vc(t),0,0,0,0) if d<1 else sel(c,amd(e)*gw(e),gp(e),ax(e),ay(e),az(e)) if e<nm(t) else 0
def g2(p: Real, x: Real, y: Real, z: Real, q: Real, a: Real, b: Real, c: Real) -> Real:
    u=1/(p+q)
    v=cpi*u
    return v*sqrt(v)*exp(-(p*q*u)*dd(x,y,z,a,b,c))
def qv(t: Nat, a: Nat, p: Real, x: Real, y: Real, z: Real) -> Real:
    return kap(t)*pe(a)*(3-2*pe(a)*(dd(x,y,z,px(a),py(a),pz(a))+1.5/p))+0.01445*x*x+0.0288*y*y+0.0648*z*z+0.054025/p
def h1(t: Nat, a: Nat, b: Nat) -> Real:
    p=pe(a)+pe(b)
    x=mx(a,b)
    y=my(a,b)
    z=mz(a,b)
    return kab(a,b)*(z0(p)*qv(t,a,p,x,y,z)+sum(vt(t,0,m)*g2(p,x,y,z,vt(t,1,m),vt(t,2,m),vt(t,3,m),vt(t,4,m)) for m in range(nV(t))))
def nSU() -> Nat: ...
def nOU() -> Nat: ...
def bsU() -> Nat: ...
def sidU(i0: Nat) -> Nat: ...
def sofU(i0: Nat) -> Nat: ...
def snU(i0: Nat) -> Nat: ...
def sobU(i0: Nat) -> Nat: ...
def simU(i0: Nat, i1: Nat) -> Nat: ...
def mSU() -> Nat: ...
def mOU() -> Nat: ...
def noU(i0: Nat) -> Nat: ...
def oidU(i0: Nat) -> Nat: ...
def okU(i0: Nat) -> Nat: ...
def c0U(i0: Nat, i1: Nat, i2: Nat) -> Real: ...
def siU(a: Nat) -> Nat:
    return sidU(a)%4
def oiU(p: Nat) -> Nat:
    return oidU(p)%4
assert all(sofU(h)+j<nSU() and siU(sofU(h)+j)==h for h in range(4) for j in range(snU(h)))  # sbU
assert all(sofU(siU(a))<=a and a<sofU(siU(a))+snU(siU(a)) for a in range(nSU()))  # scU
assert all(simU(a,g)<nSU() and same(bsU()+simU(a,g),g,sobU(a))==1 for a in range(nSU()) for g in range(4))  # smU
assert all(okU(p)<noU(oiU(p)) and all(p==q or oiU(p)!=oiU(q) or okU(p)!=okU(q) for q in range(nOU())) for p in range(nOU()))  # ooU
@table(nSU(),nSU())
def ssU(a: Nat, b: Nat) -> Real:
    return sum(chi(siU(a),g)*ov(bsU()+simU(a,g),bsU()+simU(b,k))*chi(siU(b),k) for g in range(4) for k in range(4))
@table(4,mOU(),mOU())
def s0U(h: Nat, p: Nat, q: Nat) -> Real:
    return sum(c0U(h,p,i)*ssU(sofU(h)+i,sofU(h)+j)*c0U(h,q,j) for i in range(snU(h)) for j in range(snU(h)))
@table(4,mOU(),mOU())
def guU(h: Nat, p: Nat, a: Nat) -> Real:
    return kd(p,a)-sum(sum(guU(h,q,b)*s0U(h,p,b) for b in range(noU(h)))/sum(guU(h,q,b)*s0U(h,q,b) for b in range(noU(h)))*guU(h,q,a) for q in range(p))
@table(4,mOU())
def gdU(h: Nat, p: Nat) -> Real:
    return sum(guU(h,p,b)*s0U(h,p,b) for b in range(noU(h)))
assert all(0<gdU(h,p) for h in range(4) for p in range(noU(h)))  # gdU
@table(nOU(),mSU())
def coU(p: Nat, j: Nat) -> Real:
    return sum(guU(oiU(p),okU(p),b)*c0U(oiU(p),b,j) for b in range(noU(oiU(p))))/sqrt(gdU(oiU(p),okU(p)))
@table(nOU(),nSU())
def pcU(p: Nat, a: Nat) -> Real:
    return sum(coU(p,j)*chi(siU(sofU(oiU(p))+j),g) if simU(sofU(oiU(p))+j,g)==a else 0 for j in range(snU(oiU(p))) for g in range(4))
def nCU() -> Nat: ...
def caU(i0: Nat) -> Nat: ...
def cbU(i0: Nat) -> Nat: ...
def cnU(i0: Nat, i1: Nat) -> Nat: ...
def cqU(i0: Nat, i1: Nat, i2: Nat) -> Nat: ...
def ctU(i0: Nat, i1: Nat, i2: Nat) -> Nat: ...
def csU(i0: Nat, i1: Nat, i2: Nat) -> Nat: ...
def poU(i0: Nat, i1: Nat) -> Nat: ...
def pnU(i0: Nat, i1: Nat) -> Nat: ...
def pmU(i0: Nat) -> Nat: ...
def phU(i0: Nat, i1: Nat) -> Nat: ...
def paU(i0: Nat, i1: Nat) -> Nat: ...
def pbU(i0: Nat, i1: Nat) -> Nat: ...
def piU(i0: Nat, i1: Nat, i2: Nat) -> Nat: ...
def cokU(a: Nat, b: Nat, g: Nat, q: Nat, s: Nat) -> Nat:
    return 1 if (same(a,s,caU(q))==1 and same(b,xr(g,s),cbU(q))==1) or (same(a,s,cbU(q))==1 and same(b,xr(g,s),caU(q))==1) else 0
assert all(ctU(a,b,g)<cnU(a,b) and cokU(sobU(a),sobU(b),g,cqU(a,b,ctU(a,b,g)),csU(a,b,g))==1 for a in range(nSU()) for b in range(nSU()) for g in range(4))  # clU
@table(nSU(),nSU(),4)
def ccU(a: Nat, b: Nat, t: Nat) -> Real:
    return sum(chi(siU(b),g)*chi(xr(siU(a),siU(b)),csU(a,b,g)) if ctU(a,b,g)==t else 0 for g in range(4))*ov(caU(cqU(a,b,t)),cbU(cqU(a,b,t)))
@table(nCU())
def ciU(q: Nat) -> Real:
    return 1/(pe(caU(q))+pe(cbU(q)))
@table(nCU())
def cxU(q: Nat) -> Real:
    return mx(caU(q),cbU(q))
@table(nCU())
def cyU(q: Nat) -> Real:
    return my(caU(q),cbU(q))
@table(nCU())
def czU(q: Nat) -> Real:
    return mz(caU(q),cbU(q))
@table(nCU())
def zxU(q: Nat) -> Nat:
    return 0 if cxU(q)==0 else 1
@table(nCU())
def zyU(q: Nat) -> Nat:
    return 0 if cyU(q)==0 else 1
def nXU() -> Nat: ...
def xiU(i0: Nat) -> Nat: ...
def xaU(i0: Nat) -> Nat: ...
def uxU(i: Nat) -> Real:
    return pe(caU(xaU(i)))+pe(cbU(xaU(i)))
@table(nCU())
def xjU(q: Nat) -> Nat:
    return xiU(q) if xiU(q)<nXU() and uxU(xiU(q))==pe(caU(q))+pe(cbU(q)) else nXU()+q
@table(nXU())
def vxU(i: Nat) -> Real:
    return 1/uxU(i) if i<nXU() else ciU(i-nXU())
def ebU(a: Nat, b: Nat, j: Nat) -> Real:
    u=1+kg(2,j)*(vxU(a)+vxU(b))
    return kw(2,j)/(u*sqrt(u))
def ewU(a: Nat, k: Nat) -> Nat:
    return a+k if a+k<nXU() else a+k-nXU()
def evU(a: Nat, b: Nat) -> Nat:
    return b-a if a<=b else b+nXU()-a
@table(nXU(),nXU()//2+1,kn(2))
def eaU(a: Nat, k: Nat, j: Nat) -> Real:
    return ebU(a,ewU(a,k),j)
def ecU(a: Nat, b: Nat, j: Nat) -> Real:
    return eaU(a,evU(a,b),j) if ewU(a,evU(a,b))==b else ebU(a,b,j)
def e1U(a: Nat, b: Nat, j: Nat, s: Real, d: Real) -> Real:
    return (ecU(a,b,j) if evU(a,b)<=nXU()//2 else ecU(b,a,j))*exp(kg(2,j)*d/(1+kg(2,j)*s))
def edU(p: Nat, q: Nat, k: Nat) -> Real:
    s=ciU(p)+ciU(q)
    d=-dd(cxU(p),cyU(p),czU(p),sx(k)*cxU(q),sy(k)*cyU(q),czU(q))
    return sum(e1U(xjU(p),xjU(q),j,s,d) for j in range(kn(2)))
def ekU(p: Nat, q: Nat, k: Nat) -> Nat:
    return (0 if zxU(p)==0 or zxU(q)==0 else k%2)+(0 if zyU(p)==0 or zyU(q)==0 else 2*(k//2%2))
def etU(p: Nat, j: Nat, k: Nat) -> Real:
    return edU(p,(p+j)%nCU(),k) if ekU(p,(p+j)%nCU(),k)==k else 0
def ehU(h: Nat, p: Nat, q: Nat) -> Real:
    j=(q+nCU()-p)%nCU()
    return sum(etU(p,j,ekU(p,q,k))*chi(h,k) for k in range(4)) if (p+j)%nCU()==q else sum(edU(p,q,k)*chi(h,k) for k in range(4))
def egU(h: Nat, p: Nat, q: Nat) -> Real:
    return ehU(h,p,q) if (q+nCU()-p)%nCU()<=nCU()//2 else ehU(h,q,p)
def t0dU(a: Nat, b: Nat, c: Nat, d: Nat) -> Real:
    h=xr(siU(a),siU(b))
    return 4*sum(ccU(c,d,u)*sum(ccU(a,b,t)*egU(h,cqU(a,b,t),cqU(c,d,u)) for t in range(cnU(a,b))) for u in range(cnU(c,d))) if h==xr(siU(c),siU(d)) else 0
@table(poU(0,4))
def t0bU(i: Nat) -> Nat:
    return poU(0,phU(0,i))
@table(poU(0,4))
def t0mU(i: Nat) -> Nat:
    return pnU(0,phU(0,i))
def t0kU(i: Nat, j: Nat) -> Nat:
    return i+j if i+j<t0bU(i)+t0mU(i) else i+j-t0mU(i)
def t0jU(i: Nat, k: Nat) -> Nat:
    return k-i if i<=k else k+t0mU(i)-i
def t0nU(i: Nat) -> Nat:
    return t0mU(i)//2+1
def t0tU(i: Nat, j: Nat) -> Real:
    return t0dU(paU(0,i),pbU(0,i),paU(0,t0kU(i,j)),pbU(0,t0kU(i,j))) if j<t0nU(i) else 0
def t0gU(a: Nat, b: Nat, c: Nat, d: Nat) -> Real:
    i=piU(0,a,b)
    j=t0jU(i,piU(0,c,d))
    k=t0kU(i,j)
    return t0tU(i,j) if j<t0nU(i) and paU(0,i)==a and pbU(0,i)==b and paU(0,k)==c and pbU(0,k)==d else t0dU(a,b,c,d)
@table(nSU(),nSU())
def pyU(a: Nat, b: Nat) -> Nat:
    return piU(0,max(a,b),min(a,b))
assert all(paU(0,pyU(a,b))==max(a,b) and pbU(0,pyU(a,b))==min(a,b) for a in range(nSU()) for b in range(nSU()))  # pyU
def t0oU(i: Nat, k: Nat, m: Nat) -> Nat:
    return k-i if i<=k else k+m-i
def t0sU(i: Nat, k: Nat, j: Nat) -> Real:
    return t0tU(i,j) if j<t0nU(i) and t0kU(i,j)==k else t0dU(paU(0,i),pbU(0,i),paU(0,k),pbU(0,k))
def t0U(a: Nat, b: Nat, c: Nat, d: Nat) -> Real:
    i=pyU(a,b)
    k=pyU(c,d)
    m=t0mU(i)
    j=t0oU(i,k,m)
    return t0sU(i,k,j) if j<=m//2 else t0sU(k,i,m-j)
def t1dU(c: Nat, d: Nat, p: Nat, b: Nat) -> Real:
    return sum(coU(p,j)*t0U(sofU(oiU(p))+j,b,c,d) for j in range(snU(oiU(p))))
@table(poU(0,4))
def t1bU(i: Nat) -> Nat:
    return poU(1,phU(0,i))
@table(poU(0,4))
def t1mU(i: Nat) -> Nat:
    return pnU(1,phU(0,i))
def t1kU(i: Nat, j: Nat) -> Nat:
    return t1bU(i)+j
def t1jU(i: Nat, k: Nat) -> Nat:
    return k-t1bU(i)
def t1nU(i: Nat) -> Nat:
    return t1mU(i)
def t1tU(i: Nat, j: Nat) -> Real:
    return t1dU(paU(0,i),pbU(0,i),paU(1,t1kU(i,j)),pbU(1,t1kU(i,j))) if j<t1nU(i) else 0
def t1gU(a: Nat, b: Nat, c: Nat, d: Nat) -> Real:
    i=piU(0,a,b)
    j=t1jU(i,piU(1,c,d))
    k=t1kU(i,j)
    return t1tU(i,j) if j<t1nU(i) and paU(0,i)==a and pbU(0,i)==b and paU(1,k)==c and pbU(1,k)==d else t1dU(a,b,c,d)
def t2dU(c: Nat, d: Nat, p: Nat, q: Nat) -> Real:
    return sum(coU(q,j)*t1gU(c,d,p,sofU(oiU(q))+j) for j in range(snU(oiU(q))))
@table(poU(0,4))
def t2bU(i: Nat) -> Nat:
    return poU(2,phU(0,i))
@table(poU(0,4))
def t2mU(i: Nat) -> Nat:
    return pnU(2,phU(0,i))
def t2kU(i: Nat, j: Nat) -> Nat:
    return t2bU(i)+j
def t2jU(i: Nat, k: Nat) -> Nat:
    return k-t2bU(i)
def t2nU(i: Nat) -> Nat:
    return t2mU(i)
def t2tU(i: Nat, j: Nat) -> Real:
    return t2dU(paU(0,i),pbU(0,i),paU(2,t2kU(i,j)),pbU(2,t2kU(i,j))) if j<t2nU(i) else 0
def t2gU(a: Nat, b: Nat, c: Nat, d: Nat) -> Real:
    i=piU(0,a,b)
    j=t2jU(i,piU(2,c,d))
    k=t2kU(i,j)
    return t2tU(i,j) if j<t2nU(i) and paU(0,i)==a and pbU(0,i)==b and paU(2,k)==c and pbU(2,k)==d else t2dU(a,b,c,d)
def t3dU(p: Nat, q: Nat, r: Nat, d: Nat) -> Real:
    return sum(coU(r,j)*t2gU(max(sofU(oiU(r))+j,d),min(sofU(oiU(r))+j,d),p,q) for j in range(snU(oiU(r))))
@table(poU(2,4))
def t3bU(i: Nat) -> Nat:
    return poU(3,phU(2,i))
@table(poU(2,4))
def t3mU(i: Nat) -> Nat:
    return pnU(3,phU(2,i))
def t3kU(i: Nat, j: Nat) -> Nat:
    return t3bU(i)+j
def t3jU(i: Nat, k: Nat) -> Nat:
    return k-t3bU(i)
def t3nU(i: Nat) -> Nat:
    return t3mU(i)
def t3tU(i: Nat, j: Nat) -> Real:
    return t3dU(paU(2,i),pbU(2,i),paU(3,t3kU(i,j)),pbU(3,t3kU(i,j))) if j<t3nU(i) else 0
def t3gU(a: Nat, b: Nat, c: Nat, d: Nat) -> Real:
    i=piU(2,a,b)
    j=t3jU(i,piU(3,c,d))
    k=t3kU(i,j)
    return t3tU(i,j) if j<t3nU(i) and paU(2,i)==a and pbU(2,i)==b and paU(3,k)==c and pbU(3,k)==d else t3dU(a,b,c,d)
def t4U(p: Nat, q: Nat, r: Nat, s: Nat) -> Real:
    return sum(coU(s,j)*t3gU(min(p,q),max(p,q),r,sofU(oiU(s))+j) for j in range(snU(oiU(s))))
def t5dU(p: Nat, q: Nat, r: Nat, s: Nat) -> Real:
    return t4U(p,q,r,s)
@table(poU(2,4))
def t5bU(i: Nat) -> Nat:
    return poU(2,phU(2,i))
@table(poU(2,4))
def t5mU(i: Nat) -> Nat:
    return pnU(2,phU(2,i))
def t5kU(i: Nat, j: Nat) -> Nat:
    return t5bU(i)+j
def t5jU(i: Nat, k: Nat) -> Nat:
    return k-t5bU(i)
def t5nU(i: Nat) -> Nat:
    return t5mU(i)
def t5tU(i: Nat, j: Nat) -> Real:
    return t5dU(paU(2,i),pbU(2,i),paU(2,t5kU(i,j)),pbU(2,t5kU(i,j))) if j<t5nU(i) else 0
def t5gU(a: Nat, b: Nat, c: Nat, d: Nat) -> Real:
    i=piU(2,a,b)
    j=t5jU(i,piU(2,c,d))
    k=t5kU(i,j)
    return t5tU(i,j) if j<t5nU(i) and paU(2,i)==a and pbU(2,i)==b and paU(2,k)==c and pbU(2,k)==d else t5dU(a,b,c,d)
def nD() -> Nat: ...
def dtd(i0: Nat, i1: Nat) -> Nat: ...
def cid(i0: Nat) -> Real: ...
def enA(i0: Nat, i1: Nat) -> Nat: ...
def enB(i0: Nat) -> Nat: ...
@table(nSU(),nSU())
def hpU(a: Nat, b: Nat) -> Real:
    return h1(1,bsU()+a,bsU()+b)
@table(nOU(),nSU())
def hqU(p: Nat, b: Nat) -> Real:
    return sum(pcU(p,a)*hpU(a,b) for a in range(nSU()))
@table(nOU(),nOU())
def hU(p: Nat, q: Nat) -> Real:
    return sum(pcU(q,b)*hqU(p,b) for b in range(nSU()))
assert all(dtd(d,i)<256 and dtd(d,i)%128<nOU() and (dtd(d,i)<128 if i<5 else 128<=dtd(d,i)) and all(dtd(d,j)<dtd(d,i) for j in range(i)) for d in range(nD()) for i in range(10))  # dt
nT = nD()*90
def sa(i: Nat, j: Nat) -> Nat:
    return j if j<i else j+1
@table(nD()*45)
def enD(u: Nat) -> Nat:
    return ((0 if u==0 else enD(u-1))+enA(0,u)+256*enA(1,u)+65536*enA(2,u))%nD()
@table(nT)
def en(t: Nat) -> Nat:
    i=enB(t//2)//10
    j=enB(t//2)%10
    return 90*enD(t//2)+(9*i+j-1 if t%2==0 else 9*j+i)
def eK(e: Nat, k: Nat) -> Nat:
    return dtd(e//90,sa(e//9%10,sa(e%9,k)))
def eP(e: Nat) -> Nat:
    return dtd(e//90,e//9%10)
def eQ(e: Nat) -> Nat:
    return dtd(e//90,sa(e//9%10,e%9))
def eW(e: Nat) -> Real:
    return cid(e//90)*(-1)**(e//9%10+e%9)
@table(nT)
def ky(t: Nat) -> Nat:
    return sum(eK(en(t),k)*256**k for k in range(8))
@table(nT)
def tP(t: Nat) -> Nat:
    return eP(en(t))
@table(nT)
def tQ(t: Nat) -> Nat:
    return eQ(en(t))
@table(nT)
def tW(t: Nat) -> Real:
    return eW(en(t))
@table(nT)
def ln(t: Nat) -> Nat:
    return 0 if t==0 else ln(t-1)+1 if ky(t)==ky(t-1) else 0
assert all(en(t)<nT and (t==0 or ky(t-1)<ky(t) or (ky(t-1)==ky(t) and en(t-1)<en(t))) for t in range(nT))  # en
def m2(p: Nat, q: Nat, r: Nat, s: Nat) -> Real:
    return hU(p,r)/4.5+t5gU(min(p,r),max(p,r),min(q,s),max(q,s)) if q==s else t5gU(min(p,r),max(p,r),min(q,s),max(q,s))
def me(t: Nat, u: Nat) -> Real:
    return tW(u)*m2(tP(t)%128,tQ(t)%128,tP(u)%128,tQ(u)%128) if tP(t)//128==tP(u)//128 and tQ(t)//128==tQ(u)//128 else 0
def rw(t: Nat) -> Real:
    return tW(t)*(me(t,t)+2*sum(me(t,t-1-u) for u in range(ln(t))))
def big() -> Real:
    @table(nCU(),nCU()//2+1,4)
    def LetU(p: Nat, j: Nat, k: Nat) -> Real:
        return edU(p,(p+j)%nCU(),k) if ekU(p,(p+j)%nCU(),k)==k else 0
    def LehU(h: Nat, p: Nat, q: Nat) -> Real:
        j=(q+nCU()-p)%nCU()
        return sum(LetU(p,j,ekU(p,q,k))*chi(h,k) for k in range(4)) if (p+j)%nCU()==q else sum(edU(p,q,k)*chi(h,k) for k in range(4))
    def LegU(h: Nat, p: Nat, q: Nat) -> Real:
        return LehU(h,p,q) if (q+nCU()-p)%nCU()<=nCU()//2 else LehU(h,q,p)
    def Lt0dU(a: Nat, b: Nat, c: Nat, d: Nat) -> Real:
        h=xr(siU(a),siU(b))
        return 4*sum(ccU(c,d,u)*sum(ccU(a,b,t)*LegU(h,cqU(a,b,t),cqU(c,d,u)) for t in range(cnU(a,b))) for u in range(cnU(c,d))) if h==xr(siU(c),siU(d)) else 0
    @table(poU(0,4),pmU(0)//2+1)
    def Lt0tU(i: Nat, j: Nat) -> Real:
        return Lt0dU(paU(0,i),pbU(0,i),paU(0,t0kU(i,j)),pbU(0,t0kU(i,j))) if j<t0nU(i) else 0
    def Lt0gU(a: Nat, b: Nat, c: Nat, d: Nat) -> Real:
        i=piU(0,a,b)
        j=t0jU(i,piU(0,c,d))
        k=t0kU(i,j)
        return Lt0tU(i,j) if j<t0nU(i) and paU(0,i)==a and pbU(0,i)==b and paU(0,k)==c and pbU(0,k)==d else Lt0dU(a,b,c,d)
    def Lt0sU(i: Nat, k: Nat, j: Nat) -> Real:
        return Lt0tU(i,j) if j<t0nU(i) and t0kU(i,j)==k else Lt0dU(paU(0,i),pbU(0,i),paU(0,k),pbU(0,k))
    def Lt0U(a: Nat, b: Nat, c: Nat, d: Nat) -> Real:
        i=pyU(a,b)
        k=pyU(c,d)
        m=t0mU(i)
        j=t0oU(i,k,m)
        return Lt0sU(i,k,j) if j<=m//2 else Lt0sU(k,i,m-j)
    def Lt1dU(c: Nat, d: Nat, p: Nat, b: Nat) -> Real:
        return sum(coU(p,j)*Lt0U(sofU(oiU(p))+j,b,c,d) for j in range(snU(oiU(p))))
    @table(poU(0,4),pmU(1))
    def Lt1tU(i: Nat, j: Nat) -> Real:
        return Lt1dU(paU(0,i),pbU(0,i),paU(1,t1kU(i,j)),pbU(1,t1kU(i,j))) if j<t1nU(i) else 0
    def Lt1gU(a: Nat, b: Nat, c: Nat, d: Nat) -> Real:
        i=piU(0,a,b)
        j=t1jU(i,piU(1,c,d))
        k=t1kU(i,j)
        return Lt1tU(i,j) if j<t1nU(i) and paU(0,i)==a and pbU(0,i)==b and paU(1,k)==c and pbU(1,k)==d else Lt1dU(a,b,c,d)
    def Lt2dU(c: Nat, d: Nat, p: Nat, q: Nat) -> Real:
        return sum(coU(q,j)*Lt1gU(c,d,p,sofU(oiU(q))+j) for j in range(snU(oiU(q))))
    @table(poU(0,4),pmU(2))
    def Lt2tU(i: Nat, j: Nat) -> Real:
        return Lt2dU(paU(0,i),pbU(0,i),paU(2,t2kU(i,j)),pbU(2,t2kU(i,j))) if j<t2nU(i) else 0
    def Lt2gU(a: Nat, b: Nat, c: Nat, d: Nat) -> Real:
        i=piU(0,a,b)
        j=t2jU(i,piU(2,c,d))
        k=t2kU(i,j)
        return Lt2tU(i,j) if j<t2nU(i) and paU(0,i)==a and pbU(0,i)==b and paU(2,k)==c and pbU(2,k)==d else Lt2dU(a,b,c,d)
    def Lt3dU(p: Nat, q: Nat, r: Nat, d: Nat) -> Real:
        return sum(coU(r,j)*Lt2gU(max(sofU(oiU(r))+j,d),min(sofU(oiU(r))+j,d),p,q) for j in range(snU(oiU(r))))
    @table(poU(2,4),pmU(3))
    def Lt3tU(i: Nat, j: Nat) -> Real:
        return Lt3dU(paU(2,i),pbU(2,i),paU(3,t3kU(i,j)),pbU(3,t3kU(i,j))) if j<t3nU(i) else 0
    def Lt3gU(a: Nat, b: Nat, c: Nat, d: Nat) -> Real:
        i=piU(2,a,b)
        j=t3jU(i,piU(3,c,d))
        k=t3kU(i,j)
        return Lt3tU(i,j) if j<t3nU(i) and paU(2,i)==a and pbU(2,i)==b and paU(3,k)==c and pbU(3,k)==d else Lt3dU(a,b,c,d)
    def Lt4U(p: Nat, q: Nat, r: Nat, s: Nat) -> Real:
        return sum(coU(s,j)*Lt3gU(min(p,q),max(p,q),r,sofU(oiU(s))+j) for j in range(snU(oiU(s))))
    def Lt5dU(p: Nat, q: Nat, r: Nat, s: Nat) -> Real:
        return Lt4U(p,q,r,s)
    @table(poU(2,4),pmU(2))
    def Lt5tU(i: Nat, j: Nat) -> Real:
        return Lt5dU(paU(2,i),pbU(2,i),paU(2,t5kU(i,j)),pbU(2,t5kU(i,j))) if j<t5nU(i) else 0
    def Lt5gU(a: Nat, b: Nat, c: Nat, d: Nat) -> Real:
        i=piU(2,a,b)
        j=t5jU(i,piU(2,c,d))
        k=t5kU(i,j)
        return Lt5tU(i,j) if j<t5nU(i) and paU(2,i)==a and pbU(2,i)==b and paU(2,k)==c and pbU(2,k)==d else Lt5dU(a,b,c,d)
    def Lm2(p: Nat, q: Nat, r: Nat, s: Nat) -> Real:
        return hU(p,r)/4.5+Lt5gU(min(p,r),max(p,r),min(q,s),max(q,s)) if q==s else Lt5gU(min(p,r),max(p,r),min(q,s),max(q,s))
    def Lme(t: Nat, u: Nat) -> Real:
        return tW(u)*Lm2(tP(t)%128,tQ(t)%128,tP(u)%128,tQ(u)%128) if tP(t)//128==tP(u)//128 and tQ(t)//128==tQ(u)//128 else 0
    @table(nT)
    def Lrw(t: Nat) -> Real:
        return tW(t)*(Lme(t,t)+2*sum(Lme(t,t-1-u) for u in range(ln(t))))
    return sum(Lrw(t) for t in range(nT))
assert show(big())<0  # big
@table(NG()+2)
def gr(j: Nat) -> Real:
    u=exp(j/NG()*4.95-2.75)
    return 0 if j==0 else exp(u-1/u-0.7)
def ken(k: Nat, j: Nat, s: Real) -> Real:
    t=gr(j)*gr(j)
    d=gr(j+1)*gr(j+1)-t
    @table(kn(k))
    def e(i: Nat) -> Real: return s*kw(k,i)*exp(-kg(k,i)*t)
    return sum(e(i)-abs(e(i))*(kg(k,i)*d)**2 for i in range(kn(k)))+min(0,-sum(e(i)*kg(k,i) for i in range(kn(k)))*d) if j<NG() else sum(e(i) if kg(k,i)==0 else min(0,e(i)) for i in range(kn(k)))
def upok(k: Nat, j: Nat, v: Real) -> Nat:
    return 1 if 0<=v and ((1-v*gr(j))*gr(j+1)<=ep(k) if j<NG() else 1<=v*gr(j)) else 0
def look(j: Nat, v: Real) -> Nat:
    return 1 if (v*gr(j+1)<=1 if j<NG() else v<=0) else 0
def rok(j: Nat, v: Real) -> Nat:
    return look(j,1/v-ken(5,j,-1)-par(3)) if 0.00001<=v else 0
assert all(upok(k,j,ken(k,j,1))==1 for k in range(3) for j in range(NG()+1))  # up
assert all(look(j,-ken(3,j,-1))==1 for j in range(NG()+1))  # lo
assert all(rok(j,ken(4,j,1))==1 for j in range(NG()+1))  # rk
def nSL() -> Nat: ...
def nOL() -> Nat: ...
def bsL() -> Nat: ...
def sidL(i0: Nat) -> Nat: ...
def sofL(i0: Nat) -> Nat: ...
def snL(i0: Nat) -> Nat: ...
def sobL(i0: Nat) -> Nat: ...
def simL(i0: Nat, i1: Nat) -> Nat: ...
def mSL() -> Nat: ...
def mOL() -> Nat: ...
def noL(i0: Nat) -> Nat: ...
def oidL(i0: Nat) -> Nat: ...
def okL(i0: Nat) -> Nat: ...
def c0L(i0: Nat, i1: Nat, i2: Nat) -> Real: ...
def siL(a: Nat) -> Nat:
    return sidL(a)%4
def oiL(p: Nat) -> Nat:
    return oidL(p)%4
assert all(sofL(h)+j<nSL() and siL(sofL(h)+j)==h for h in range(4) for j in range(snL(h)))  # sbL
assert all(sofL(siL(a))<=a and a<sofL(siL(a))+snL(siL(a)) for a in range(nSL()))  # scL
assert all(simL(a,g)<nSL() and same(bsL()+simL(a,g),g,sobL(a))==1 for a in range(nSL()) for g in range(4))  # smL
assert all(okL(p)<noL(oiL(p)) and all(p==q or oiL(p)!=oiL(q) or okL(p)!=okL(q) for q in range(nOL())) for p in range(nOL()))  # ooL
@table(nSL(),nSL())
def ssL(a: Nat, b: Nat) -> Real:
    return sum(chi(siL(a),g)*ov(bsL()+simL(a,g),bsL()+simL(b,k))*chi(siL(b),k) for g in range(4) for k in range(4))
@table(4,mOL(),mOL())
def s0L(h: Nat, p: Nat, q: Nat) -> Real:
    return sum(c0L(h,p,i)*ssL(sofL(h)+i,sofL(h)+j)*c0L(h,q,j) for i in range(snL(h)) for j in range(snL(h)))
@table(4,mOL(),mOL())
def guL(h: Nat, p: Nat, a: Nat) -> Real:
    return kd(p,a)-sum(sum(guL(h,q,b)*s0L(h,p,b) for b in range(noL(h)))/sum(guL(h,q,b)*s0L(h,q,b) for b in range(noL(h)))*guL(h,q,a) for q in range(p))
@table(4,mOL())
def gdL(h: Nat, p: Nat) -> Real:
    return sum(guL(h,p,b)*s0L(h,p,b) for b in range(noL(h)))
assert all(0<gdL(h,p) for h in range(4) for p in range(noL(h)))  # gdL
@table(nOL(),mSL())
def coL(p: Nat, j: Nat) -> Real:
    return sum(guL(oiL(p),okL(p),b)*c0L(oiL(p),b,j) for b in range(noL(oiL(p))))/sqrt(gdL(oiL(p),okL(p)))
@table(nOL(),nSL())
def pcL(p: Nat, a: Nat) -> Real:
    return sum(coL(p,j)*chi(siL(sofL(oiL(p))+j),g) if simL(sofL(oiL(p))+j,g)==a else 0 for j in range(snL(oiL(p))) for g in range(4))
def NO() -> Nat: ...
def NA() -> Nat: ...
def gi(i0: Nat, i1: Nat, i2: Nat) -> Nat: ...
def gn(i0: Nat, i1: Nat) -> Nat: ...
def grk(i0: Nat, i1: Nat) -> Nat: ...
def gof(i0: Nat, i1: Nat) -> Nat: ...
def glb(i0: Nat, i1: Nat) -> Nat: ...
def ngl() -> Nat: ...
def gmx() -> Nat: ...
def nk() -> Nat: ...
def kb(i0: Nat) -> Nat: ...
def kkd(i0: Nat, i1: Nat, i2: Nat) -> Real: ...
def ka(i0: Nat, i1: Nat) -> Real: ...
def dec(z: Nat) -> Real:
    return sx(z%2)*(z//2)
@table(ngl())
def gld(i: Nat) -> Real:
    return dec(sum(glb(k,i)*256**k for k in range(4)))/1048576
nn = nOL()
def bk(p: Nat, q: Nat) -> Nat:
    return xr(oiL(p),oiL(q))
def inS(p: Nat, q: Nat) -> Nat:
    return 1 if p<NO() or q<NO() or (p<NA() and q<NA()) else 0
def msk(f: Nat, p: Nat, q: Nat) -> Nat:
    return 1 if gi(f,p,q)<gn(f,bk(p,q)) and ((p<NO() or q<NO()) if f==1 or f==3 else inS(p,q)==1 if f==4 else (p<NA() and (q<NA() or q==nn))) else 0
@table(6,4,gmx(),gmx())
def zt(f: Nat, h: Nat, i: Nat, j: Nat) -> Real:
    return sum(gld(gof(f,h)+i*grk(f,h)+t)*gld(gof(f,h)+j*grk(f,h)+t) for t in range(grk(f,h))) if i<gn(f,h) and j<=i else 0
def zz(f: Nat, p: Nat, q: Nat, r: Nat, s: Nat) -> Real:
    return zt(f,bk(p,q),max(gi(f,p,q),gi(f,r,s)),min(gi(f,p,q),gi(f,r,s))) if msk(f,p,q)==1 and msk(f,r,s)==1 and bk(p,q)==bk(r,s) else 0
@table(nk(),nn,nn)
def kk(c: Nat, p: Nat, q: Nat) -> Real:
    return kkd(c,p,q)-kkd(c,q,p) if (p<NO() or q<NO()) and bk(p,q)==kb(c) else 0
def kq(p: Nat, q: Nat, r: Nat, s: Nat) -> Real:
    return sum(kk(c,p,q)*kk(c,r,s) for c in range(nk())) if (p<NO() or q<NO()) and (r<NO() or s<NO()) and bk(p,q)==bk(r,s) else 0
def ws(p: Nat, q: Nat) -> Real:
    return 1 if inS(p,q)==1 else 0
def x0(p: Nat, q: Nat, r: Nat, s: Nat) -> Real:
    return kq(r,p,q,s)/2+zz(0,r,p,q,s)+zz(1,r,p,q,s)-zz(2,r,p,q,s)-2*zz(2,s,p,q,r)-zz(3,r,p,q,s)-2*zz(3,s,p,q,r)+zz(4,p,q,r,s)-zz(5,p,0,r,0)*(1 if q==s and q<NA() else 0)-ep(5)*(ws(p,q) if p==r and q==s else 0)
def xs(p: Nat, q: Nat, r: Nat, s: Nat) -> Real:
    return (x0(p,q,r,s)+x0(q,p,s,r)+x0(r,s,p,q)+x0(s,r,q,p))/2
@table(nn,nn)
def yy(p: Nat, q: Nat) -> Real:
    return sum(kq(r,p,r,q)/2+zz(0,r,p,r,q)+zz(1,r,p,r,q)+3*zz(2,r,p,r,q)+3*zz(3,r,p,r,q)+(zz(4,r,p,q,r)+zz(4,p,r,r,q)-2*zz(4,r,p,r,q)-2*zz(4,p,r,q,r)) for r in range(nn))+2*zz(0,0,nn,p,q)+2*zz(1,0,nn,p,q)+9*zz(5,p,0,q,0)-ep(6)*kd(p,q)
cst = zz(0,0,nn,0,nn)+zz(1,0,nn,0,nn)+sum(4*zz(4,p,q,p,q)-2*zz(4,p,q,q,p) for p in range(nn) for q in range(nn))+10*ep(6)+90*ep(5)
@table(nb(),nb())
def aj(b: Nat, c: Nat) -> Real:
    return wn(asd(b))*g2(ap(b),ax(b),ay(b),az(b),ap(c),ax(c),ay(c),az(c)) if asd(b)==asd(c) else 0
def am(b: Nat) -> Real:
    return amd(b) if b<6 else 0
assert 6<=nb() and all(0<kg(5,s) and 0<=kw(5,s) for s in range(kn(5))) and all(asd(b)<kn(5) for b in range(nb()))  # aw
assert psd(nk(),lambda i,j: kd(i,j)-sum(ka(b,i)*aj(b,c)*ka(c,j) for b in range(nb()) for c in range(nb())))  # ak
e2 = sum(am(b)*aj(b,c)*am(c) for b in range(nb()) for c in range(nb()))
assert 0<=show(enn-ELO+10*(par(4)-par(7)-par(8))-5*sum(kw(5,s) for s in range(kn(5)))-45*par(3)-e2/2-cst)  # fin
def nw() -> Nat: ...
def cwd(i0: Nat) -> Real: ...
def rfi(i0: Nat, i1: Nat) -> Nat: ...
def cw(j: Nat) -> Real:
    return abs(cwd(j))
def wj(g: Nat, j: Nat) -> Nat:
    return rfi(g,nOL()+j)-nOL()
assert all(wj(g,j)<nw() and wj(g,wj(g,j))==j and same(nOL()+wj(g,j),g,nOL()+j)==1 and cw(wj(g,j))==cw(j) for g in range(4) for j in range(nw()))  # cw
assert all(ax(b)==0 for b in range(6)) and all(ay(b)==0 and ay(b+4)==-ay(b+2) and az(b+4)==az(b+2) and apd(b+4)==apd(b+2) and asd(b+4)==asd(b+2) and amd(b+4)==amd(b+2) for b in range(2))  # as
def tn(l: Nat) -> Nat:
    return nw()+(nV(0) if l==0 else 1)
@table(2,nw()+nV(0),5)
def tt(l: Nat, m: Nat, c: Nat) -> Real:
    return sel(c,cw(m) if l==0 else -cw(m)/pe(nOL()+m),pe(nOL()+m),px(nOL()+m),py(nOL()+m),pz(nOL()+m)) if m<nw() else vt(0,c,m-nw()) if l==0 else sel(c,kap(0),0,0,0,0)
def ts(p: Real, a: Real, b: Real, c: Real, h: Real) -> Real:
    return 2*p*h*(abs(a)+abs(b)+abs(c))
def te(w: Real, p: Real, a: Real, b: Real, c: Real, h: Real, s: Real) -> Real:
    return w*exp(-p*(a*a+b*b+c*c)) if s<1 and (w<0 or p*h*h<0.1) else 0
def tc(w: Real, p: Real, a: Real, b: Real, c: Real, h: Real, s: Real, e: Real) -> Real:
    return e*(1+s*s if w<0 else 1-3*p*h*h) if s<1 and (w<0 or p*h*h<0.1) else w*exp(-p*dd(max(abs(a),h),max(abs(b),h),max(abs(c),h),h,h,h)) if w<0 else w*exp(-p*dd(abs(a),abs(b),abs(c),-h,-h,-h))
def tau(l: Nat) -> Real:
    return 1 if l==0 else 0
def cell(l: Nat, x: Real, y: Real, z: Real, h: Real) -> Real:
    @table(tn(l))
    def a(m: Nat) -> Real: return x-tt(l,m,2)
    @table(tn(l))
    def b(m: Nat) -> Real: return y-tt(l,m,3)
    @table(tn(l))
    def c(m: Nat) -> Real: return z-tt(l,m,4)
    @table(tn(l))
    def s(m: Nat) -> Real: return ts(tt(l,m,1),a(m),b(m),c(m),h)
    @table(tn(l))
    def e(m: Nat) -> Real: return te(tt(l,m,0),tt(l,m,1),a(m),b(m),c(m),h,s(m))
    return tau(l)*(0.01445*x*x+0.0288*y*y+0.0648*z*z)+sum(tc(tt(l,m,0),tt(l,m,1),a(m),b(m),c(m),h,s(m),e(m)) for m in range(tn(l)))-2*h*(abs(tau(l)*0.01445*x-sum(e(m)*tt(l,m,1)*a(m) for m in range(tn(l))))+abs(tau(l)*0.0288*y-sum(e(m)*tt(l,m,1)*b(m) for m in range(tn(l))))+abs(tau(l)*0.0648*z-sum(e(m)*tt(l,m,1)*c(m) for m in range(tn(l)))))
def tree(d: Nat, l: Nat, x: Real, y: Real, z: Real, h: Real) -> Nat:
    return 0 if d==0 else 1 if 0<=cell(l,x,y,z,h) else prod(tree(d-1,l,x+sx(i)*h/2,y+sx(j)*h/2,z+sx(k)*h/2,h/2) for i in range(2) for j in range(2) for k in range(2))
assert all(tree(40,l,2*real(i%8)+1,2*real(i//8%8)+1,2*real(i//64)-15,1)==1 for l in range(2) for i in range(1024))  # t1
assert all(0<=tt(l,m,1) and abs(tt(l,m,2))<=10 and abs(tt(l,m,3))<=10 and abs(tt(l,m,4))<=10 for l in range(2) for m in range(tn(l)))  # t2
assert all(0<=tau(l)*3.69+sum(tt(l,m,0) if tt(l,m,1)==0 else min(0,tt(l,m,0))*exp(-tt(l,m,1)*36) for m in range(tn(l))) for l in range(2))  # t3
def nM() -> Nat: ...
def nR() -> Nat: ...
def orb(i0: Nat) -> Nat: ...
def rep(i0: Nat) -> Nat: ...
def osg(i0: Nat) -> Nat: ...
def omk(i0: Nat) -> Nat: ...
def vix(i0: Nat, i1: Nat) -> Nat: ...
def vd(i0: Nat, i1: Nat, i2: Nat) -> Real: ...
def fd(i0: Nat, i1: Nat, i2: Nat) -> Real: ...
def fpj(i0: Nat, i1: Nat) -> Real: ...
nZ = nn+nw()
assert bsL()==0 and nSL()==nn and 0<par(7) and 0<par(8)  # o0
@table(nV(0),nV(0),5)
def vv(m: Nat, k: Nat, c: Nat) -> Real:
    p=vt(0,1,m)
    q=vt(0,1,k)
    return sel(c,vt(0,0,m)*vt(0,0,k),q,vt(0,2,k),vt(0,3,k),vt(0,4,k)) if p==0 else sel(c,vt(0,0,m)*vt(0,0,k)*exp(-(p*q/(p+q))*dd(vt(0,2,m),vt(0,3,m),vt(0,4,m),vt(0,2,k),vt(0,3,k),vt(0,4,k))),p+q,mid(p,q,vt(0,2,m),vt(0,2,k)),mid(p,q,vt(0,3,m),vt(0,3,k)),mid(p,q,vt(0,4,m),vt(0,4,k)))
def v2(m: Nat, k: Nat, p: Real, x: Real, y: Real, z: Real) -> Real:
    return vv(m,k,0)*g2(p,x,y,z,vv(m,k,1),vv(m,k,2),vv(m,k,3),vv(m,k,4))
def qc(a: Nat, b: Nat, p: Real, o: Real, x: Real, u: Real, v: Real) -> Real:
    s=2*kap(0)*pe(a)*pe(a)
    t=2*kap(0)*pe(b)*pe(b)
    return (4*(o*x-s*(x-u))*(o*x-t*(x-v))+(o-s)*(o-t)/p)/(2*p)
def qw(a: Nat, b: Nat, p: Real, x: Real, y: Real, z: Real, q: Real, u: Real, v: Real, w: Real) -> Real:
    d=mid(p,q,x,u)
    e=mid(p,q,y,v)
    f=mid(p,q,z,w)
    return g2(p,x,y,z,q,u,v,w)*(qv(0,a,p+q,d,e,f)+qv(0,b,p+q,d,e,f))
def h2(a: Nat, b: Nat) -> Real:
    p=pe(a)+pe(b)
    x=mx(a,b)
    y=my(a,b)
    z=mz(a,b)
    return kab(a,b)*(z0(p)*(qv(0,a,p,x,y,z)*qv(0,b,p,x,y,z)+qc(a,b,p,0.01445,x,px(a),px(b))+qc(a,b,p,0.0288,y,py(a),py(b))+qc(a,b,p,0.0648,z,pz(a),pz(b)))+sum(vt(0,0,m)*qw(a,b,p,x,y,z,vt(0,1,m),vt(0,2,m),vt(0,3,m),vt(0,4,m)) for m in range(nV(0)))+sum(v2(m,m,p,x,y,z)+2*sum(v2(m,k,p,x,y,z) for k in range(m)) for m in range(nV(0))))
def hd(k: Nat, a: Nat, b: Nat) -> Real:
    return ov(a,b) if k==0 else h1(0,a,b) if k==1 else h2(a,b)
def stb(a: Nat, b: Nat) -> Nat:
    return (1-omk(a)%2)*(osg(b)%2)+2*(1-omk(a)//2)*(osg(b)//2)
def hok(i: Nat, b: Nat) -> Nat:
    return 1 if orb(b)<=i and stb(rep(i),b)==0 else 0
@table(nR(),nM(),3)
def ht(i: Nat, b: Nat, k: Nat) -> Real:
    return hd(k,rep(i),b) if hok(i,b)==1 else 0
def hg(k: Nat, a: Nat, b: Nat, g: Nat) -> Real:
    return ht(orb(a),rfi(g,b),k) if hok(orb(a),rfi(g,b))==1 and same(a,g,rep(orb(a)))==1 and same(b,g,rfi(g,b))==1 else hd(k,a,b)
def hh(k: Nat, a: Nat, b: Nat) -> Real:
    return hg(k,a,b,osg(a)+stb(a,b)) if orb(b)<=orb(a) else hg(k,b,a,osg(b)+stb(b,a))
@table(3,nM(),nM())
def hm(k: Nat, a: Nat, b: Nat) -> Real:
    return hh(k,a,b) if k<2 else hh(1,a,b)+hh(2,a,b)/par(7)
def zf(h: Nat, i: Nat) -> Real:
    return kd(h,oiL(i)) if i<nn else chi(h,osg(i))
def zi(h: Nat, i: Nat) -> Nat:
    return okL(i) if i<nn else vix(h,i)
@table(nZ,nM())
def vm(i: Nat, a: Nat) -> Real:
    return sum(zf(h,i)*chi(h,osg(a))*vd(h,zi(h,i),vix(h,a)) for h in range(4))
@table(nZ,nZ)
def fz(i: Nat, k: Nat) -> Real:
    return sum(zf(h,i)*zf(h,k)*fd(h,zi(h,i),zi(h,k)) for h in range(4))
@table(nZ,nZ)
def fpr(i: Nat, a: Nat) -> Real:
    return sum(fz(i,k)*pcL(k,a) for k in range(nn)) if a<nn else fz(i,a)
@table(nZ,nM())
def qm(j: Nat, a: Nat) -> Real:
    return sum(vm(j,b)*hm(2,a,b) for b in range(nM()))
@table(nZ,nZ)
def gm(j: Nat, a: Nat) -> Real:
    return sum(fpr(j,b)*hm(0,a,b) for b in range(nZ))-2*sum(vm(j,b)*hm(1,a,b) for b in range(nM()))
@table(nZ,nw())
def dm(i: Nat, j: Nat) -> Real:
    return kd(nn+j,i)-sum(vm(i,b)*hm(0,nn+j,b) for b in range(nM()))
@table(nw())
def la(j: Nat) -> Real:
    return cw(j)/z0(pe(nn+j))
def ge(b: Nat) -> Real:
    return gp(b) if b<nb() else 0
@table(nb()+1,nn,nn)
def kt(b: Nat, p: Nat, q: Nat) -> Real:
    return gw(b)*sum(ka(b,c)*kk(c,p,q) for c in range(nk())) if b<nb() else -fpj(p,q)
@table(nn,nb()+1,nn)
def lk(q: Nat, b: Nat, a: Nat) -> Real:
    return sum(kt(b,p,q)*pcL(p,a) for p in range(nn))
@table(nb()+1,nn,5)
def xe(b: Nat, a: Nat, c: Nat) -> Real:
    return sel(c,exp(-(ge(b)*pe(a)/(ge(b)+pe(a)))*dd(ax(b),ay(b),az(b),px(a),py(a),pz(a))),ge(b)+pe(a),mid(ge(b),pe(a),ax(b),px(a)),mid(ge(b),pe(a),ay(b),py(a)),mid(ge(b),pe(a),az(b),pz(a)))
@table(nb()+1,nn,nb()+1,nn)
def xg(b: Nat, a: Nat, d: Nat, c: Nat) -> Real:
    return xe(b,a,0)*xe(d,c,0)*g2(xe(b,a,1),xe(b,a,2),xe(b,a,3),xe(b,a,4),xe(d,c,1),xe(d,c,2),xe(d,c,3),xe(d,c,4))
@table(nb()+1,nn,nn)
def xl(b: Nat, a: Nat, q: Nat) -> Real:
    return sum(lk(q,d,c)*xg(b,a,d,c) for d in range(nb()+1) for c in range(nn))
@table(nn,nn)
def ll(p: Nat, q: Nat) -> Real:
    return sum(lk(p,b,a)*xl(b,a,q) for b in range(nb()+1) for a in range(nn))
assert psd(nZ,lambda i,j: 2*fz(i,j)-(sum(vm(i,a)*qm(j,a) for a in range(nM()))+sum(fpr(i,a)*gm(j,a) for a in range(nZ))/par(7))-sum(la(k)*dm(i,k)*dm(j,k) for k in range(nw()))+(fpj(i,j)-ll(i,j)/(4*par(8))-yy(i,j) if i<nn and j<nn else 0))  # o1
def nCL() -> Nat: ...
def caL(i0: Nat) -> Nat: ...
def cbL(i0: Nat) -> Nat: ...
def cnL(i0: Nat, i1: Nat) -> Nat: ...
def cqL(i0: Nat, i1: Nat, i2: Nat) -> Nat: ...
def ctL(i0: Nat, i1: Nat, i2: Nat) -> Nat: ...
def csL(i0: Nat, i1: Nat, i2: Nat) -> Nat: ...
def poL(i0: Nat, i1: Nat) -> Nat: ...
def pnL(i0: Nat, i1: Nat) -> Nat: ...
def pmL(i0: Nat) -> Nat: ...
def phL(i0: Nat, i1: Nat) -> Nat: ...
def paL(i0: Nat, i1: Nat) -> Nat: ...
def pbL(i0: Nat, i1: Nat) -> Nat: ...
def piL(i0: Nat, i1: Nat, i2: Nat) -> Nat: ...
def cokL(a: Nat, b: Nat, g: Nat, q: Nat, s: Nat) -> Nat:
    return 1 if (same(a,s,caL(q))==1 and same(b,xr(g,s),cbL(q))==1) or (same(a,s,cbL(q))==1 and same(b,xr(g,s),caL(q))==1) else 0
assert all(ctL(a,b,g)<cnL(a,b) and cokL(sobL(a),sobL(b),g,cqL(a,b,ctL(a,b,g)),csL(a,b,g))==1 for a in range(nSL()) for b in range(nSL()) for g in range(4))  # clL
@table(nSL(),nSL(),4)
def ccL(a: Nat, b: Nat, t: Nat) -> Real:
    return sum(chi(siL(b),g)*chi(xr(siL(a),siL(b)),csL(a,b,g)) if ctL(a,b,g)==t else 0 for g in range(4))*ov(caL(cqL(a,b,t)),cbL(cqL(a,b,t)))
@table(nCL())
def ciL(q: Nat) -> Real:
    return 1/(pe(caL(q))+pe(cbL(q)))
@table(nCL())
def cxL(q: Nat) -> Real:
    return mx(caL(q),cbL(q))
@table(nCL())
def cyL(q: Nat) -> Real:
    return my(caL(q),cbL(q))
@table(nCL())
def czL(q: Nat) -> Real:
    return mz(caL(q),cbL(q))
@table(nCL())
def zxL(q: Nat) -> Nat:
    return 0 if cxL(q)==0 else 1
@table(nCL())
def zyL(q: Nat) -> Nat:
    return 0 if cyL(q)==0 else 1
def nXL() -> Nat: ...
def xiL(i0: Nat) -> Nat: ...
def xaL(i0: Nat) -> Nat: ...
def uxL(i: Nat) -> Real:
    return pe(caL(xaL(i)))+pe(cbL(xaL(i)))
@table(nCL())
def xjL(q: Nat) -> Nat:
    return xiL(q) if xiL(q)<nXL() and uxL(xiL(q))==pe(caL(q))+pe(cbL(q)) else nXL()+q
@table(nXL())
def vxL(i: Nat) -> Real:
    return 1/uxL(i) if i<nXL() else ciL(i-nXL())
def ebL(a: Nat, b: Nat, j: Nat) -> Real:
    u=1+kg(4,j)*(vxL(a)+vxL(b))
    return kw(4,j)/(u*sqrt(u))
def ewL(a: Nat, k: Nat) -> Nat:
    return a+k if a+k<nXL() else a+k-nXL()
def evL(a: Nat, b: Nat) -> Nat:
    return b-a if a<=b else b+nXL()-a
@table(nXL(),nXL()//2+1,kn(4))
def eaL(a: Nat, k: Nat, j: Nat) -> Real:
    return ebL(a,ewL(a,k),j)
def ecL(a: Nat, b: Nat, j: Nat) -> Real:
    return eaL(a,evL(a,b),j) if ewL(a,evL(a,b))==b else ebL(a,b,j)
def e1L(a: Nat, b: Nat, j: Nat, s: Real, d: Real) -> Real:
    return (ecL(a,b,j) if evL(a,b)<=nXL()//2 else ecL(b,a,j))*exp(kg(4,j)*d/(1+kg(4,j)*s))
def edL(p: Nat, q: Nat, k: Nat) -> Real:
    s=ciL(p)+ciL(q)
    d=-dd(cxL(p),cyL(p),czL(p),sx(k)*cxL(q),sy(k)*cyL(q),czL(q))
    return sum(e1L(xjL(p),xjL(q),j,s,d) for j in range(kn(4)))
def ekL(p: Nat, q: Nat, k: Nat) -> Nat:
    return (0 if zxL(p)==0 or zxL(q)==0 else k%2)+(0 if zyL(p)==0 or zyL(q)==0 else 2*(k//2%2))
@table(nCL(),nCL()//2+1,4)
def etL(p: Nat, j: Nat, k: Nat) -> Real:
    return edL(p,(p+j)%nCL(),k) if ekL(p,(p+j)%nCL(),k)==k else 0
def ehL(h: Nat, p: Nat, q: Nat) -> Real:
    j=(q+nCL()-p)%nCL()
    return sum(etL(p,j,ekL(p,q,k))*chi(h,k) for k in range(4)) if (p+j)%nCL()==q else sum(edL(p,q,k)*chi(h,k) for k in range(4))
def egL(h: Nat, p: Nat, q: Nat) -> Real:
    return ehL(h,p,q) if (q+nCL()-p)%nCL()<=nCL()//2 else ehL(h,q,p)
def t0dL(a: Nat, b: Nat, c: Nat, d: Nat) -> Real:
    h=xr(siL(a),siL(b))
    return 4*sum(ccL(c,d,u)*sum(ccL(a,b,t)*egL(h,cqL(a,b,t),cqL(c,d,u)) for t in range(cnL(a,b))) for u in range(cnL(c,d))) if h==xr(siL(c),siL(d)) else 0
@table(poL(0,4))
def t0bL(i: Nat) -> Nat:
    return poL(0,phL(0,i))
@table(poL(0,4))
def t0mL(i: Nat) -> Nat:
    return pnL(0,phL(0,i))
def t0kL(i: Nat, j: Nat) -> Nat:
    return i+j if i+j<t0bL(i)+t0mL(i) else i+j-t0mL(i)
def t0jL(i: Nat, k: Nat) -> Nat:
    return k-i if i<=k else k+t0mL(i)-i
def t0nL(i: Nat) -> Nat:
    return t0mL(i)//2+1
@table(poL(0,4),pmL(0)//2+1)
def t0tL(i: Nat, j: Nat) -> Real:
    return t0dL(paL(0,i),pbL(0,i),paL(0,t0kL(i,j)),pbL(0,t0kL(i,j))) if j<t0nL(i) else 0
def t0gL(a: Nat, b: Nat, c: Nat, d: Nat) -> Real:
    i=piL(0,a,b)
    j=t0jL(i,piL(0,c,d))
    k=t0kL(i,j)
    return t0tL(i,j) if j<t0nL(i) and paL(0,i)==a and pbL(0,i)==b and paL(0,k)==c and pbL(0,k)==d else t0dL(a,b,c,d)
@table(nSL(),nSL())
def pyL(a: Nat, b: Nat) -> Nat:
    return piL(0,max(a,b),min(a,b))
assert all(paL(0,pyL(a,b))==max(a,b) and pbL(0,pyL(a,b))==min(a,b) for a in range(nSL()) for b in range(nSL()))  # pyL
def t0oL(i: Nat, k: Nat, m: Nat) -> Nat:
    return k-i if i<=k else k+m-i
def t0sL(i: Nat, k: Nat, j: Nat) -> Real:
    return t0tL(i,j) if j<t0nL(i) and t0kL(i,j)==k else t0dL(paL(0,i),pbL(0,i),paL(0,k),pbL(0,k))
def t0L(a: Nat, b: Nat, c: Nat, d: Nat) -> Real:
    i=pyL(a,b)
    k=pyL(c,d)
    m=t0mL(i)
    j=t0oL(i,k,m)
    return t0sL(i,k,j) if j<=m//2 else t0sL(k,i,m-j)
def t1dL(c: Nat, d: Nat, p: Nat, b: Nat) -> Real:
    return sum(coL(p,j)*t0L(sofL(oiL(p))+j,b,c,d) for j in range(snL(oiL(p))))
@table(poL(0,4))
def t1bL(i: Nat) -> Nat:
    return poL(1,phL(0,i))
@table(poL(0,4))
def t1mL(i: Nat) -> Nat:
    return pnL(1,phL(0,i))
def t1kL(i: Nat, j: Nat) -> Nat:
    return t1bL(i)+j
def t1jL(i: Nat, k: Nat) -> Nat:
    return k-t1bL(i)
def t1nL(i: Nat) -> Nat:
    return t1mL(i)
@table(poL(0,4),pmL(1))
def t1tL(i: Nat, j: Nat) -> Real:
    return t1dL(paL(0,i),pbL(0,i),paL(1,t1kL(i,j)),pbL(1,t1kL(i,j))) if j<t1nL(i) else 0
def t1gL(a: Nat, b: Nat, c: Nat, d: Nat) -> Real:
    i=piL(0,a,b)
    j=t1jL(i,piL(1,c,d))
    k=t1kL(i,j)
    return t1tL(i,j) if j<t1nL(i) and paL(0,i)==a and pbL(0,i)==b and paL(1,k)==c and pbL(1,k)==d else t1dL(a,b,c,d)
def t2dL(c: Nat, d: Nat, p: Nat, q: Nat) -> Real:
    return sum(coL(q,j)*t1gL(c,d,p,sofL(oiL(q))+j) for j in range(snL(oiL(q))))
@table(poL(0,4))
def t2bL(i: Nat) -> Nat:
    return poL(2,phL(0,i))
@table(poL(0,4))
def t2mL(i: Nat) -> Nat:
    return pnL(2,phL(0,i))
def t2kL(i: Nat, j: Nat) -> Nat:
    return t2bL(i)+j
def t2jL(i: Nat, k: Nat) -> Nat:
    return k-t2bL(i)
def t2nL(i: Nat) -> Nat:
    return t2mL(i)
@table(poL(0,4),pmL(2))
def t2tL(i: Nat, j: Nat) -> Real:
    return t2dL(paL(0,i),pbL(0,i),paL(2,t2kL(i,j)),pbL(2,t2kL(i,j))) if j<t2nL(i) else 0
def t2gL(a: Nat, b: Nat, c: Nat, d: Nat) -> Real:
    i=piL(0,a,b)
    j=t2jL(i,piL(2,c,d))
    k=t2kL(i,j)
    return t2tL(i,j) if j<t2nL(i) and paL(0,i)==a and pbL(0,i)==b and paL(2,k)==c and pbL(2,k)==d else t2dL(a,b,c,d)
def t3dL(p: Nat, q: Nat, r: Nat, d: Nat) -> Real:
    return sum(coL(r,j)*t2gL(max(sofL(oiL(r))+j,d),min(sofL(oiL(r))+j,d),p,q) for j in range(snL(oiL(r))))
@table(poL(2,4))
def t3bL(i: Nat) -> Nat:
    return poL(3,phL(2,i))
@table(poL(2,4))
def t3mL(i: Nat) -> Nat:
    return pnL(3,phL(2,i))
def t3kL(i: Nat, j: Nat) -> Nat:
    return t3bL(i)+j
def t3jL(i: Nat, k: Nat) -> Nat:
    return k-t3bL(i)
def t3nL(i: Nat) -> Nat:
    return t3mL(i)
@table(poL(2,4),pmL(3))
def t3tL(i: Nat, j: Nat) -> Real:
    return t3dL(paL(2,i),pbL(2,i),paL(3,t3kL(i,j)),pbL(3,t3kL(i,j))) if j<t3nL(i) else 0
def t3gL(a: Nat, b: Nat, c: Nat, d: Nat) -> Real:
    i=piL(2,a,b)
    j=t3jL(i,piL(3,c,d))
    k=t3kL(i,j)
    return t3tL(i,j) if j<t3nL(i) and paL(2,i)==a and pbL(2,i)==b and paL(3,k)==c and pbL(3,k)==d else t3dL(a,b,c,d)
def t4L(p: Nat, q: Nat, r: Nat, s: Nat) -> Real:
    return sum(coL(s,j)*t3gL(min(p,q),max(p,q),r,sofL(oiL(s))+j) for j in range(snL(oiL(s))))

def ls(i0: Nat) -> Nat: ...
def lo(i0: Nat) -> Nat: ...
def lp(i0: Nat, i1: Nat) -> Nat: ...
def lq(i0: Nat, i1: Nat) -> Nat: ...
def lmo() -> Nat: ...
def lmx() -> Nat: ...
def crk(i0: Nat, i1: Nat) -> Nat: ...
def cof(i0: Nat, i1: Nat) -> Nat: ...
def cmx() -> Nat: ...
def clb(i0: Nat, i1: Nat) -> Nat: ...
def ncl() -> Nat: ...
@table(ncl())
def cld(i: Nat) -> Real:
    return dec(sum(clb(k,i)*256**k for k in range(4)))/2097152
def lw(h: Nat, i: Nat) -> Real:
    return 0.5 if lp(h,i)==lq(h,i) else 1
assert all(lp(h,i)<nn and lq(h,i)<nn and bk(lp(h,i),lq(h,i))==h and inS(lp(h,i),lq(h,i))==1 and (i<lo(h) or NO()<=lq(h,i)) for h in range(4) for i in range(ls(h))) and all(lo(h)<=ls(h) for h in range(4)) and NO()<=NA()  # l1
def lc(h: Nat, i: Nat, p: Nat, q: Nat) -> Nat:
    return (1 if lp(h,i)==lq(h,i) else 2) if lp(h,i)==p and lq(h,i)==q else 0
assert all(sum(lc(h,i,p,q)+lc(h,i,q,p) for h in range(4) for i in range(ls(h)))==2*inS(p,q) for p in range(nn) for q in range(nn))  # l2
def xp(h: Nat, t: Nat, i: Nat, r: Nat, s: Nat) -> Real:
    return xs(lp(h,i),lq(h,i),r,s)+sx(t)*xs(lq(h,i),lp(h,i),r,s)
@table(nn,nSL())
def cgl(p: Nat, a: Nat) -> Real:
    return coL(p,a-sofL(oiL(p))) if siL(a)==oiL(p) else 0
@table(4,2,lmo(),nn,nn)
def fm(h: Nat, t: Nat, m: Nat, r: Nat, s: Nat) -> Real:
    return xp(h,t,m,r,s) if m<lo(h) and inS(r,s)==0 and bk(r,s)==h else 0
@table(4,2,lmo(),nn,nSL())
def fb(h: Nat, t: Nat, m: Nat, r: Nat, b: Nat) -> Real:
    return sum(fm(h,t,m,r,s)*cgl(s,b) for s in range(nn)) if m<lo(h) else 0
@table(4,2,lmo(),nSL(),nSL())
def fa(h: Nat, t: Nat, m: Nat, a: Nat, b: Nat) -> Real:
    return sum(cgl(r,a)*fb(h,t,m,r,b) for r in range(nn)) if m<lo(h) else 0
@table(nSL(),nSL(),4,2,lmo())
def rt(c: Nat, d: Nat, h: Nat, t: Nat, m: Nat) -> Real:
    return sum(fa(h,t,m,a,sofL(xr(siL(a),h))+j)*t0L(a,c,sofL(xr(siL(a),h))+j,d) for a in range(nSL()) for j in range(snL(xr(siL(a),h)))) if m<lo(h) and d<=c and xr(siL(c),siL(d))==h else 0
def rs(h: Nat, t: Nat, m: Nat, c: Nat, d: Nat) -> Real:
    return rt(c,d,h,t,m) if d<=c else sx(t)*rt(d,c,h,t,m)
@table(4,2,lmo(),lmx())
def rb(h: Nat, t: Nat, m: Nat, i: Nat) -> Real:
    p=lp(h,i)
    q=lq(h,i)
    return 2*sum(coL(q,k)*sum(coL(p,j)*rs(h,t,m,sofL(oiL(p))+j,sofL(oiL(q))+k) for j in range(snL(oiL(p)))) for k in range(snL(oiL(q)))) if m<lo(h) and i<ls(h) else 0
def e4(p: Nat, q: Nat, r: Nat, s: Nat) -> Real:
    return t4L(p,q,r,s) if inS(p,q)==1 else t4L(r,s,p,q)
def r0(h: Nat, t: Nat, i: Nat, j: Nat) -> Real:
    return 2*(e4(lp(h,i),lp(h,j),lq(h,i),lq(h,j))+sx(t)*e4(lp(h,i),lq(h,j),lq(h,i),lp(h,j))) if i<ls(h) else rb(h,t,i-ls(h),j) if j<ls(h) else sum(fa(h,t,j-ls(h),c,d)*rs(h,t,i-ls(h),c,d) for c in range(nSL()) for d in range(nSL()))
@table(4,2,lmx(),lmx())
def rr(h: Nat, t: Nat, i: Nat, j: Nat) -> Real:
    return r0(h,t,i,j) if j<=i and i<ls(h)+lo(h) else 0
def cv(h: Nat, t: Nat, k: Nat, i: Nat) -> Real:
    return cld(cof(h,t)+i*crk(h,t)+k)
@table(4,2,cmx(),lmx())
def rc(h: Nat, t: Nat, k: Nat, j: Nat) -> Real:
    return sum(cv(h,t,k,i)*rr(h,t,max(i,j),min(i,j)) for i in range(ls(h)+lo(h))) if k<crk(h,t) and j<ls(h)+lo(h) else 0
def mt(h: Nat, t: Nat, i: Nat, j: Nat) -> Real:
    return (lw(h,i)*lw(h,j)/2*xp(h,t,i,lp(h,j),lq(h,j)) if j<ls(h) else lw(h,i)*kd(i,j-ls(h))) if i<ls(h) else 0
assert all(psd(crk(h,t),lambda k,l: kd(k,l)-sum(cv(h,t,l,j)*rc(h,t,k,j) for j in range(ls(h)+lo(h)))) for h in range(4) for t in range(2))  # p1
assert all(psd(ls(h)+lo(h),lambda i,j: sum(cv(h,t,k,i)*cv(h,t,k,j) for k in range(crk(h,t)))-mt(h,t,i,j)) for h in range(4) for t in range(2))  # p2
```

The certificate's arrays, by value or by size: par = [6e-07, 7.12e-07, 4.76e-07, 0.004, 0.095, 1.2e-05, 0.00020356100127424717, 0.44002197265625, 0.01]; kn = [26, 20, 19, 32, 16, 2]; kw: 6 × 40; kgd: 6 × 40; NG = 700000; nP = 1791; ped: 1791; px: 1791; py: 1791; pz: 1791; nb = 20; asd = [0, 1, 0, 1, 0, 1, 0, 0, 0, 0, 0, 0, 0, 0, 0, 0, 0, 0, 1, 1]; apd: 20; ax = [0.0, 0.0, 0.0, 0.0, 0.0, 0.0, 1.1, -1.1, -1.1, 1.1, 1.2, -1.2, 0.0, 0.0, 0.0, 0.0, 0.0, 0.0, 1.0, -1.0, 0.0]; ay: 21; az: 21; amd: 20; nSL = 198; nOL = 198; bsL = 0; sidL: 198; sofL = [0, 78, 119, 174]; snL = [78, 41, 55, 24]; sobL: 198; simL: 198 × 4; mSL = 78; mOL = 78; noL = [78, 41, 55, 24]; oidL: 199; okL: 198; c0L: 4 × 78 × 78; poL: 4 × 5; pnL = [[5782, 4518, 5274, 4127], [3399, 2781, 3153, 2547], [865, 626, 754, 551], [11366, 9036, 10548, 8254]]; pmL = [5782, 3399, 865, 11366]; phL: 4 × 39204; paL: 4 × 39204; pbL: 4 × 39204; piL: 4 × 198 × 198; nXL = 3081; xaL: 3081; xiL: 5782; nCL = 5782; caL: 5782; cbL: 5782; cnL: 198 × 198; cqL: 198 × 198 × 4; ctL: 198 × 198 × 4; csL: 198 × 198 × 4; nSU = 132; nOU = 72; bsU = 1659; sidU: 132; sofU = [0, 64, 84, 121]; snU = [64, 20, 37, 11]; sobU: 132; simU: 132 × 4; mSU = 64; mOU = 30; noU = [30, 15, 19, 8]; oidU: 73; okU: 72; c0U: 4 × 30 × 64; poU = [[0, 3059, 4746, 7334, 8778], [0, 3011, 5076, 7727, 9504], [0, 811, 1413, 2103, 2628], [0, 3011, 5076, 7727, 9504]]; pnU = [[3059, 1687, 2588, 1444], [3011, 2065, 2651, 1777], [811, 602, 690, 525], [3011, 2065, 2651, 1777]]; pmU = [3059, 3011, 811, 3011]; phU: 4 × 9504; paU: 4 × 9504; pbU: 4 × 9504; piU: 4 × 132 × 132; nXU = 405; xaU: 405; xiU: 3059; nCU = 3059; caU: 3059; cbU: 3059; cnU: 132 × 132; cqU: 132 × 132 × 4; ctU: 132 × 132 × 4; csU: 132 × 132 × 4; nD = 70000; ….

The calls to `show` printed:

```text
[-1.317862382303011334875156e-5 +/- 9.97e-18]
[1.343470315712307869271694e-6 +/- 1.24e-26]
```

## Proof

Comments that start with `-->` or `/->` are Lean's own output: what is new in the first goal and its hypotheses before the next tactic, apart from very long entries. In them, … is a subterm that hasn't changed since that goal or hypothesis was last shown.

```lean
section
open MeasureTheory Finset
set_option maxHeartbeats 1000000
noncomputable section
section
variable {α β ι : Type} [MeasureSpace α] [MeasureSpace β] {f g : α → ℝ}
structure Bd (f : α → ℝ) : Prop where
  m : Measurable f
  b : ∃ C, ∀ x, |f x| ≤ C
structure Nc (f : α → ℝ) : Prop where
  b : Bd f
  i : Integrable f
lemma Bd.const (c : ℝ) : Bd (fun _ : α => c) := ⟨measurable_const, |c|, fun _ => le_rfl⟩
lemma Bd.add (h : Bd f) (k : Bd g) : Bd (fun x => f x + g x) := …  -- left out, as it's much like another proof
lemma Bd.mul (h : Bd f) (k : Bd g) : Bd (fun x => f x * g x) := …  -- left out, as it's much like another proof
lemma Bd.cm (h : Bd f) (c : ℝ) : Bd (fun x => c * f x) := (Bd.const c).mul h
lemma Bd.sub (h : Bd f) (k : Bd g) : Bd (fun x => f x - g x) := by
  simpa [sub_eq_add_neg] using h.add (k.cm (-1))
lemma Bd.sq (h : Bd f) : Bd (fun x => f x ^ 2) := by simpa [pow_two] using h.mul h
lemma Bd.comp (h : Bd f) (u : β → α) (k : Measurable u := by fun_prop) : Bd (fun x => f (u x)) :=
  ⟨h.m.comp k, h.b.imp fun _ c _ => c _⟩
lemma Bd.sum {s : Finset ι} {f : ι → α → ℝ} (h : ∀ i, Bd (f i)) : Bd (fun x => ∑ i ∈ s, f i x) := …  -- left out, as it's much like another proof
lemma Bd.prod {s : Finset ι} {f : ι → α → ℝ} (h : ∀ i, Bd (f i)) : Bd (fun x => ∏ i ∈ s, f i x) := by
  classical
  induction s using Finset.induction with
  | empty => simpa using Bd.const 1
  | insert a s n i => simpa [prod_insert n] using (h a).mul i
lemma Bd.int (h : Bd f) {μ : Measure α} (k : Integrable g μ) : Integrable (fun x => f x * g x) μ :=
  h.b.elim fun _ c => k.bdd_mul h.m.aestronglyMeasurable (ae_of_all _ c)
lemma Bd.nc (h : Bd f) (k : Nc g) : Nc (fun x => f x * g x) := ⟨h.mul k.b, h.int k.i⟩
lemma Nc.eq (h : Nc f) (e : ∀ x, g x = f x) : Nc g := by rwa [funext e]
lemma Nc.mb (h : Nc f) (k : Bd g) : Nc (fun x => f x * g x) := (k.nc h).eq fun _ => mul_comm _ _
lemma Nc.add (h : Nc f) (k : Nc g) : Nc (fun x => f x + g x) := ⟨h.b.add k.b, h.i.add k.i⟩
lemma Nc.sub (h : Nc f) (k : Nc g) : Nc (fun x => f x - g x) := ⟨h.b.sub k.b, h.i.sub k.i⟩
lemma Nc.cm (h : Nc f) (c : ℝ) : Nc (fun x => c * f x) := (Bd.const c).nc h
lemma Nc.sq (h : Nc f) : Nc (fun x => f x ^ 2) := (h.mb h.b).eq fun _ => pow_two _
lemma Nc.zero : Nc (fun _ : α => (0:ℝ)) := ⟨.const 0, by simp⟩
lemma Nc.sum {s : Finset ι} {f : ι → α → ℝ} (h : ∀ i, Nc (f i)) : Nc (fun x => ∑ i ∈ s, f i x) :=
  ⟨.sum fun i => (h i).b, integrable_finsetSum _ fun i _ => (h i).i⟩
lemma Nc.comp (h : Nc f) {u : β → α} (k : MeasurePreserving u) : Nc (fun x => f (u x)) :=
  ⟨h.b.comp u k.measurable, k.integrable_comp_of_integrable h.i⟩
lemma Nc.tp {g : β → ℝ} (h : Nc f) (k : Nc g) : Nc (fun x : α × β => f x.1 * g x.2) :=
  ⟨(h.b.comp _).mul (k.b.comp _), h.i.mul_prod k.i⟩
end
section
variable {α β ι : Type} [MeasureSpace α] [MeasureSpace β]
def NS (α : Type) [MeasureSpace α] : Submodule ℝ (α → ℝ) where
  carrier := {f | Nc f}
  add_mem' := Nc.add
  zero_mem' := Nc.zero
  smul_mem' c _ h := Nc.cm h c
def NF (α : Type) [MeasureSpace α] : Type := NS α
instance : AddCommGroup (NF α) := inferInstanceAs (AddCommGroup (NS α))
instance : Module ℝ (NF α) := inferInstanceAs (Module ℝ (NS α))
def NF.f (u : NF α) : α → ℝ := Subtype.val u
variable {f g : α → ℝ}
lemma NF.nc (u : NF α) : Nc u.f := Subtype.prop u
def Nc.N (h : Nc f) : NF α := ⟨f, h⟩
@[simp] lemma Nc.N_f (h : Nc f) : h.N.f = f := rfl
@[ext] lemma NF.ext {u v : NF α} (h : ∀ x, u.f x = v.f x) : u = v := Subtype.ext (funext h)
@[simp] lemma NF.add_f (u v : NF α) (x) : (u+v).f x = u.f x + v.f x := rfl
@[simp] lemma NF.sub_f (u v : NF α) (x) : (u-v).f x = u.f x - v.f x := rfl
@[simp] lemma NF.neg_f (u : NF α) (x) : (-u).f x = - u.f x := rfl
@[simp] lemma NF.smul_f (c : ℝ) (u : NF α) (x) : (c•u).f x = c * u.f x := rfl
@[simp] lemma NF.zero_f (x) : (0 : NF α).f x = 0 := rfl
@[simp] lemma NF.sum_f (s : Finset ι) (u : ι → NF α) (x) : (∑ i ∈ s, u i).f x = ∑ i ∈ s, (u i).f x :=
  map_sum (AddMonoidHom.mk' (fun u : NF α => u.f x) fun _ _ => rfl) u s
def II : NF α →ₗ[ℝ] ℝ where
  toFun u := ∫ x, u.f x
  map_add' u v := integral_add u.nc.i v.nc.i
  map_smul' c u := integral_const_mul c _
def Bd.M (h : Bd f) : NF α →ₗ[ℝ] NF α where
  toFun u := (h.nc u.nc).N
  map_add' u v := by ext; simp; /-> x✝ : α  ⊢ f x✝ * (u.f x✝ + v.f x✝) = f x✝ * u.f x✝ + f x✝ * v.f x✝ -/ ring
  map_smul' c u := by ext; simp; /-> x✝ : α  ⊢ f x✝ * (c * u.f x✝) = c * (f x✝ * u.f x✝) -/ ring
@[simp] lemma Bd.M_f (h : Bd f) (u : NF α) (x) : (h.M u).f x = f x * u.f x := rfl
def mu2 : NF α →ₗ[ℝ] NF α →ₗ[ℝ] NF α where
  toFun u := u.nc.b.M
  map_add' u v := by ext; simp; /-> x✝ : α  ⊢ (u.f x✝ + v.f x✝) * x✝¹.f x✝ = u.f x✝ * x✝¹.f x✝ + v.f x✝ * x✝¹.f x✝ -/ ring
  map_smul' c u := by ext; simp; /-> x✝ : α  ⊢ c * u.f x✝ * x✝¹.f x✝ = c * (u.f x✝ * x✝¹.f x✝) -/ ring
@[simp] lemma mu2_f (u v : NF α) (x) : (mu2 u v).f x = u.f x * v.f x := rfl
lemma mu2_comm (u v : NF α) : mu2 u v = mu2 v u := by ext; simp; /-> x✝ : α  ⊢ u.f x✝ * v.f x✝ = v.f x✝ * u.f x✝ -/ ring
def ip : NF α →ₗ[ℝ] NF α →ₗ[ℝ] ℝ := mu2.compr₂ II
lemma ip_def (u v : NF α) : ip u v = ∫ x, u.f x * v.f x := rfl
lemma II_mu (u v : NF α) : II (mu2 u v) = ip u v := rfl
lemma II_pos (u : NF α) (h : ∀ x, 0 ≤ u.f x) : 0 ≤ II u := integral_nonneg h
lemma ip_comm (u v : NF α) : ip u v = ip v u := by simp [ip_def, mul_comm]
lemma ip_pos (u : NF α) : 0 ≤ ip u u := integral_nonneg fun _ => mul_self_nonneg _
lemma ip_M (h : Bd f) (u v : NF α) : ip (h.M u) v = ip (h.M v) u := by
  simp only [ip_def, Bd.M_f]; congr 1; ext; /-> x✝ : α  ⊢ f x✝ * u.f x✝ * v.f x✝ = f x✝ * v.f x✝ * u.f x✝ -/ ring
lemma icg (h : ∀ x, f x = g x) : ∫ x, f x = ∫ x, g x := by rw [funext h]
lemma ieq {μ : Measure α} (k : Integrable f μ) (h : ∀ x, g x = f x) : Integrable g μ := by rwa [funext h]
lemma scg {n : ℕ} {M} [AddCommMonoid M] {f g : ℕ → M} (h : ∀ i < n, f i = g i) : ∑ i ∈ range n, f i = ∑ i ∈ range n, g i :=
  sum_congr rfl fun i k => h i (mem_range.1 k)
lemma mpi {u : β → α} (k : MeasurePreserving u) (h : Measurable f) : ∫ x, f (u x) = ∫ x, f x := by
  rw [← k.map_eq, integral_map k.measurable.aemeasurable h.aestronglyMeasurable]
end
macro "lin" loc:(Lean.Parser.Tactic.location)? : tactic => `(tactic| simp only [map_add, map_sub, map_neg, map_smul, map_sum, map_zero, LinearMap.add_apply, LinearMap.sub_apply, LinearMap.neg_apply, LinearMap.smul_apply, LinearMap.sum_apply, LinearMap.zero_apply, smul_eq_mul, II_mu] $[$loc]?)
macro "pt" loc:(Lean.Parser.Tactic.location)? : tactic => `(tactic| simp only [NF.add_f, NF.sub_f, NF.neg_f, NF.smul_f, NF.zero_f, NF.sum_f, Bd.M_f, mu2_f, Nc.N_f] $[$loc]?)
macro "sring" : tactic => `(tactic| ((repeat (refine Finset.sum_congr rfl fun _ _ => ?_)); first | done | ring1))
lemma bil {V W ι κ : Type} [AddCommGroup V] [Module ℝ V] [AddCommGroup W] [Module ℝ W] (B : V →ₗ[ℝ] W →ₗ[ℝ] ℝ) (s : Finset ι) (t : Finset κ) (a : ι → ℝ) (b : κ → ℝ) (u : ι → V) (v : κ → W) :
    B (∑ i ∈ s, a i • u i) (∑ j ∈ t, b j • v j) = ∑ i ∈ s, ∑ j ∈ t, a i * B (u i) (v j) * b j := by
  lin; simp only [mul_sum]; rw [sum_comm]; sring
instance : MeasureSpace Bool := ⟨.count⟩
instance : IsFiniteMeasure (volume : Measure Bool) := inferInstanceAs (IsFiniteMeasure .count)
abbrev SX := Space × Bool
abbrev Cf (n : ℕ) := Fin n → SX
instance : SigmaFinite (volume : Measure SX) := inferInstanceAs (SigmaFinite (Measure.prod _ _))
abbrev N3 := NF Space
@[simp] lemma volB (b : Bool) : volume {b} = 1 := Measure.count_singleton b
lemma iB (f : Bool → ℝ) : ∫ b, f b = ∑ b, f b := by
  rw [integral_fintype .of_finite]; simp [Measure.real]
lemma fin_int {α β : Type} [MeasureSpace α] [MeasureSpace β] [SigmaFinite (volume : Measure α)] [Fintype β] [MeasurableSingletonClass β] [IsFiniteMeasure (volume : Measure β)] (h : ∀ b : β, volume {b} = 1) {F : α × β → ℝ} (k : Integrable F) :
    (∀ b, Integrable fun x => F (x,b)) ∧ ∫ x, F x = ∑ b, ∫ x, F (x,b) := by
  refine ⟨fun b => ae_iff_of_countable.1 k.prod_left_ae b (by simp [h]), ?_⟩
  --> ⊢ ∫ (x : α × β), F x = ∑ b, ∫ (x : α), F (x, b)
  rw [Measure.volume_eq_prod, integral_prod_symm _ k, integral_fintype .of_finite]; /-> ⊢ ∑ x, volume.real {x} • ∫ (x_1 : α), F (x_1, x) = ∑ b, ∫ (x : α), F (x, b) -/ simp [Measure.real, h]
def cs {n} (a : SX) (z : Cf n) : Cf (n+1) := Fin.cons a z
@[simp] lemma cs0 {n} (a) (z : Cf n) : cs a z 0 = a := rfl
@[simp] lemma csS {n} (a) (z : Cf n) (i : Fin n) : cs a z i.succ = z i := rfl
@[simp] lemma cs1 {n} (a) (z : Cf (n+1)) : cs a z 1 = z 0 := csS a z 0
lemma cs_ex {n} (x : Cf (n+1)) : ∃ a z, x = cs a z := ⟨x 0, Fin.tail x, by simp [cs]⟩
lemma mp_cs (n) : MeasurePreserving (fun p : SX × Cf n => cs p.1 p.2) := by
  convert (volume_preserving_piFinSuccAbove (fun _ : Fin (n+1) => SX) 0).symm using 1
  --> ⊢ (fun p => cs p.1 p.2) = ⇑(MeasurableEquiv.piFinSuccAbove (fun x => SX) 0).symm
  ext1 p; /-> p : SX × Cf n  ⊢ cs p.1 p.2 = (MeasurableEquiv.piFinSuccAbove (fun x => SX) 0).symm p -/ simp [cs, MeasurableEquiv.piFinSuccAbove_symm_apply, Fin.consEquiv]
@[fun_prop] lemma m_cs {n} {α} [MeasurableSpace α] {a : α → SX} {z : α → Cf n} (h : Measurable a) (k : Measurable z) : Measurable fun x => cs (a x) (z x) := (mp_cs n).measurable.comp (h.prodMk k)
def red {n} (σ : Bool) (F : Cf (n+1) → ℝ) (z : Cf n) : ℝ := ∫ x, F (cs (x,σ) z)
lemma red_int {n} {F : Cf (n+1) → ℝ} (h : Integrable F) : (∀ σ, Integrable (red σ F)) ∧ ∫ x, F x = ∑ σ, ∫ z, red σ F z := …  -- left out, as it's proved elsewhere
lemma an_nc {n} (f : N3) (σ) (F : NF (Cf (n+1))) : Nc fun z => ∫ x, f.f x * F.f (cs (x,σ) z) := by
  have a := f.nc.b.m; have b := F.nc.b.m
  --> a : Measurable (NF.f f);  b : Measurable F.f
  refine ⟨⟨?_, ?_⟩, (red_int ((f.nc.b.comp fun x : Cf (n+1) => (x 0).1).int F.nc.i)).1 σ⟩
  --> ⊢ Measurable fun z => ∫ (x : Space), NF.f f x * F.f (cs (x, σ) z)
  · exact (StronglyMeasurable.integral_prod_right' (f := fun p : Cf n × Space => f.f p.2 * F.f (cs (p.2,σ) p.1)) (Measurable.stronglyMeasurable (by fun_prop))).measurable
  --> ⊢ ∃ C, ∀ (x : Cf n), |∫ (x_1 : Space), NF.f f x_1 * F.f (cs (x_1, σ) x)| ≤ C
  · obtain ⟨C, c⟩ := F.nc.b.b
    --> C : ℝ;  c : ∀ (x : Cf (n + 1)), |F.f x| ≤ C
    refine ⟨∫ x, |f.f x| * C, fun z => ?_⟩
    --> z : Cf n  ⊢ |∫ (x : Space), NF.f f x * F.f (cs (x, σ) z)| ≤ ∫ (x : Space), |NF.f f x| * C
    rw [← Real.norm_eq_abs]
    --> ⊢ ‖∫ (x : Space), NF.f f x * F.f (cs (x, σ) z)‖ ≤ ∫ (x : Space), |NF.f f x| * C
    refine norm_integral_le_of_norm_le (f.nc.i.abs.mul_const C) (ae_of_all _ fun x => ?_)
    --> x : Space  ⊢ ‖NF.f f x * F.f (cs (x, σ) z)‖ ≤ |NF.f f x| * C
    rw [Real.norm_eq_abs, abs_mul]; gcongr; /-> ⊢ |F.f (cs (x, σ) z)| ≤ C -/ exact c _
lemma an_i {n} (f : N3) (σ) (F : NF (Cf (n+1))) (z) : Integrable fun x => f.f x * F.f (cs (x,σ) z) := (f.nc.mb (F.nc.b.comp _)).i
def an {n} (f : N3) (σ : Bool) : NF (Cf (n+1)) →ₗ[ℝ] NF (Cf n) where
  toFun F := (an_nc f σ F).N
  map_add' u v := by ext; /-> x✝ : Cf n  ⊢ ⋯.N.f x✝ = (⋯.N + ⋯.N).f x✝ -/ simp [mul_add, integral_add (an_i ..) (an_i ..)]
  map_smul' c u := by ext; /-> x✝ : Cf n  ⊢ ⋯.N.f x✝ = ((RingHom.id ℝ) c • ⋯.N).f x✝ -/ simp [mul_left_comm _ c, integral_const_mul]
lemma an_f {n} (f σ) (F : NF (Cf (n+1))) (z) : (an f σ F).f z = ∫ x, f.f x * F.f (cs (x,σ) z) := rfl
def so (f : Space → ℝ) (σ : Bool) (x : SX) : ℝ := f x.1 * if x.2 = σ then 1 else 0
lemma so_nc (f : N3) (σ) : Nc (so f.f σ) :=
  f.nc.tp (g := fun b : Bool => if b = σ then 1 else 0) ⟨⟨.of_discrete, 1, fun x => by split_ifs <;> simp⟩, .of_finite⟩
def crf {n} (f : SX → ℝ) (F : Cf n → ℝ) (x : Cf (n+1)) : ℝ := ∑ i : Fin (n+1), (-1)^i.1 * (f (x i) * F (Fin.removeNth i x))
lemma cr_nc {n} {f : SX → ℝ} {F : Cf n → ℝ} (h : Nc f) (k : Nc F) (i) : Nc fun x : Cf (n+1) => f (x i) * F (Fin.removeNth i x) :=
  (h.tp k).comp (volume_preserving_piFinSuccAbove (fun _ : Fin (n+1) => SX) i)
def cr {n} (f : N3) (σ : Bool) (F : NF (Cf n)) : NF (Cf (n+1)) := Nc.N (f := crf (so f.f σ) F.f) (Nc.sum fun i => (cr_nc (so_nc f σ) F.nc i).cm _)
lemma cr_f {n} (f σ) (F : NF (Cf n)) : (cr f σ F).f = crf (so f.f σ) F.f := rfl
lemma rem_cs {n} (a) (z : Cf (n+1)) (i : Fin (n+1)) : Fin.removeNth i.succ (cs a z) = cs a (Fin.removeNth i z) := by
  ext1 j; /-> j : Fin (n + 1)  ⊢ i.succ.removeNth (cs a z) j = cs a (i.removeNth z) j -/ cases j using Fin.cases <;> simp [Fin.removeNth]
@[simp] lemma rem0 {n} (a) (z : Cf n) : Fin.removeNth 0 (cs a z) = z := by simp [cs]
lemma crf_cs {n} (f) (F : Cf (n+1) → ℝ) (a z) : crf f F (cs a z) = f a * F z - crf f (fun y => F (cs a y)) z := by
  rw [crf, Fin.sum_univ_succ, rem0]; /-> ⊢ (-1) ^ ↑0 * (f (cs a z 0) * F z) + ∑ i, (-1) ^ ↑i.succ * (f (cs a z i.succ) * F (i.succ.removeNth (cs a z))) = … -/ simp [rem_cs, crf, pow_succ, sub_eq_add_neg]
def sgn {n} (σ : Equiv.Perm (Fin n)) : ℝ := (Equiv.Perm.sign σ : ℤ)
lemma sgn_mul {n} (σ τ : Equiv.Perm (Fin n)) : sgn (σ*τ) = sgn σ * sgn τ := by simp [sgn]
lemma sgn_sq {n} (σ : Equiv.Perm (Fin n)) : sgn σ ^ 2 = 1 := by
  rcases Int.units_eq_one_or (Equiv.Perm.sign σ) with h | h <;> simp [sgn, h]
lemma sgn_swap {n} {i j : Fin n} (h : i ≠ j) : sgn (Equiv.swap i j) = -1 := by simp [sgn, h]
def Alt {n} (F : Cf n → ℝ) : Prop := ∀ (σ : Equiv.Perm (Fin n)) x, F (x ∘ σ) = sgn σ * F x
lemma cs_swap {n} (a b) (z : Cf n) : cs a (cs b z) ∘ Equiv.swap 0 1 = cs b (cs a z) := by
  ext1 j; cases j using Fin.cases with
  | zero => simp
  | succ j => cases j using Fin.cases with
    | zero => simp
    | succ j => simp [Equiv.swap_apply_of_ne_of_ne, Fin.succ_succ_ne_one]
lemma Alt.sw {n} {F : Cf (n+2) → ℝ} (h : Alt F) (a b z) : F (cs b (cs a z)) = - F (cs a (cs b z)) := by
  rw [← cs_swap, h, sgn_swap (by simp)]; /-> ⊢ -1 * F (cs a (cs b z)) = -F (cs a (cs b z)) -/ ring
lemma Alt.sl {n} {F : Cf (n+1) → ℝ} (h : Alt F) (a) : Alt fun z => F (cs a z) := by
  intro σ x
  convert h (Equiv.Perm.decomposeFin.symm (0,σ)) (cs a x) using 2
  ·
    ext1 j; cases j using Fin.cases <;> simp
  · simp [sgn]
lemma alt_of {n} {F : Cf (n+2) → ℝ} (h : ∀ a, Alt fun z => F (cs a z)) (k : ∀ a b z, F (cs b (cs a z)) = - F (cs a (cs b z))) : Alt F := by
  intro σ
  --> σ : Equiv.Perm (Fin (n + 2))  ⊢ ∀ (x : Fin (n + 2) → SX), F (x ∘ ⇑σ) = sgn σ * F x
  have m : σ ∈ (⊤ : Submonoid _) := trivial
  --> m : σ ∈ ⊤
  rw [← Equiv.Perm.mclosure_swap_castSucc_succ] at m
  --> m : σ ∈ Submonoid.closure (Set.range fun i => Equiv.swap i.castSucc i.succ)
  induction m using Submonoid.closure_induction with
  --> ⊢ ∀ (x : Fin (n + 2) → SX), F (x ∘ ⇑1) = sgn 1 * F x
  | one => simp [sgn]
  --> a b : Equiv.Perm (Fin (n + 2))
  --> hx✝ : a ∈ Submonoid.closure (Set.range fun i => Equiv.swap i.castSucc i.succ)
  --> hy✝ : b ∈ Submonoid.closure (Set.range fun i => Equiv.swap i.castSucc i.succ)
  --> p : ∀ (x : Fin (n + 2) → SX), F (x ∘ ⇑a) = sgn a * F x
  --> q : ∀ (x : Fin (n + 2) → SX), F (x ∘ ⇑b) = sgn b * F x
  --> ⊢ ∀ (x : Fin (n + 2) → SX), F (x ∘ ⇑(a * b)) = sgn (a * b) * F x
  | mul a b _ _ p q => intro x; rw [Equiv.Perm.coe_mul, ← Function.comp_assoc, q, p, sgn_mul]; /-> x : Fin (n + 2) → SX  ⊢ sgn b * (sgn a * F x) = sgn a * sgn b * F x -/ ring
  | mem s m =>
    --> s : Equiv.Perm (Fin (n + 2));  m : s ∈ Set.range fun i => Equiv.swap i.castSucc i.succ
    --> ⊢ ∀ (x : Fin (n + 2) → SX), F (x ∘ ⇑s) = sgn s * F x
    obtain ⟨i, rfl⟩ := m
    --> i : Fin (n + 1)
    --> ⊢ ∀ (x : Fin (n + 2) → SX), F (x ∘ ⇑((fun i => Equiv.swap i.castSucc i.succ) i)) = sgn ((fun i => Equiv.swap i.castSucc i.succ) i) * F x
    intro x; obtain ⟨a, z, rfl⟩ := cs_ex x
    --> a : SX;  z : Cf (n + 1)  ⊢ F (cs a z ∘ …) = … * F (cs a z)
    dsimp only; rw [sgn_swap Fin.castSucc_lt_succ.ne]
    --> ⊢ F (cs a z ∘ ⇑(Equiv.swap i.castSucc i.succ)) = -1 * F (cs a z)
    cases i using Fin.cases with
    --> ⊢ F (cs a z ∘ ⇑(Equiv.swap (Fin.castSucc 0) (Fin.succ 0))) = -1 * F (cs a z)
    | zero => obtain ⟨b, z, rfl⟩ := cs_ex z; /-> b : SX;  z : Cf n  ⊢ F (cs a (cs b z) ∘ ⇑(Equiv.swap (Fin.castSucc 0) (Fin.succ 0))) = -1 * F (cs a (cs b z)) -/ simpa [cs_swap] using k a b z
    | succ i =>
      --> i : Fin n  ⊢ F (cs a z ∘ ⇑(Equiv.swap i.succ.castSucc i.succ.succ)) = -1 * F (cs a z)
      have := h a (Equiv.swap i.castSucc i.succ) z
      --> this : (fun z => F (cs a z)) (z ∘ ⇑(Equiv.swap i.castSucc i.succ)) = sgn (Equiv.swap i.castSucc i.succ) * (fun z => F (cs a z)) z
      rw [sgn_swap Fin.castSucc_lt_succ.ne] at this
      --> this : (fun z => F (cs a z)) (z ∘ ⇑(Equiv.swap i.castSucc i.succ)) = -1 * (fun z => F (cs a z)) z
      rw [← this]; show F _ = F _; congr 1; ext1 j
      --> j : Fin (n + 2)
      --> ⊢ (cs a z ∘ ⇑(Equiv.swap i.succ.castSucc i.succ.succ)) j = cs a (z ∘ ⇑(Equiv.swap i.castSucc i.succ)) j
      rw [← Fin.succ_castSucc]
      --> ⊢ (cs a z ∘ ⇑(Equiv.swap i.castSucc.succ i.succ.succ)) j = cs a (z ∘ ⇑(Equiv.swap i.castSucc i.succ)) j
      cases j using Fin.cases with
      --> ⊢ (cs a z ∘ ⇑(Equiv.swap i.castSucc.succ i.succ.succ)) 0 = cs a (z ∘ ⇑(Equiv.swap i.castSucc i.succ)) 0
      | zero => rw [Function.comp, Equiv.swap_apply_of_ne_of_ne (Fin.succ_ne_zero _).symm (Fin.succ_ne_zero _).symm]; /-> ⊢ cs a z 0 = cs a (z ∘ ⇑(Equiv.swap i.castSucc i.succ)) 0 -/ rfl
      --> j : Fin (n + 1)  ⊢ … j.succ = cs a … j.succ
      | succ j => rw [Function.comp, (Fin.succ_injective _).swap_apply]; /-> ⊢ cs a z ((Equiv.swap i.castSucc i.succ) j).succ = cs a (z ∘ ⇑(Equiv.swap i.castSucc i.succ)) j.succ -/ rfl
lemma Alt.crf {n} {F : Cf n → ℝ} (h : Alt F) (f) : Alt (crf f F) := by
  induction n with
  --> F : Cf 0 → ℝ
  | zero => intro σ x; have : σ = 1 := Subsingleton.elim (α := Equiv.Perm (Fin 1)) _ _; /-> σ : Equiv.Perm (Fin (0 + 1));  x : Fin (0 + 1) → SX  ⊢ _root_.crf f F (x ∘ ⇑σ) = sgn σ * _root_.crf f F x -/ simp [this, sgn]
  | succ n ih =>
    --> ih : ∀ {F : Cf n → ℝ}, Alt F → Alt (_root_.crf f F);  F : Cf (n + 1) → ℝ
    refine alt_of (fun a σ x => ?_) fun a b z => ?_
    --> a : SX;  σ : Equiv.Perm (Fin (n + 1));  x : Fin (n + 1) → SX
    --> ⊢ (fun z => _root_.crf f F (cs a z)) (x ∘ ⇑σ) = sgn σ * (fun z => _root_.crf f F (cs a z)) x
    · simp only [crf_cs]; rw [h, ih (h.sl a)]; /-> ⊢ f a * (sgn σ * F x) - sgn σ * _root_.crf f (fun z => F (cs a z)) x = sgn σ * (f a * F x - _root_.crf f (fun y => F (cs a y)) x) -/ ring
    --> a b : SX;  z : Cf n  ⊢ _root_.crf f F (cs b (cs a z)) = -_root_.crf f F (cs a (cs b z))
    · cases n with
      --> ih : ∀ {F : Cf 0 → ℝ}, Alt F → Alt (_root_.crf f F);  F : Cf (0 + 1) → ℝ;  z : Cf 0
      | zero => simp only [crf_cs]; simp only [_root_.crf, Fin.sum_univ_succ, rem0]; /-> ⊢ f b * F (cs a z) - ((-1) ^ ↑0 * (f (cs a z 0) * F (cs b z)) + ∑ i, (-1) ^ ↑i.succ * (f (cs a z i.succ) * F (cs b (i.succ.removeNth (cs a z))))) = -(f a * F (cs b z) - ((-1) ^ ↑0 * (f (cs b z 0) * F (cs a z)) + ∑ i, (-1) ^ ↑i.succ * (f (cs b z i.succ) * F (cs a (i.succ.removeNth (cs b z)))))) -/ simp
      --> ih : ∀ {F : Cf (n + 1) → ℝ}, Alt F → Alt (_root_.crf f F);  F : Cf (n + 1 + 1) → ℝ;  z : Cf (n + 1)
      | succ n => simp only [crf_cs, h.sw a b]; simp [_root_.crf]; /-> ⊢ f b * F (cs a z) - (f a * F (cs b z) + ∑ x, (-1) ^ ↑x * (f (z x) * F (cs a (cs b (x.removeNth z))))) = f b * F (cs a z) - ∑ x, (-1) ^ ↑x * (f (z x) * F (cs a (cs b (x.removeNth z)))) - f a * F (cs b z) -/ ring
lemma Alt.cr {n} {F : NF (Cf n)} (h : Alt F.f) (f σ) : Alt (cr f σ F).f := h.crf _
lemma Alt.an {n} {F : NF (Cf (n+1))} (h : Alt F.f) (f σ) : Alt (an f σ F).f := by
  intro s x; simp only [an_f, ← integral_const_mul]; refine icg fun y => ?_
  --> s : Equiv.Perm (Fin n);  x : Fin n → SX;  y : Space
  --> ⊢ NF.f f y * F.f (cs (y, σ) (x ∘ ⇑s)) = sgn s * (NF.f f y * F.f (cs (y, σ) x))
  linear_combination f.f y * h.sl (y,σ) s x
lemma mp_perm {n} {α : Type} [MeasureSpace α] [SigmaFinite (volume : Measure α)] (σ : Equiv.Perm (Fin n)) : MeasurePreserving fun x : Fin n → α => x ∘ σ :=
  volume_preserving_arrowCongr' σ.symm (MeasurableEquiv.refl α) (.id _)
lemma i_perm {n} {α : Type} [MeasureSpace α] [SigmaFinite (volume : Measure α)] (σ : Equiv.Perm (Fin n)) (F : (Fin n → α) → ℝ) : ∫ x : Fin n → α, F (x ∘ σ) = ∫ x, F x :=
  (volume_preserving_arrowCongr' σ.symm (MeasurableEquiv.refl α) (.id _)).integral_comp' F
def fp {n} : NF (Cf n) →ₗ[ℝ] NF (Cf n) →ₗ[ℝ] ℝ := ((n.factorial : ℝ)⁻¹) • ip
lemma fp_def {n} (F G : NF (Cf n)) : fp F G = (n.factorial : ℝ)⁻¹ * ip F G := rfl
lemma fp_comm {n} (F G : NF (Cf n)) : fp F G = fp G F := by rw [fp_def, fp_def, ip_comm]
lemma fp_pos {n} (F : NF (Cf n)) : 0 ≤ fp F F := mul_nonneg (by positivity) (ip_pos F)
lemma adj {n} (f σ) (F : NF (Cf n)) {G : NF (Cf (n+1))} (h : Alt G.f) : fp (cr f σ F) G = fp F (an f σ G) := by
  have a (i : Fin (n+1)) : ∫ x, (-1)^i.1 * (so f.f σ (x i) * F.f (Fin.removeNth i x)) * G.f x = ip F (an f σ G) := by
    trans ∫ x : Cf (n+1), so f.f σ (x 0) * F.f (Fin.removeNth 0 x) * G.f x
    --> ⊢ … = ∫ (x : Cf (n + 1)), so (NF.f f) σ (x 0) * F.f (Fin.removeNth 0 x) * G.f x
    · rw [← i_perm i.cycleRange]; refine icg fun x => ?_
      --> x : Fin (n + 1) → SX
      --> ⊢ (-1) ^ ↑i * (so (NF.f f) σ ((x ∘ ⇑i.cycleRange) i) * F.f (i.removeNth (x ∘ ⇑i.cycleRange))) * G.f (x ∘ ⇑i.cycleRange) = …
      have : Fin.removeNth i (x ∘ i.cycleRange) = Fin.removeNth 0 x := by ext1 j; /-> j : Fin n  ⊢ i.removeNth (x ∘ ⇑i.cycleRange) j = Fin.removeNth 0 x j -/ simp [Fin.removeNth]
      rw [h, this]; simp [sgn]
      --> ⊢ (-1) ^ ↑i * (so (NF.f f) σ (x 0) * F.f (Fin.tail x)) * ((-1) ^ ↑i * G.f x) = so (NF.f f) σ (x 0) * F.f (Fin.tail x) * G.f x
      rcases neg_one_pow_eq_or ℝ i.1 with e | e <;> simp [e]
    --> ⊢ ∫ (x : Cf (n + 1)), so (NF.f f) σ (x 0) * F.f (Fin.removeNth 0 x) * G.f x = (ip F) ((an f σ) G)
    rw [(red_int ((cr_nc (so_nc f σ) F.nc 0).mb G.nc.b).i).2, Fintype.sum_eq_single σ (fun b e => by simp [red, so, e]), ip_def]
    --> ⊢ ∫ (z : Cf n), red σ (fun x => …) z = ∫ (x : Cf n), F.f x * ((an f σ) G).f x
    refine icg fun z => ?_
    --> z : Cf n
    --> ⊢ red σ (fun x => so (NF.f f) σ (x 0) * F.f (Fin.removeNth 0 x) * G.f x) z = F.f z * ((an f σ) G).f z
    rw [an_f, ← integral_const_mul]; refine icg fun x => ?_
    --> x : Space  ⊢ … (cs (x, σ) z) = F.f z * (NF.f f x * G.f (cs (x, σ) z))
    dsimp only; rw [rem0]; simp [so]; /-> ⊢ NF.f f x * F.f z * G.f (cs (x, σ) z) = F.f z * (NF.f f x * G.f (cs (x, σ) z)) -/ ring
  rw [fp_def, fp_def, ip_def]; simp only [cr_f, crf, sum_mul]
  --> ⊢ (↑(n + 1).factorial)⁻¹ * ∫ (x : Cf (n + 1)), ∑ i, (-1) ^ ↑i * (so (NF.f f) σ (x i) * F.f (i.removeNth x)) * G.f x = (↑n.factorial)⁻¹ * (ip F) ((an f σ) G)
  rw [integral_finsetSum _ fun i _ => (((cr_nc (so_nc f σ) F.nc i).cm _).mb G.nc.b).i]
  --> ⊢ (↑(n + 1).factorial)⁻¹ * ∑ i, ∫ (a : Cf (n + 1)), (-1) ^ ↑i * (so (NF.f f) σ (a i) * F.f (i.removeNth a)) * G.f a = …
  simp only [a]; simp [Nat.factorial_succ]; /-> ⊢ (↑n.factorial)⁻¹ * (↑n + 1)⁻¹ * ((↑n + 1) * (ip F) ((an f σ) G)) = (↑n.factorial)⁻¹ * (ip F) ((an f σ) G) -/ field_simp
lemma car {n} (f σ g τ) (F : NF (Cf (n+1))) : an f σ (cr g τ F) = (if σ = τ then ip f g else 0) • F - cr g τ (an f σ F) := by
  ext z; pt; rw [an_f]; simp only [cr_f, crf_cs]; simp only [crf, an_f, ← integral_const_mul]
  --> z : Cf (n + 1)
  --> ⊢ ∫ (x : Space), NF.f f x * (so (NF.f g) τ (x, σ) * F.f z - ∑ x_1, (-1) ^ ↑x_1 * (so (NF.f g) τ (z x_1) * F.f (cs (x, σ) (x_1.removeNth z)))) = (if σ = τ then (ip f) g else 0) * F.f z - ∑ x, ∫ (a : Space), (-1) ^ ↑x * (so (NF.f g) τ (z x) * (NF.f f a * F.f (cs (a, σ) (x.removeNth z))))
  have i (i : Fin (n+1)) (_ : i ∈ univ) := ((an_i f σ F (Fin.removeNth i z)).const_mul (so g.f τ (z i))).const_mul ((-1)^i.1)
  --> i : ∀ i ∈ univ, Integrable (fun x => (-1) ^ ↑i * (so (NF.f g) τ (z i) * (NF.f f x * F.f (cs (x, σ) (i.removeNth z))))) volume
  have : (if σ = τ then ip f g else 0) * F.f z = ∫ x, f.f x * (so g.f τ (x,σ) * F.f z) := by
    split_ifs with e <;> simp [so, e, ip_def, ← mul_assoc, integral_mul_const]
  rw [this, ← integral_finsetSum _ i, ← integral_sub (f.nc.mb (((so_nc g τ).b.comp _).mul (.const _))).i (integrable_finsetSum _ i)]
  --> ⊢ … = ∫ (a : Space), NF.f f a * (so (NF.f g) τ (a, σ) * F.f z) - ∑ i, (-1) ^ ↑i * (so (NF.f g) τ (z i) * (NF.f f a * F.f (cs (a, σ) (i.removeNth z))))
  refine icg fun x => ?_
  --> x : Space
  --> ⊢ … = NF.f f x * (so (NF.f g) τ (x, σ) * F.f z) - ∑ i, (-1) ^ ↑i * (so (NF.f g) τ (z i) * (NF.f f x * F.f (cs (x, σ) (i.removeNth z))))
  rw [mul_sub, mul_sum]; congr 1; /-> ⊢ ∑ i, NF.f f x * ((-1) ^ ↑i * (so (NF.f g) τ (z i) * F.f (cs (x, σ) (i.removeNth z)))) = … -/ sring
lemma crcr {n} (f σ g τ) {F G : NF (Cf (n+1))} (h : Alt F.f) (k : Alt G.f) : fp (cr f σ F) (cr g τ G) = (if σ = τ then ip f g else 0) * fp F G - fp (an g τ F) (an f σ G) := by
  rw [adj _ _ _ (k.cr g τ), car]; lin; /-> ⊢ … - (fp F) (cr g τ ((an f σ) G)) = (if σ = τ then (ip f) g else 0) * (fp F) G - (fp ((an g τ) F)) ((an f σ) G) -/ rw [fp_comm F (cr ..), adj _ _ _ h, fp_comm (an f σ G)]
lemma an2_f {n} (f σ g τ) (F : NF (Cf (n+2))) (z) : (an g τ (an f σ F)).f z = ∫ y, ∫ x, f.f x * g.f y * F.f (cs (x,σ) (cs (y,τ) z)) := by
  simp only [an_f, ← integral_const_mul]; /-> ⊢ ∫ (x : Space) (a : Space), NF.f g x * (NF.f f a * F.f (cs (a, σ) (cs (x, τ) z))) = … -/ exact icg fun _ => icg fun _ => by ring
lemma anan {n} (f σ g τ) {F : NF (Cf (n+2))} (h : Alt F.f) : an g τ (an f σ F) = - an f σ (an g τ F) := by
  ext z; pt; rw [an2_f, an2_f, ← integral_integral_swap (f := fun x y => f.f x * g.f y * F.f (cs (x,σ) (cs (y,τ) z))) ((f.nc.tp g.nc).mb (F.nc.b.comp fun p : Space × Space => cs (p.1,σ) (cs (p.2,τ) z))).i]
  --> z : Cf n
  --> ⊢ ∫ (x : Space) (y : Space), NF.f f x * NF.f g y * F.f (cs (x, σ) (cs (y, τ) z)) = -∫ (y : Space) (x : Space), NF.f g x * NF.f f y * F.f (cs (x, τ) (cs (y, σ) z))
  simp only [← integral_neg]; /-> ⊢ … = ∫ (a : Space) (a_1 : Space), -(NF.f g a_1 * NF.f f a * F.f (cs (a_1, τ) (cs (a, σ) z))) -/ exact icg fun _ => icg fun _ => by rw [h.sw]; /-> x✝¹ x✝ : Space  ⊢ NF.f f x✝¹ * NF.f g x✝ * -F.f (cs (x✝, τ) (cs (x✝¹, σ) z)) = -(NF.f g x✝ * NF.f f x✝¹ * F.f (cs (x✝, τ) (cs (x✝¹, σ) z))) -/ ring
end
end
section
open MeasureTheory Finset
set_option maxHeartbeats 1000000
noncomputable section
abbrev S2 (n : ℕ) (f : ℕ → ℕ → ℝ) : ℝ := ∑ p ∈ range n, ∑ q ∈ range n, f p q
abbrev F4 := ℕ → ℕ → ℕ → ℕ → ℝ
def S4 (n : ℕ) (f : F4) : ℝ := ∑ p ∈ range n, ∑ q ∈ range n, ∑ r ∈ range n, ∑ s ∈ range n, f p q r s
lemma S4a (n) (f : F4) : S4 n f = S4 n fun p q r s => f q p r s := sum_comm
lemma S4b (n) (f : F4) : S4 n f = S4 n fun p q r s => f p r q s := scg fun _ _ => sum_comm
lemma S4c (n) (f : F4) : S4 n f = S4 n fun p q r s => f p q s r := scg fun _ _ => scg fun _ _ => sum_comm
lemma S4t (n) (f : F4) : S4 n f = S4 n fun p q r s => f r s p q := by rw [S4b, S4a, S4c, S4b]
lemma S4e {n} {f g : F4} (h : ∀ p < n, ∀ q < n, ∀ r < n, ∀ s < n, f p q r s = g p q r s) : S4 n f = S4 n g :=
  scg fun p a => scg fun q b => scg fun r c => scg fun s d => h p a q b r c s d
lemma S4add (n) (f g : F4) : S4 n (fun p q r s => f p q r s + g p q r s) = S4 n f + S4 n g := by simp [S4, sum_add_distrib]
lemma S4sub (n) (f g : F4) : S4 n (fun p q r s => f p q r s - g p q r s) = S4 n f - S4 n g := by simp [S4]
lemma S4mul (n) (c : ℝ) (f : F4) : S4 n (fun p q r s => c * f p q r s) = c * S4 n f := by simp [S4, mul_sum]
lemma S4sum {ι} (t : Finset ι) (n) (f : ι → F4) : S4 n (fun p q r s => ∑ i ∈ t, f i p q r s) = ∑ i ∈ t, S4 n (f i) := by
  simp only [S4, sum_comm (t := t)]
def dl (p q : ℕ) : ℝ := if p = q then 1 else 0
lemma dl_comm (p q) : dl p q = dl q p := by simp [dl, eq_comm]
lemma dl_sum {n p} (h : p < n) (f : ℕ → ℝ) : ∑ q ∈ range n, dl p q * f q = f p := by simp [dl, h]
lemma S4d (n) (Z : F4) (g : ℕ → ℕ → ℝ) : S4 n (fun p q r s => Z p q r s * (dl r s * g p q)) = ∑ p ∈ range n, ∑ q ∈ range n, (∑ r ∈ range n, Z p q r r) * g p q := by
  refine scg fun p _ => scg fun q _ => ?_; rw [sum_mul]; /-> p : ℕ;  x✝¹ : p < n;  q : ℕ;  x✝ : q < n  ⊢ ∑ r ∈ range n, ∑ s ∈ range n, (fun p q r s => Z p q r s * (dl r s * g p q)) p q r s = ∑ i ∈ range n, Z p q i i * g p q -/ exact scg fun r h => by simp [dl, h]
def Gram (Z : F4) : Prop := ∃ (T : Finset (Σ _ : ℕ, ℕ)) (l : (Σ _ : ℕ, ℕ) → ℕ → ℕ → ℝ), ∀ p q r s, Z p q r s = ∑ t ∈ T, l t p q * l t r s
def L2 {V} [AddCommGroup V] [Module ℝ V] (n : ℕ) (a : ℕ → ℕ → ℝ) (v : ℕ → ℕ → V) : V := ∑ p ∈ range n, ∑ q ∈ range n, a p q • v p q
lemma bil2 {V : Type} [AddCommGroup V] [Module ℝ V] (B : V →ₗ[ℝ] V →ₗ[ℝ] ℝ) (n a b u v) : B (L2 n a u) (L2 n b v) = S4 n fun p q r s => a p q * b r s * B (u p q) (v r s) := by
  rw [S4t]; unfold L2; lin; simp only [mul_sum, S4]; /-> ⊢ ∑ x ∈ range n, ∑ x_1 ∈ range n, ∑ x_2 ∈ range n, ∑ i ∈ range n, b x x_1 * (a x_2 i * (B (u x_2 i)) (v x x_1)) = ∑ x ∈ range n, ∑ x_1 ∈ range n, ∑ x_2 ∈ range n, ∑ x_3 ∈ range n, a x_2 x_3 * b x x_1 * (B (u x_2 x_3)) (v x x_1) -/ sring
lemma Gram.aff {Z} (h : Gram Z) (n) {k} (v : ℕ → ℕ → NF (Cf k)) (w) : 0 ≤ S4 n (fun p q r s => Z p q r s * fp (v p q) (v r s)) + 2 * S2 n (fun p q => Z 0 n p q * fp w (v p q)) + Z 0 n 0 n * fp w w := by
  obtain ⟨T, l, h⟩ := h
  --> T : Finset ((_ : ℕ) × ℕ);  l : (_ : ℕ) × ℕ → ℕ → ℕ → ℝ
  --> h : ∀ (p q r s : ℕ), Z p q r s = ∑ t ∈ T, l t p q * l t r s
  simp only [h, sum_mul, S4sum, S2, sum_comm (t := T)]
  --> ⊢ 0 ≤ (∑ i ∈ T, S4 n fun p q r s => l i p q * l i r s * (fp (v p q)) (v r s)) + 2 * ∑ y ∈ T, ∑ x ∈ range n, ∑ x_1 ∈ range n, l y 0 n * l y x x_1 * (fp w) (v x x_1) + ∑ i ∈ T, l i 0 n * l i 0 n * (fp w) w
  rw [mul_sum, ← sum_add_distrib, ← sum_add_distrib]
  --> ⊢ 0 ≤ ∑ x ∈ T, ((S4 n fun p q r s => l x p q * l x r s * (fp (v p q)) (v r s)) + 2 * ∑ x_1 ∈ range n, ∑ x_2 ∈ range n, l x 0 n * l x x_1 x_2 * (fp w) (v x_1 x_2) + l x 0 n * l x 0 n * (fp w) w)
  refine sum_nonneg fun t _ => ?_
  --> t : (_ : ℕ) × ℕ;  x✝ : t ∈ T
  --> ⊢ 0 ≤ (S4 n fun p q r s => l t p q * l t r s * (fp (v p q)) (v r s)) + 2 * ∑ x ∈ range n, ∑ x_1 ∈ range n, l t 0 n * l t x x_1 * (fp w) (v x x_1) + l t 0 n * l t 0 n * (fp w) w
  have := fp_pos (L2 n (l t) v + l t 0 n • w)
  --> this : 0 ≤ (fp (L2 n (l t) v + l t 0 n • w)) (L2 n (l t) v + l t 0 n • w)
  lin at this; rw [bil2, fp_comm (L2 ..)] at this; unfold L2 at this; lin at this
  --> this : 0 ≤ (S4 n fun p q r s => l t p q * l t r s * (fp (v p q)) (v r s)) + l t 0 n * ∑ x ∈ range n, ∑ x_1 ∈ range n, l t x x_1 * (fp w) (v x x_1) + l t 0 n * (∑ x ∈ range n, ∑ x_1 ∈ range n, l t x x_1 * (fp w) (v x x_1) + l t 0 n * (fp w) w)
  simp only [mul_assoc (l t 0 n), ← mul_sum]; /-> ⊢ 0 ≤ … + 2 * (l t 0 n * ∑ i ∈ range n, ∑ i_1 ∈ range n, l t i i_1 * (fp w) (v i i_1)) + l t 0 n * (l t 0 n * (fp w) w) -/ linarith
lemma Gram.pos {Z} (h : Gram Z) (n) {k} (v : ℕ → ℕ → NF (Cf k)) : 0 ≤ S4 n (fun p q r s => Z p q r s * fp (v p q) (v r s)) := by
  simpa [S2] using h.aff n v 0
def ON (n : ℕ) (φ : ℕ → N3) : Prop := ∀ p < n, ∀ q < n, ip (φ p) (φ q) = dl p q
lemma bessel {n φ} (h : ON n φ) {k} (F : NF (Cf (k+1))) : ∑ p ∈ range n, ∑ σ, fp (an (φ p) σ F) (an (φ p) σ F) ≤ (k+1) * fp F F := by
  let t (p σ) : NF (Cf (k+1)) := (cr_nc (so_nc (φ p) σ) (an (φ p) σ F).nc 0).N
  have a (p σ) (G) : ip (t p σ) G = ip (an (φ p) σ F) (an (φ p) σ G) := by
    rw [ip_def, (red_int ((t p σ).nc.mb G.nc.b).i).2, Fintype.sum_eq_single σ (fun b e => by simp [t, red, so, e]), ip_def]
    --> ⊢ ∫ (z : Cf k), red σ (fun x => (t p σ).f x * G.f x) z = ∫ (x : Cf k), ((an (φ p) σ) F).f x * ((an (φ p) σ) G).f x
    refine icg fun z => ?_
    --> z : Cf k  ⊢ red σ (fun x => (t p σ).f x * G.f x) z = ((an (φ p) σ) F).f z * ((an (φ p) σ) G).f z
    rw [an_f _ _ G, ← integral_const_mul]; refine icg fun x => ?_
    --> x : Space
    --> ⊢ (fun x => (t p σ).f x * G.f x) (cs (x, σ) z) = ((an (φ p) σ) F).f z * (NF.f (φ p) x * G.f (cs (x, σ) z))
    simp only [t, Nc.N_f, rem0]; simp [so]; /-> ⊢ NF.f (φ p) x * ((an (φ p) σ) F).f z * G.f (cs (x, σ) z) = … -/ ring
  have b (p σ q τ) : an (φ p) σ (t q τ) = if σ = τ then ip (φ p) (φ q) • an (φ q) τ F else 0 := by
    ext z; rw [an_f]; simp only [t, Nc.N_f, rem0]
    --> z : Cf k
    --> ⊢ ∫ (x : Space), NF.f (φ p) x * (so (NF.f (φ q)) τ (cs (x, σ) z 0) * ((an (φ q) τ) F).f z) = (if σ = τ then (ip (φ p)) (φ q) • (an (φ q) τ) F else 0).f z
    split_ifs with e <;> simp [so, e, ip_def, ← mul_assoc, integral_mul_const]
  let G := ∑ p ∈ range n, ∑ σ, t p σ
  have c (H) : ip G H = ∑ p ∈ range n, ∑ σ, ip (an (φ p) σ F) (an (φ p) σ H) := by unfold G; lin; /-> ⊢ ∑ x ∈ range n, ∑ d, (ip (t x d)) H = ∑ p ∈ range n, ∑ σ, (ip ((an (φ p) σ) F)) ((an (φ p) σ) H) -/ simp only [a]
  have d : ip G G = ip G F := by
    rw [c, c]; refine scg fun p hp => sum_congr rfl fun σ _ => ?_
    --> p : ℕ;  hp : p < n;  σ : Bool;  x✝ : σ ∈ univ
    --> ⊢ (ip ((an (φ p) σ) F)) ((an (φ p) σ) G) = (ip ((an (φ p) σ) F)) ((an (φ p) σ) F)
    congr 1; unfold G; lin; simp only [b, sum_ite_eq, mem_univ, if_true]
    --> ⊢ ∑ x ∈ range n, (ip (φ p)) (φ x) • (an (φ x) σ) F = (an (φ p) σ) F
    rw [scg fun q hq => by rw [h p hp q hq]]; /-> ⊢ ∑ i ∈ range n, dl p i • (an (φ i) σ) F = (an (φ p) σ) F -/ simp [dl, hp]
  have e := ip_pos (F - G); lin at e; rw [d, ip_comm F G] at e
  --> e : 0 ≤ (ip F) F - (ip G) F - ((ip G) F - (ip G) F)
  simp only [fp_def, ← mul_sum, ← c, Nat.factorial_succ]; push_cast; field_simp; /-> ⊢ (ip G) F ≤ (ip F) F -/ linarith
section
variable (φ : ℕ → N3) (Ψ : NF (Cf 10))
def a1 (p : ℕ) (σ : Bool) : NF (Cf 9) := an (φ p) σ Ψ
def a2 (p : ℕ) (σ : Bool) (q : ℕ) (τ : Bool) : NF (Cf 8) := an (φ q) τ (a1 φ Ψ p σ)
def ga (p q : ℕ) : ℝ := ∑ σ, fp (a1 φ Ψ p σ) (a1 φ Ψ q σ)
def Ga : F4 := fun p q r s => ∑ σ, ∑ τ, fp (a2 φ Ψ p σ q τ) (a2 φ Ψ r σ s τ)
def eo (σ τ : Bool) (p q : ℕ) : NF (Cf 10) := cr (φ p) σ (a1 φ Ψ q τ)
def es (p q) := eo φ Ψ true true p q + eo φ Ψ false false p q
def Y1 (n) (Y : ℕ → ℕ → ℝ) := ∑ p ∈ range n, ∑ q ∈ range n, Y p q * ga φ Ψ p q
def X2 (n) (X : F4) := S4 n fun p q r s => X p q r s * Ga φ Ψ p q r s
lemma ga_c (p q) : ga φ Ψ p q = ga φ Ψ q p := sum_congr rfl fun _ _ => fp_comm _ _
lemma Ga_t (p q r s) : Ga φ Ψ p q r s = Ga φ Ψ r s p q := sum_congr rfl fun _ _ => sum_congr rfl fun _ _ => fp_comm _ _
variable {φ Ψ} {n : ℕ} (A : Alt Ψ.f) (O : ON n φ)
include A
lemma a2s (p σ q τ) : a2 φ Ψ p σ q τ = - a2 φ Ψ q τ p σ := anan _ _ _ _ A
lemma Ga_s (p q r s) : Ga φ Ψ p q r s = Ga φ Ψ q p s r := by
  unfold Ga; rw [sum_comm]; simp only [a2s A p _ q, a2s A r _ s]; /-> ⊢ ∑ x, ∑ x_1, (fp (-a2 φ Ψ q x p x_1)) (-a2 φ Ψ s x r x_1) = ∑ σ, ∑ τ, (fp (a2 φ Ψ q σ p τ)) (a2 φ Ψ s σ r τ) -/ simp
lemma eoeo (σ τ σ' τ' p q r s) : fp (eo φ Ψ σ τ p q) (eo φ Ψ σ' τ' r s) = (if σ = σ' then ip (φ p) (φ r) else 0) * fp (a1 φ Ψ q τ) (a1 φ Ψ s τ') - fp (a2 φ Ψ q τ r σ') (a2 φ Ψ s τ' p σ) :=
  crcr _ _ _ _ (A.an _ _) (A.an _ _)
lemma es1 (p q) : fp Ψ (es φ Ψ p q) = ga φ Ψ p q := by
  rw [fp_comm, ga_c]; unfold es eo; lin; rw [adj _ _ _ A, adj _ _ _ A]; /-> ⊢ (fp (a1 φ Ψ q true)) ((an (φ p) true) Ψ) + (fp (a1 φ Ψ q false)) ((an (φ p) false) Ψ) = ga φ Ψ q p -/ simp [ga, a1]
omit A in
lemma dY (Z : F4) : S4 n (fun p q r s => Z p q r s * (dl p r * ga φ Ψ q s)) = Y1 φ Ψ n fun p q => ∑ r ∈ range n, Z r p r q := by
  rw [S4a, S4c, S4b]; /-> ⊢ (S4 n fun p q r s => Z r p s q * (dl r s * ga φ Ψ p q)) = Y1 φ Ψ n fun p q => ∑ r ∈ range n, Z r p r q -/ exact S4d ..
include O
lemma eses (Z : F4) : S4 n (fun p q r s => Z p q r s * fp (es φ Ψ p q) (es φ Ψ r s)) = Y1 φ Ψ n (fun p q => ∑ r ∈ range n, Z r p r q) + X2 φ Ψ n fun p q r s => Z r p q s := by
  rw [← dY, X2, add_comm]; conv_rhs => rw [S4b, S4a, ← S4add]
  --> ⊢ … = S4 n fun p q r s => Z p q r s * Ga φ Ψ q r p s + Z p q r s * (dl p r * ga φ Ψ q s)
  refine S4e fun p a q b r c s d => ?_
  --> p : ℕ;  a : p < n;  q : ℕ;  b : q < n;  r : ℕ;  c : r < n;  s : ℕ;  d : s < n
  --> ⊢ Z p q r s * (fp (es φ Ψ p q)) (es φ Ψ r s) = Z p q r s * Ga φ Ψ q r p s + Z p q r s * (dl p r * ga φ Ψ q s)
  unfold es; lin; simp [eoeo A, O p a r c, ga, Ga, a2s A s _ p]; ring
lemma cS {Z} (h : Gram Z) : 0 ≤ Y1 φ Ψ n (fun p q => ∑ r ∈ range n, Z r p r q) + X2 φ Ψ n (fun p q r s => Z r p q s) + 2 * Y1 φ Ψ n (fun p q => Z 0 n p q) + Z 0 n 0 n * fp Ψ Ψ := by
  have := h.aff n (es φ Ψ) Ψ
  --> this : 0 ≤ ((S4 n fun p q r s => Z p q r s * (fp (es φ Ψ p q)) (es φ Ψ r s)) + 2 * S2 n fun p q => Z 0 n p q * (fp Ψ) (es φ Ψ p q)) + Z 0 n 0 n * (fp Ψ) Ψ
  rw [eses A O] at this; simp only [es1 A] at this; /-> this : 0 ≤ (((Y1 φ Ψ n fun p q => ∑ r ∈ range n, Z r p r q) + X2 φ Ψ n fun p q r s => Z r p q s) + 2 * S2 n fun p q => Z 0 n p q * ga φ Ψ p q) + Z 0 n 0 n * (fp Ψ) Ψ -/ exact this
lemma cT {Z} (h : Gram Z) : 0 ≤ 3 * Y1 φ Ψ n (fun p q => ∑ r ∈ range n, Z r p r q) - X2 φ Ψ n (fun p q r s => Z r p q s) - 2 * X2 φ Ψ n (fun p q r s => Z s p q r) := by
  have a := h.pos n (eo φ Ψ true false); have b := h.pos n (eo φ Ψ false true)
  --> a : 0 ≤ S4 n fun p q r s => Z p q r s * (fp (eo φ Ψ true false p q)) (eo φ Ψ true false r s)
  --> b : 0 ≤ S4 n fun p q r s => Z p q r s * (fp (eo φ Ψ false true p q)) (eo φ Ψ false true r s)
  have c := h.pos n fun p q => eo φ Ψ true true p q - eo φ Ψ false false p q
  --> c : 0 ≤ S4 n fun p q r s => Z p q r s * (fp (eo φ Ψ true true p q - eo φ Ψ false false p q)) (eo φ Ψ true true r s - eo φ Ψ false false r s)
  have e : X2 φ Ψ n (fun p q r s => Z r p q s) = S4 n fun p q r s => Z p q r s * Ga φ Ψ q r p s := by rw [X2, S4b, S4a]
  have f : X2 φ Ψ n (fun p q r s => Z s p q r) = S4 n fun p q r s => Z p q r s * Ga φ Ψ q r s p := by rw [X2, S4c, S4b, S4a]
  refine (add_nonneg (mul_nonneg zero_le_two (add_nonneg a b)) c).trans_eq ?_
  --> ⊢ (2 * ((S4 n fun p q r s => Z p q r s * (fp (eo φ Ψ true false p q)) (eo φ Ψ true false r s)) + S4 n fun p q r s => Z p q r s * (fp (eo φ Ψ false true p q)) (eo φ Ψ false true r s)) + S4 n fun p q r s => Z p q r s * (fp (eo φ Ψ true true p q - eo φ Ψ false false p q)) (eo φ Ψ true true r s - eo φ Ψ false false r s)) = …
  rw [e, f, ← dY]; simp only [← S4add, ← S4mul, ← S4sub]
  --> ⊢ (S4 n fun p q r s => 2 * (… + …) + …) = S4 n fun p q r s => 3 * (Z p q r s * (dl p r * ga φ Ψ q s)) - Z p q r s * Ga φ Ψ q r p s - 2 * (Z p q r s * Ga φ Ψ q r s p)
  refine S4e fun p a q b r c s d => ?_
  --> p : ℕ;  a : p < n;  q : ℕ;  b : q < n;  r : ℕ;  c : r < n;  s : ℕ;  d : s < n
  --> ⊢ 2 * (Z p q r s * (fp (eo φ Ψ true false p q)) (eo φ Ψ true false r s) + Z p q r s * (fp (eo φ Ψ false true p q)) (eo φ Ψ false true r s)) + Z p q r s * (fp (eo φ Ψ true true p q - eo φ Ψ false false p q)) (eo φ Ψ true true r s - eo φ Ψ false false r s) = 3 * (Z p q r s * (dl p r * ga φ Ψ q s)) - Z p q r s * Ga φ Ψ q r p s - 2 * (Z p q r s * Ga φ Ψ q r s p)
  lin; simp [eoeo A, O p a r c, ga, Ga, a2s A s _ p]; ring
lemma cQ {Z} (h : Gram Z) : 0 ≤ S2 n (fun p q => 4 * Z p q p q - 2 * Z p q q p) * fp Ψ Ψ + Y1 φ Ψ n (fun p q => ∑ r ∈ range n, (Z r p q r + Z p r r q - 2 * Z r p r q - 2 * Z p r q r)) + X2 φ Ψ n Z := by
  have a := sum_nonneg (s := univ) fun σ _ => sum_nonneg (s := univ) fun τ _ => h.pos n fun p q => cr (φ p) σ (cr (φ q) τ Ψ)
  --> a : 0 ≤ ∑ i, ∑ i_1, S4 n fun p q r s => Z p q r s * (fp (cr (φ p) i (cr (φ q) i_1 Ψ))) (cr (φ r) i (cr (φ s) i_1 Ψ))
  refine a.trans_eq ?_
  --> ⊢ (∑ i, ∑ i_1, S4 n fun p q r s => Z p q r s * (fp (cr (φ p) i (cr (φ q) i_1 Ψ))) (cr (φ r) i (cr (φ s) i_1 Ψ))) = …
  have e : S2 n (fun p q => 4 * Z p q p q - 2 * Z p q q p) * fp Ψ Ψ = S4 n fun p q r s => Z p q r s * (4 * dl p r * dl q s - 2 * dl q r * dl p s) * fp Ψ Ψ := by
    simp only [S2, S4, ← sum_mul]; congr 1; refine scg fun p a => scg fun q b => ?_
    --> p : ℕ;  a : p < n;  q : ℕ;  b : q < n
    --> ⊢ 4 * Z p q p q - 2 * Z p q q p = ∑ i ∈ range n, ∑ i_1 ∈ range n, Z p q i i_1 * (4 * dl p i * dl q i_1 - 2 * dl q i * dl p i_1)
    simp [dl, mul_sub, a, b]; /-> ⊢ 4 * Z p q p q - 2 * Z p q q p = Z p q p q * 4 - Z p q q p * 2 -/ ring
  rw [e, ← dY fun p q r s => Z p q s r + Z q p r s - 2 * Z p q r s - 2 * Z q p s r]
  --> ⊢ … = ((S4 n fun p q r s => Z p q r s * (4 * dl p r * dl q s - 2 * dl q r * dl p s) * (fp Ψ) Ψ) + S4 n fun p q r s => (Z p q s r + Z q p r s - 2 * Z p q r s - 2 * Z q p s r) * (dl p r * ga φ Ψ q s)) + X2 φ Ψ n Z
  simp only [sub_mul (_ + _), sub_mul (_ - _) , add_mul, S4add, S4sub]
  --> ⊢ … = … + ((((S4 n fun p q r s => Z p q s r * (dl p r * ga φ Ψ q s)) + S4 n fun p q r s => Z q p r s * (dl p r * ga φ Ψ q s)) - S4 n fun p q r s => 2 * Z p q r s * (dl p r * ga φ Ψ q s)) - S4 n fun p q r s => 2 * Z q p s r * (dl p r * ga φ Ψ q s)) + X2 φ Ψ n Z
  rw [S4c n fun p q r s => Z p q s r * _, S4a n fun p q r s => Z q p r s * _, S4a n fun p q r s => 2 * Z q p s r * _, S4c n fun p q r s => 2 * Z p q s r * _]
  --> ⊢ … = … + ((((S4 n fun p q r s => Z p q r s * (dl p s * ga φ Ψ q r)) + S4 n fun p q r s => Z p q r s * (dl q r * ga φ Ψ p s)) - …) - S4 n fun p q r s => 2 * Z p q r s * (dl q s * ga φ Ψ p r)) + X2 φ Ψ n Z
  simp only [X2, ← S4sum, ← S4add, ← S4sub]
  --> ⊢ (S4 n fun p q r s => ∑ i, ∑ i_1, …) = S4 n fun p q r s => … + (Z p q r s * (dl p s * ga φ Ψ q r) + Z p q r s * (dl q r * ga φ Ψ p s) - … - …) + Z p q r s * Ga φ Ψ p q r s
  refine S4e fun p a q b r c s d => ?_
  --> p : ℕ;  a : p < n;  q : ℕ;  b : q < n;  r : ℕ;  c : r < n;  s : ℕ;  d : s < n
  --> ⊢ ∑ i, ∑ i_1, Z p q r s * (fp (cr (φ p) i (cr (φ q) i_1 Ψ))) (cr (φ r) i (cr (φ s) i_1 Ψ)) = Z p q r s * (4 * dl p r * dl q s - 2 * dl q r * dl p s) * (fp Ψ) Ψ + (Z p q r s * (dl p s * ga φ Ψ q r) + Z p q r s * (dl q r * ga φ Ψ p s) - 2 * Z p q r s * (dl p r * ga φ Ψ q s) - 2 * Z p q r s * (dl q s * ga φ Ψ p r)) + Z p q r s * Ga φ Ψ p q r s
  have k (f σ) (F : NF (Cf 9)) : fp Ψ (cr f σ F) = fp (an f σ Ψ) F := by rw [fp_comm, adj _ _ _ A, fp_comm]
  rw [Ga_t, ga_c φ Ψ q s, ga_c φ Ψ q r, ga_c φ Ψ p s, ga_c φ Ψ p r]
  --> ⊢ … = … + (Z p q r s * (dl p s * ga φ Ψ r q) + Z p q r s * (dl q r * ga φ Ψ s p) - 2 * Z p q r s * (dl p r * ga φ Ψ s q) - 2 * Z p q r s * (dl q s * ga φ Ψ r p)) + Z p q r s * Ga φ Ψ r s p q
  simp only [crcr _ _ _ _ (A.cr _ _) (A.cr _ _), crcr _ _ _ _ A A, car]; lin
  simp only [crcr _ _ _ _ (A.an _ _) (A.an _ _), k, adj _ _ _ A]
  simp [O p a r c, O q b s d, O r c q b, O p a s d, dl_comm r q, ga, Ga, a2, a1]; ring
omit A in
lemma cN : Y1 φ Ψ n dl ≤ 10 * fp Ψ Ψ := by
  rw [Y1, scg fun p h => dl_sum h _]
  --> ⊢ ∑ i ∈ range n, ga φ Ψ i i ≤ 10 * (fp Ψ) Ψ
  exact (bessel O Ψ).trans_eq (by norm_num)
omit A in
lemma cC {Z} (h : Gram Z) (m : ℕ) : 0 ≤ 9 * Y1 φ Ψ n (fun p q => Z p 0 q 0) - X2 φ Ψ n (fun p q r s => Z p 0 r 0 * if q = s ∧ q < m then 1 else 0) := by
  obtain ⟨T, l, h⟩ := h
  --> T : Finset ((_ : ℕ) × ℕ);  l : (_ : ℕ) × ℕ → ℕ → ℕ → ℝ
  --> h : ∀ (p q r s : ℕ), Z p q r s = ∑ t ∈ T, l t p q * l t r s
  simp only [Y1, X2, h, sum_mul, S4sum, sum_comm (t := T)]
  --> ⊢ 0 ≤ 9 * ∑ y ∈ T, ∑ x ∈ range n, ∑ x_1 ∈ range n, l y x 0 * l y x_1 0 * ga φ Ψ x x_1 - ∑ i ∈ T, S4 n fun p q r s => (l i p 0 * l i r 0 * if q = s ∧ q < m then 1 else 0) * Ga φ Ψ p q r s
  rw [sub_nonneg, Finset.mul_sum]; refine sum_le_sum fun t _ => ?_
  --> t : (_ : ℕ) × ℕ;  x✝ : t ∈ T
  --> ⊢ (S4 n fun p q r s => (l t p 0 * l t r 0 * if q = s ∧ q < m then 1 else 0) * Ga φ Ψ p q r s) ≤ 9 * ∑ x ∈ range n, ∑ x_1 ∈ range n, l t x 0 * l t x_1 0 * ga φ Ψ x x_1
  let F (σ) := ∑ p ∈ range n, l t p 0 • a1 φ Ψ p σ
  trans ∑ σ, ∑ q ∈ range n, ∑ τ, (if q < m then 1 else 0) * fp (an (φ q) τ (F σ)) (an (φ q) τ (F σ))
  --> ⊢ … ≤ ∑ σ, ∑ q ∈ range n, ∑ τ, (if q < m then 1 else 0) * (fp ((an (φ q) τ) (F σ))) ((an (φ q) τ) (F σ))
  · apply le_of_eq; rw [S4a, sum_comm]; refine scg fun q b => ?_
    --> q : ℕ;  b : q < n
    --> ⊢ ∑ q_1 ∈ range n, ∑ r ∈ range n, ∑ s ∈ range n, (fun p q r s => (l t q 0 * l t r 0 * if p = s ∧ p < m then 1 else 0) * Ga φ Ψ q p r s) q q_1 r s = ∑ x, ∑ τ, (if q < m then 1 else 0) * (fp ((an (φ q) τ) (F x))) ((an (φ q) τ) (F x))
    simp only [F, map_sum (an _ _), map_smul (an _ _), bil, Fintype.sum_bool, mul_sum, ← sum_add_distrib]
    refine scg fun p _ => scg fun r _ => ?_
    --> p : ℕ;  x✝¹ : p < n;  r : ℕ;  x✝ : r < n  ⊢ (long)
    by_cases e : q < m <;> simp [e, b, Ga, a2]; /-> e : q < m  ⊢ (long) -/ ring
  --> ⊢ ∑ σ, ∑ q ∈ range n, ∑ τ, (if q < m then 1 else 0) * (fp ((an (φ q) τ) (F σ))) ((an (φ q) τ) (F σ)) ≤ …
  trans ∑ σ, ((8:ℕ)+1) * fp (F σ) (F σ)
  --> ⊢ … ≤ ∑ σ, (↑8 + 1) * (fp (F σ)) (F σ)
  · refine sum_le_sum fun σ _ => le_trans ?_ (bessel O (F σ))
    --> σ : Bool;  x✝ : σ ∈ univ
    --> ⊢ … ≤ ∑ p ∈ range n, ∑ σ_1, (fp ((an (φ p) σ_1) (F σ))) ((an (φ p) σ_1) (F σ))
    gcongr; /-> q : ℕ;  a✝¹ : q ∈ range n;  τ : Bool;  a✝ : τ ∈ univ  ⊢ … ≤ (fp ((an (φ q) τ) (F σ))) ((an (φ q) τ) (F σ)) -/ split_ifs <;> simp [fp_pos]
  --> ⊢ ∑ σ, (↑8 + 1) * (fp (F σ)) (F σ) ≤ 9 * ∑ x ∈ range n, ∑ x_1 ∈ range n, l t x 0 * l t x_1 0 * ga φ Ψ x x_1
  · apply le_of_eq; simp only [F, bil, ga, Fintype.sum_bool, mul_sum, ← sum_add_distrib]; push_cast; /-> ⊢ ∑ x ∈ range n, ∑ x_1 ∈ range n, ((8 + 1) * (l t x 0 * (fp (a1 φ Ψ x true)) (a1 φ Ψ x_1 true) * l t x_1 0) + (8 + 1) * (l t x 0 * (fp (a1 φ Ψ x false)) (a1 φ Ψ x_1 false) * l t x_1 0)) = ∑ x ∈ range n, ∑ i ∈ range n, 9 * (l t x 0 * l t i 0 * ((fp (a1 φ Ψ x true)) (a1 φ Ψ i true) + (fp (a1 φ Ψ x false)) (a1 φ Ψ i false))) -/ sring
omit A in
lemma cD (w : ℕ → ℕ → ℝ) (h : ∀ p q, w p q ≤ 1) : X2 φ Ψ n (fun p q r s => if p = r ∧ q = s then w p q else 0) ≤ 90 * fp Ψ Ψ := by
  have a := bessel O Ψ
  --> a : ∑ p ∈ range n, ∑ σ, (fp ((an (φ p) σ) Ψ)) ((an (φ p) σ) Ψ) ≤ (↑9 + 1) * (fp Ψ) Ψ
  have b := sum_le_sum (N := ℝ) (s := range n) fun p _ => sum_le_sum (N := ℝ) (s := univ) fun σ _ => bessel O (a1 φ Ψ p σ)
  --> b : ∑ i ∈ range n, ∑ i_1, ∑ p ∈ range n, ∑ σ, (fp ((an (φ p) σ) (a1 φ Ψ i i_1))) ((an (φ p) σ) (a1 φ Ψ i i_1)) ≤ ∑ i ∈ range n, ∑ i_1, (↑8 + 1) * (fp (a1 φ Ψ i i_1)) (a1 φ Ψ i i_1)
  simp only [← mul_sum] at b
  --> b : … ≤ (↑8 + 1) * ∑ i ∈ range n, ∑ i_1, (fp (a1 φ Ψ i i_1)) (a1 φ Ψ i i_1)
  refine le_trans ?_ (b.trans (by unfold a1; push_cast at a ⊢; /-> a : ∑ x ∈ range n, ∑ x_1, (fp ((an (φ x) x_1) Ψ)) ((an (φ x) x_1) Ψ) ≤ (9 + 1) * (fp Ψ) Ψ  ⊢ (8 + 1) * ∑ x ∈ range n, ∑ x_1, (fp ((an (φ x) x_1) Ψ)) ((an (φ x) x_1) Ψ) ≤ 90 * (fp Ψ) Ψ -/ linarith))
  --> ⊢ … ≤ ∑ i ∈ range n, ∑ i_1, ∑ p ∈ range n, ∑ σ, (fp ((an (φ p) σ) (a1 φ Ψ i i_1))) ((an (φ p) σ) (a1 φ Ψ i i_1))
  unfold X2 S4
  --> ⊢ ∑ p ∈ range n, ∑ q ∈ range n, ∑ r ∈ range n, ∑ s ∈ range n, (fun p q r s => (fun p q r s => if p = r ∧ q = s then w p q else 0) p q r s * Ga φ Ψ p q r s) p q r s ≤ …
  refine sum_le_sum fun p hp => ?_
  --> p : ℕ;  hp : p ∈ range n
  --> ⊢ … ≤ ∑ i, ∑ p_1 ∈ range n, ∑ σ, (fp ((an (φ p_1) σ) (a1 φ Ψ p i))) ((an (φ p_1) σ) (a1 φ Ψ p i))
  rw [sum_comm (s := univ)]; refine sum_le_sum fun q hq => ?_
  --> q : ℕ;  hq : q ∈ range n
  --> ⊢ … ≤ ∑ x, ∑ σ, (fp ((an (φ q) σ) (a1 φ Ψ p x))) ((an (φ q) σ) (a1 φ Ψ p x))
  refine le_trans (le_of_eq ?_) (mul_le_of_le_one_left (sum_nonneg fun _ _ => sum_nonneg fun _ _ => fp_pos _) (h p q))
  --> ⊢ ∑ r ∈ range n, ∑ s ∈ range n, (fun p q r s => (fun p q r s => if p = r ∧ q = s then w p q else 0) p q r s * Ga φ Ψ p q r s) p q r s = w p q * ∑ x, ∑ σ, (fp ((an (φ q) σ) (a1 φ Ψ p x))) ((an (φ q) σ) (a1 φ Ψ p x))
  simp only [ite_and, ite_mul, zero_mul, sum_ite_irrel, sum_const_zero, sum_ite_eq, hp, hq, if_true]; /-> ⊢ w p q * Ga φ Ψ p q p q = w p q * ∑ x, ∑ σ, (fp ((an (φ q) σ) (a1 φ Ψ p x))) ((an (φ q) σ) (a1 φ Ψ p x)) -/ rfl
end
lemma Bd.rho {g : Space → ℝ} (h : Bd g) (k) : Bd fun x : Cf k => ∑ i, g (x i).1 := .sum fun _ => h.comp _
lemma rhoK {φ : ℕ → N3} {Ψ : NF (Cf 10)} (A : Alt Ψ.f) {g : Space → ℝ} (h : Bd g) (n) (k : ℕ → ℕ → ℝ) (hk : ∀ p q, k p q = - k q p) :
    fp ((h.rho 10).M Ψ) (L2 n k (es φ Ψ)) = S2 n (fun p q => k p q * ∑ σ, fp (an (h.M (φ p)) σ Ψ) (a1 φ Ψ q σ)) ∧ fp Ψ (L2 n k (es φ Ψ)) = 0 := by
  have z (f : ℕ → ℕ → ℝ) (e : ∀ p q, f p q = f q p) : S2 n (fun p q => k p q * f p q) = 0 := by
    have : S2 n (fun p q => k p q * f p q) = - S2 n (fun p q => k p q * f p q) := by
      simp only [S2, ← sum_neg_distrib]; rw [sum_comm]; /-> ⊢ ∑ y ∈ range n, ∑ x ∈ range n, k x y * f x y = ∑ x ∈ range n, ∑ x_1 ∈ range n, -(k x x_1 * f x x_1) -/ exact scg fun p _ => scg fun q _ => by rw [hk, e]; /-> p : ℕ;  x✝¹ : p < n;  q : ℕ;  x✝ : q < n  ⊢ -k p q * f p q = -(k p q * f p q) -/ ring
    linarith
  have a : Alt ((h.rho 10).M Ψ).f := fun σ x => by
    --> σ : Equiv.Perm (Fin 10);  x : Fin 10 → SX  ⊢ (⋯.M Ψ).f (x ∘ ⇑σ) = sgn σ * (⋯.M Ψ).f x
    pt; rw [A, show ∑ i, g ((x ∘ σ) i).1 = ∑ i, g (x i).1 from Equiv.sum_comp σ fun i => g (x i).1]; /-> ⊢ (∑ i, g (x i).1) * (sgn σ * Ψ.f x) = sgn σ * ((∑ i, g (x i).1) * Ψ.f x) -/ ring
  have b (f σ) : an f σ ((h.rho 10).M Ψ) = an (h.M f) σ Ψ + (h.rho 9).M (an f σ Ψ) := by
    ext y; pt; simp only [an_f]; rw [← integral_const_mul, ← integral_add (an_i ..) ((an_i ..).const_mul _)]
    --> y : Cf 9
    --> ⊢ ∫ (x : Space), NF.f f x * (⋯.M Ψ).f (cs (x, σ) y) = ∫ (a : Space), (h.M f).f a * Ψ.f (cs (a, σ) y) + (∑ i, g (y i).1) * (NF.f f a * Ψ.f (cs (a, σ) y))
    refine icg fun x => ?_; pt; rw [Fin.sum_univ_succ]; simp only [cs0, csS]; /-> x : Space  ⊢ NF.f f x * ((g x + ∑ i, g (y i).1) * Ψ.f (cs (x, σ) y)) = g x * NF.f f x * Ψ.f (cs (x, σ) y) + (∑ i, g (y i).1) * (NF.f f x * Ψ.f (cs (x, σ) y)) -/ ring
  unfold L2; lin; constructor
  --> ⊢ ∑ x ∈ range n, ∑ x_1 ∈ range n, k x x_1 * (fp (⋯.M Ψ)) (es φ Ψ x x_1) = …
  · rw [← sub_eq_zero, ← z (fun p q => ∑ σ, fp ((h.rho 9).M (a1 φ Ψ p σ)) (a1 φ Ψ q σ)) fun p q => sum_congr rfl fun _ _ => by rw [fp_def, fp_def, ip_M]]
    --> ⊢ (… - …) = S2 n fun p q => k p q * ∑ σ, (fp (⋯.M (a1 φ Ψ p σ))) (a1 φ Ψ q σ)
    simp only [S2, ← sum_sub_distrib]; refine scg fun p _ => scg fun q _ => ?_
    --> p : ℕ;  x✝¹ : p < n;  q : ℕ;  x✝ : q < n  ⊢ k p q * (fp (⋯.M Ψ)) (es φ Ψ p q) - … = …
    rw [fp_comm]; unfold es eo; lin; simp only [adj _ _ _ a, b, fp_comm (a1 φ Ψ q _)]; simp [a1]; ring
  --> ⊢ ∑ x ∈ range n, ∑ x_1 ∈ range n, k x x_1 * (fp Ψ) (es φ Ψ x x_1) = 0
  · simp only [es1 A]; /-> ⊢ ∑ x ∈ range n, ∑ x_1 ∈ range n, k x x_1 * ga φ Ψ x x_1 = 0 -/ exact z _ (ga_c φ Ψ)
lemma liftY {k} {F : Cf (k+1) → ℝ} (h : Integrable F) (G : Bool → NF (Cf k)) (e : ∀ σ z, (G σ).f z ≤ red σ F z) : ∑ σ, II (G σ) ≤ ∫ x, F x := by
  rw [(red_int h).2]; /-> ⊢ ∑ σ, II (G σ) ≤ ∑ σ, ∫ (z : Cf k), red σ F z -/ exact sum_le_sum fun σ _ => integral_mono (G σ).nc.i ((red_int h).1 σ) (e σ)
lemma liftX {k} {F : Cf (k+2) → ℝ} (h : Integrable F) (G : Bool → Bool → NF (Cf k)) (e : ∀ σ τ z, (G σ τ).f z ≤ red τ (red σ F) z) : ∑ σ, ∑ τ, II (G σ τ) ≤ ∫ x, F x := by
  rw [(red_int h).2]; /-> ⊢ ∑ σ, ∑ τ, II (G σ τ) ≤ ∑ σ, ∫ (z : Cf (k + 1)), red σ F z -/ exact sum_le_sum fun σ _ => liftY ((red_int h).1 σ) _ (e σ)
end
end
section
open MeasureTheory Finset Filter Topology
set_option maxHeartbeats 1000000
noncomputable section
abbrev CS := Fin 10 → Space
def ek (k : Fin 3) : Space := EuclideanSpace.single k 1
def pd (k : Fin 3) (u : Space → ℝ) (x : Space) : ℝ := fderiv ℝ u x (ek k)
def d2 (x y : Space) : ℝ := ∑ k, (x k - y k)^2
lemma d2_eq (x y) : d2 x y = ‖x-y‖^2 := by simp [d2, EuclideanSpace.norm_sq_eq]
lemma d2_pos (x y) : 0 ≤ d2 x y := by unfold d2; positivity
lemma d2_comm (x y) : d2 x y = d2 y x := by rw [d2_eq, d2_eq, norm_sub_rev]
@[fun_prop] lemma c_d2 {α} [TopologicalSpace α] {f g : α → Space} (a : Continuous f) (b : Continuous g) : Continuous fun x => d2 (f x) (g x) := by unfold d2; fun_prop
def om : Fin 3 → ℝ := ![0.17, 0.24, 0.36]
def tr (x : Space) : ℝ := ∑ k, (om k * x k)^2/2
def DD (i : Fin 10) (k : Fin 3) (ψ : CS → ℝ) (x : CS) : ℝ := pd k (fun y => ψ (Function.update x i y)) (x i)
lemma DD_eq {ψ : CS → ℝ} (h : ContDiff ℝ (⊤:ℕ∞) ψ) (i k x) : DD i k ψ x = fderiv ℝ ψ x (Pi.single i (ek k)) := by
  have := ((h.differentiable (by simp) _).hasFDerivAt.comp (x i) (hasFDerivAt_update (𝕜 := ℝ) x (i := i) (x i))).fderiv
  --> this : fderiv ℝ (ψ ∘ Function.update x i) (x i) = fderiv ℝ ψ (Function.update x i (x i)) ∘SL ContinuousLinearMap.pi (Pi.single i (ContinuousLinearMap.id ℝ Space))
  unfold DD pd; erw [this]; simp; congr 1; ext1 j; by_cases e : j = i
  --> j : Fin 10;  e : j = i
  --> ⊢ (Pi.single i (ContinuousLinearMap.id ℝ Space) j) (ek k) = Pi.single i (ek k) j
  · subst e; /-> this : fderiv ℝ (ψ ∘ Function.update x j) (x j) = fderiv ℝ ψ (Function.update x j (x j)) ∘SL ContinuousLinearMap.pi (Pi.single j (ContinuousLinearMap.id ℝ Space))  ⊢ (Pi.single j (ContinuousLinearMap.id ℝ Space) j) (ek k) = Pi.single j (ek k) j -/ simp
  --> j : Fin 10;  e : ¬j = i
  --> ⊢ (Pi.single i (ContinuousLinearMap.id ℝ Space) j) (ek k) = Pi.single i (ek k) j
  · simp [e]
lemma pd_cm (k) (c : ℝ) (u : Space → ℝ) (x) : pd k (fun y => c * u y) x = c * pd k u x := by
  unfold pd; erw [fderiv_const_smul_field (f := u) c]; /-> ⊢ ((c • fderiv ℝ u) x) (ek k) = c * (fderiv ℝ u x) (ek k) -/ rfl
structure Cc {E} [NormedAddCommGroup E] [NormedSpace ℝ E] (ψ : E → ℝ) : Prop where
  d : ContDiff ℝ (⊤:ℕ∞) ψ
  s : HasCompactSupport ψ
section
variable {E : Type} [NormedAddCommGroup E] [NormedSpace ℝ E] [MeasureSpace E] [BorelSpace E] [FiniteDimensional ℝ E] [(volume : Measure E).IsAddHaarMeasure] {ψ : E → ℝ}
lemma nc_cs (a : Continuous ψ) (b : HasCompactSupport ψ) : Nc ψ := ⟨⟨a.measurable, b.exists_bound_of_continuous a⟩, a.integrable_of_hasCompactSupport b⟩
lemma Cc.nc (h : Cc ψ) : Nc ψ := nc_cs h.d.continuous h.s
lemma Cc.mul (h : Cc ψ) {g : E → ℝ} (c : Continuous g) : Nc fun x => g x * ψ x := nc_cs (c.mul h.d.continuous) h.s.mul_left
lemma Cc.der (h : Cc ψ) (v : E) : Cc fun x => fderiv ℝ ψ x v := ⟨(h.d.fderiv_right (by simp)).clm_apply contDiff_const, h.s.fderiv_apply ℝ v⟩
lemma izero {f g : E → ℝ} (v : E) (a : Integrable f) (b : Integrable g) (h : ∀ x, HasDerivAt (fun t : ℝ => f (x + t • v)) (g x) 0) : ∫ x, g x = 0 := …  -- left out, as it's much like another proof
lemma ldv (h : ContDiff ℝ (⊤:ℕ∞) ψ) (x v : E) : HasDerivAt (fun t : ℝ => ψ (x + t • v)) (fderiv ℝ ψ x v) 0 :=
  (h.differentiable (by simp) x).hasFDerivAt.hasLineDerivAt v
end
lemma Cc.DD {ψ : CS → ℝ} (h : Cc ψ) (i k) : Cc (DD i k ψ) := by rw [funext (DD_eq h.d i k)]; /-> ⊢ Cc fun x => (fderiv ℝ ψ x) (Pi.single i (ek k)) -/ exact h.der _
lemma d2_ek (x c : Space) (t : ℝ) (k) : d2 (x + t • ek k) c = d2 x c + t * (2*(x k - c k) + t) := by
  fin_cases k <;> simp [d2, ek, Fin.sum_univ_three] <;> ring
lemma hd_d2 (a b : ℝ) : HasDerivAt (fun t : ℝ => a + t * (b + t)) b 0 := by
  simpa using ((hasDerivAt_id' (0:ℝ)).fun_mul ((hasDerivAt_id' (0:ℝ)).const_add b)).const_add a
def TT (i) (ψ : CS → ℝ) (x) := ∑ k, DD i k ψ x ^ 2
lemma hardy {ψ : CS → ℝ} (h : Cc ψ) (i) (c : CS → Space) (hc : Continuous c) (e : ∀ x v, c (x + Pi.single i v) = c x) {δ : ℝ} (hδ : 0 < δ) :
    Integrable (fun x => ψ x^2 / (d2 (x i) (c x) + δ)) ∧ ∫ x, ψ x^2 / (d2 (x i) (c x) + δ) ≤ 4 * ∫ x, TT i ψ x := by
  have p (x : CS) : 0 < d2 (x i) (c x) + δ := by linarith [d2_pos (x i) (c x)]
  let r (x : CS) := (d2 (x i) (c x) + δ)⁻¹
  have rc : Continuous r := Continuous.inv₀ (by fun_prop) fun x => (p x).ne'
  have c1 := h.d.continuous; have c2 := fun k => (h.DD i k).d.continuous
  --> c1 : Continuous ψ;  c2 : ∀ (k : Fin 3), Continuous (DD i k ψ)
  let g (k) (x : CS) := (2 * DD i k ψ x * (x i k - c x k) * r x + ψ x * (r x - 2 * (x i k - c x k)^2 * r x^2)) * ψ x
  have gi (k) : Integrable (g k) := (h.mul (by have := c2 k; fun_prop)).i
  have g0 (k) : ∫ x, g k x = 0 := by
    refine izero (f := fun x => (x i k - c x k) * r x * ψ x * ψ x) (Pi.single i (ek k)) (h.mul (by fun_prop)).i (gi k) fun x => ?_
    --> x : CS
    --> ⊢ HasDerivAt (fun t => (((x + t • Pi.single i (ek k)) i).ofLp k - (c (x + t • Pi.single i (ek k))).ofLp k) * r (x + t • Pi.single i (ek k)) * ψ (x + t • Pi.single i (ek k)) * ψ (x + t • Pi.single i (ek k))) (g k x) 0
    have a := ldv h.d x (Pi.single i (ek k))
    --> a : HasDerivAt (fun t => ψ (x + t • Pi.single i (ek k))) ((fderiv ℝ ψ x) (Pi.single i (ek k))) 0
    have b := ((((hasDerivAt_id' (0:ℝ)).const_add (x i k - c x k)).fun_mul (((hd_d2 (d2 (x i) (c x)) (2*(x i k - c x k))).add_const δ).fun_inv (by simpa using (p x).ne'))).fun_mul a).fun_mul a
    refine (b.congr_deriv ?_).congr_of_eventuallyEq (.of_forall fun t => ?_)
    · have := p x; simp [g, r, DD_eq h.d]; field_simp; /-> this : 0 < d2 (x i) (c x) + δ  ⊢ (long) -/ ring
    --> t : ℝ
    --> ⊢ … t = (fun i_1 => ((x i).ofLp k - (c x).ofLp k + i_1) * (d2 (x i) (c x) + i_1 * (2 * ((x i).ofLp k - (c x).ofLp k) + i_1) + δ)⁻¹ * ψ (x + i_1 • Pi.single i (ek k)) * ψ (x + i_1 • Pi.single i (ek k))) t
    · simp only [r, ← Pi.single_smul, e, Pi.add_apply, Pi.single_eq_same, d2_ek]; congr 3; simp [ek]; /-> ⊢ (x i).ofLp k + t - (c x).ofLp k = (x i).ofLp k - (c x).ofLp k + t -/ ring
  have I : Integrable (fun x => ψ x^2 / (d2 (x i) (c x) + δ)) := ieq (h.mul (rc.mul c1)).i fun x => by simp [r]; /-> x : CS  ⊢ ψ x ^ 2 / (d2 (x i) (c x) + δ) = (d2 (x i) (c x) + δ)⁻¹ * ψ x * ψ x -/ ring
  have T : Integrable (TT i ψ) := (Nc.sum fun k => (h.DD i k).nc.sq).i
  have G := integrable_finsetSum univ fun k _ => gi k
  --> G : Integrable (fun a => ∑ i, g i a) volume
  refine ⟨I, (integral_mono I ((T.const_mul 4).add (G.const_mul 2)) fun x => ?_).trans ?_⟩
  --> x : CS  ⊢ ψ x ^ 2 / (d2 (x i) (c x) + δ) ≤ ((fun x => 4 * TT i ψ x) + fun x => 2 * ∑ i, g i x) x
  · have a : r x * d2 (x i) (c x) ≤ 1 := (inv_mul_le_one₀ (p x)).2 (by linarith)
    have b := mul_le_mul_of_nonneg_left a (mul_nonneg (sq_nonneg (ψ x)) (show 0 ≤ r x from (inv_pos.2 (p x)).le))
    --> b : ψ x ^ 2 * r x * (r x * d2 (x i) (c x)) ≤ ψ x ^ 2 * r x * 1
    have s (k) := sq_nonneg (2 * DD i k ψ x + ψ x * (x i k - c x k) * r x)
    --> s : ∀ (k : Fin 3), 0 ≤ (2 * DD i k ψ x + ψ x * ((x i).ofLp k - (c x).ofLp k) * r x) ^ 2
    change ψ x^2 * r x ≤ _
    --> ⊢ ψ x ^ 2 * r x ≤ ((fun x => 4 * TT i ψ x) + fun x => 2 * ∑ i, g i x) x
    simp only [Pi.add_apply, TT, g, d2, Fin.sum_univ_three] at b ⊢
    --> b : ψ x ^ 2 * r x * (r x * (((x i).ofLp 0 - (c x).ofLp 0) ^ 2 + ((x i).ofLp 1 - (c x).ofLp 1) ^ 2 + ((x i).ofLp 2 - (c x).ofLp 2) ^ 2)) ≤ ψ x ^ 2 * r x * 1
    --> ⊢ (long)
    linarith [s 0, s 1, s 2]
  --> ⊢ ∫ (x : CS), ((fun x => 4 * TT i ψ x) + fun x => 2 * ∑ i, g i x) x ≤ 4 * ∫ (x : CS), TT i ψ x
  · rw [integral_add' (T.const_mul 4) (G.const_mul 2), integral_const_mul, integral_const_mul, integral_finsetSum _ fun k _ => gi k]; /-> ⊢ (4 * ∫ (a : CS), TT i ψ a) + 2 * ∑ i, ∫ (a : CS), g i a ≤ 4 * ∫ (x : CS), TT i ψ x -/ simp [g0]
def Rad (G : ℝ → ℝ) : Prop := Bd fun p : Space × Space => G (d2 p.1 p.2)
lemma Rad.at {G} (h : Rad G) {α : Type} [MeasureSpace α] (a b : α → Space) (ha : Measurable a := by fun_prop) (hb : Measurable b := by fun_prop) : Bd fun x => G (d2 (a x) (b x)) := Bd.comp h _ (ha.prodMk hb)
def Up (G : ℝ → ℝ) (ε : ℝ) : Prop := Rad G ∧ 0 ≤ ε ∧ ∀ r > 0, 1/r ≤ G (r^2) + ε/r^2
def Lo (G : ℝ → ℝ) : Prop := Rad G ∧ ∀ r > 0, G (r^2) ≤ 1/r
def CB (ψ : CS → ℝ) (i : Fin 10) (c : CS → Space) : Prop := Integrable (fun x => 1/‖x i - c x‖ * ψ x^2) ∧
  (∀ G ε, Up G ε → ∫ x, 1/‖x i - c x‖ * ψ x^2 ≤ (∫ x, G (d2 (x i) (c x)) * ψ x^2) + 4*ε * ∫ x, TT i ψ x) ∧
  ∀ G, Lo G → ∫ x, G (d2 (x i) (c x)) * ψ x^2 ≤ ∫ x, 1/‖x i - c x‖ * ψ x^2
lemma cb {ψ : CS → ℝ} (h : Cc ψ) (i) (c : CS → Space) (hc : Continuous c) (e : ∀ x v, c (x + Pi.single i v) = c x) (ne : ∀ᵐ x, x i ≠ c x) : CB ψ i c := by
  have H (n : ℕ) := hardy h i c hc e (δ := 1/(n+1)) (by positivity)
  --> H : ∀ (n : ℕ), Integrable (fun x => ψ x ^ 2 / (d2 (x i) (c x) + 1 / (↑n + 1))) volume ∧ ∫ (x : CS), ψ x ^ 2 / (d2 (x i) (c x) + 1 / (↑n + 1)) ≤ 4 * ∫ (x : CS), TT i ψ x
  have P : ∀ᵐ x, 0 < ‖x i - c x‖ := ne.mono fun x h => norm_sub_pos_iff.2 h
  simp only [d2_eq] at H
  --> H : ∀ (n : ℕ), Integrable (fun x => ψ x ^ 2 / (‖x i - c x‖ ^ 2 + 1 / (↑n + 1))) volume ∧ ∫ (x : CS), ψ x ^ 2 / (‖x i - c x‖ ^ 2 + 1 / (↑n + 1)) ≤ 4 * ∫ (x : CS), TT i ψ x
  have m1 := h.nc.b.m; have m2 := hc.measurable
  --> m1 : Measurable ψ;  m2 : Measurable c
  have t : ∀ᵐ x, Tendsto (fun n : ℕ => ψ x^2 / (‖x i - c x‖^2 + 1/(n+1))) atTop (𝓝 (ψ x^2/‖x i - c x‖^2)) := P.mono fun x p => by
    --> x : CS;  p : 0 < ‖x i - c x‖
    --> ⊢ Tendsto (fun n => ψ x ^ 2 / (‖x i - c x‖ ^ 2 + 1 / (↑n + 1))) atTop (𝓝 (ψ x ^ 2 / ‖x i - c x‖ ^ 2))
    refine tendsto_const_nhds.div ?_ (by positivity)
    --> ⊢ Tendsto (fun n => ‖x i - c x‖ ^ 2 + 1 / (↑n + 1)) atTop (𝓝 (‖x i - c x‖ ^ 2))
    simpa using tendsto_one_div_add_atTop_nhds_zero_nat.const_add (‖x i - c x‖^2)
  have mo (x : CS) : Monotone fun n : ℕ => ψ x^2 / (‖x i - c x‖^2 + 1/(n+1)) := fun a b l => by dsimp only; /-> x : CS;  a b : ℕ;  l : a ≤ b  ⊢ ψ x ^ 2 / (‖x i - c x‖ ^ 2 + 1 / (↑a + 1)) ≤ ψ x ^ 2 / (‖x i - c x‖ ^ 2 + 1 / (↑b + 1)) -/ gcongr
  have I : Integrable fun x => ψ x^2/‖x i - c x‖^2 := by
    refine ⟨Measurable.aestronglyMeasurable (by fun_prop), (hasFiniteIntegral_iff_ofReal (ae_of_all _ fun x => by positivity)).2 ?_⟩
    --> ⊢ ∫⁻ (a : CS), ENNReal.ofReal (ψ a ^ 2 / ‖a i - c a‖ ^ 2) < ⊤
    refine lt_of_le_of_lt (le_of_tendsto' (lintegral_tendsto_of_tendsto_of_monotone (fun n => (H n).1.1.aemeasurable.ennreal_ofReal) (ae_of_all _ fun x _ _ l => ENNReal.ofReal_le_ofReal (mo x l)) (t.mono fun _ => ENNReal.tendsto_ofReal)) fun n => ?_) (ENNReal.ofReal_lt_top (r := 4 * ∫ x, TT i ψ x))
    --> n : ℕ
    --> ⊢ ∫⁻ (x : CS), ENNReal.ofReal (ψ x ^ 2 / (‖x i - c x‖ ^ 2 + 1 / (↑n + 1))) ≤ ENNReal.ofReal (4 * ∫ (x : CS), TT i ψ x)
    rw [← ofReal_integral_eq_lintegral_ofReal (H n).1 (ae_of_all _ fun x => by positivity)]; /-> ⊢ ENNReal.ofReal (∫ (x : CS), ψ x ^ 2 / (‖x i - c x‖ ^ 2 + 1 / (↑n + 1))) ≤ … -/ exact ENNReal.ofReal_le_ofReal (H n).2
  have L := le_of_tendsto' (integral_tendsto_of_tendsto_of_monotone (fun n => (H n).1) I (ae_of_all _ mo) t) fun n => (H n).2
  --> L : ∫ (x : CS), ψ x ^ 2 / ‖x i - c x‖ ^ 2 ≤ 4 * ∫ (x : CS), TT i ψ x
  have J : Integrable (fun x => 1/‖x i - c x‖ * ψ x^2) := (I.add h.nc.sq.i).mono' (Measurable.aestronglyMeasurable (by fun_prop)) (ae_of_all _ fun x => by
    --> x : CS  ⊢ ‖1 / ‖x i - c x‖ * ψ x ^ 2‖ ≤ ((fun x => ψ x ^ 2 / ‖x i - c x‖ ^ 2) + fun x => ψ x ^ 2) x
    rw [Real.norm_of_nonneg (by positivity)]; simp only [Pi.add_apply]
    --> ⊢ 1 / ‖x i - c x‖ * ψ x ^ 2 ≤ ψ x ^ 2 / ‖x i - c x‖ ^ 2 + ψ x ^ 2
    have := sq_nonneg (ψ x * (1/‖x i - c x‖ - 1/2)); have s := sq_nonneg (ψ x); /-> this : 0 ≤ (ψ x * (1 / ‖x i - c x‖ - 1 / 2)) ^ 2;  s : 0 ≤ ψ x ^ 2 -/ linear_combination this + 3/4*s)
  have K {G} (g : Rad G) := (g.at (fun x : CS => x i) c).int h.nc.sq.i
  --> K : ∀ {G : ℝ → ℝ}, Rad G → Integrable (fun x => G (d2 (x i) (c x)) * ψ x ^ 2) volume
  refine ⟨J, fun G ε u => ?_, fun G u => integral_mono_ae (K u.1) J (P.mono fun x p => ?_)⟩
  --> G : ℝ → ℝ;  ε : ℝ;  u : Up G ε
  --> ⊢ ∫ (x : CS), 1 / ‖x i - c x‖ * ψ x ^ 2 ≤ (∫ (x : CS), G (d2 (x i) (c x)) * ψ x ^ 2) + 4 * ε * ∫ (x : CS), TT i ψ x
  · refine (integral_mono_ae J ((K u.1).add (I.const_mul ε)) (P.mono fun x p => ?_)).trans ?_
    --> x : CS;  p : 0 < ‖x i - c x‖
    --> ⊢ (fun x => 1 / ‖x i - c x‖ * ψ x ^ 2) x ≤ ((fun x => G (d2 (x i) (c x)) * ψ x ^ 2) + fun x => ε * (ψ x ^ 2 / ‖x i - c x‖ ^ 2)) x
    · simp only [Pi.add_apply, d2_eq]; /-> ⊢ 1 / ‖x i - c x‖ * ψ x ^ 2 ≤ G (‖x i - c x‖ ^ 2) * ψ x ^ 2 + ε * (ψ x ^ 2 / ‖x i - c x‖ ^ 2) -/ linear_combination ψ x^2 * u.2.2 _ p
    --> ⊢ ∫ (x : CS), ((fun x => G (d2 (x i) (c x)) * ψ x ^ 2) + fun x => ε * (ψ x ^ 2 / ‖x i - c x‖ ^ 2)) x ≤ …
    · rw [integral_add' (K u.1) (I.const_mul ε), integral_const_mul]; /-> ⊢ (∫ (a : CS), G (d2 (a i) (c a)) * ψ a ^ 2) + ε * ∫ (a : CS), ψ a ^ 2 / ‖a i - c a‖ ^ 2 ≤ … -/ nlinarith [u.2.1]
  --> G : ℝ → ℝ;  u : Lo G;  x : CS;  p : 0 < ‖x i - c x‖
  --> ⊢ (fun x => G (d2 (x i) (c x)) * ψ x ^ 2) x ≤ (fun x => 1 / ‖x i - c x‖ * ψ x ^ 2) x
  · simp only [d2_eq]; /-> ⊢ G (‖x i - c x‖ ^ 2) * ψ x ^ 2 ≤ 1 / ‖x i - c x‖ * ψ x ^ 2 -/ linear_combination ψ x^2 * u.2 _ p
lemma cb1 {ψ : CS → ℝ} (h : Cc ψ) (i c) : CB ψ i fun _ => c := cb h i _ continuous_const (fun _ _ => rfl) (Measure.ae_eval_ne (fun _ : Fin 10 => (volume : Measure Space)) i c)
lemma cb2 {ψ : CS → ℝ} (h : Cc ψ) {i j} (n : j ∈ Iio i) : CB ψ i fun x => x j := by
  have n := (mem_Iio.1 n).ne
  --> n : j ≠ i
  refine cb h i _ (by fun_prop) (by simp [n]) ?_
  --> ⊢ ∀ᵐ (x : CS), x i ≠ x j
  have := Measure.addHaar_submodule (volume : Measure CS) (LinearMap.eqLocus (LinearMap.proj i : CS →ₗ[ℝ] Space) (LinearMap.proj j)) (fun e => by
    --> e : (LinearMap.proj i).eqLocus (LinearMap.proj j) = ⊤  ⊢ False
    have := Submodule.eq_top_iff'.1 e (Pi.single i (ek 0)); /-> this : Pi.single i (ek 0) ∈ (LinearMap.proj i).eqLocus (LinearMap.proj j) -/ simp [n, ek] at this)
  --> this : volume ↑((LinearMap.proj i).eqLocus (LinearMap.proj j)) = 0
  exact measure_eq_zero_iff_ae_notMem.1 this
structure Gd (ψ : CS → ℝ) : Prop where
  d : ContDiff ℝ (⊤:ℕ∞) ψ
  n : Nc ψ
  D : ∀ i k, Nc (DD i k ψ)
  t : ∀ i, Nc fun x => tr (x i) * ψ x
lemma Cc.gd {ψ : CS → ℝ} (h : Cc ψ) : Gd ψ := ⟨h.d, h.nc, fun i k => (h.DD i k).nc, fun i => h.mul (by unfold tr; /-> ⊢ Continuous fun x => ∑ k, (om k * (x i).ofLp k) ^ 2 / 2 -/ fun_prop)⟩
def oneD (κ : ℝ) (V : Space → ℝ) (i) (ψ : CS → ℝ) (x : CS) := κ/2 * TT i ψ x + (tr (x i) + V (x i)) * ψ x^2
def dns (κ V) (v : ℝ → ℝ) (ψ : CS → ℝ) (x : CS) := ∑ i, (oneD κ V i ψ x + ∑ j ∈ Iio i, v (d2 (x i) (x j)) * ψ x^2)
def En (κ V v ψ) := ∫ x, dns κ V v ψ x
lemma Gd.T {ψ} (h : Gd ψ) (i) : Nc (TT i ψ) := Nc.sum fun k => (h.D i k).sq
lemma Gd.tr {ψ} (h : Gd ψ) (i) : Nc fun x => tr (x i) * ψ x^2 := ((h.t i).mb h.n.b).eq fun _ => by ring
lemma Gd.one {ψ} (h : Gd ψ) (κ) {V} (b : Bd V) (i) : Nc (oneD κ V i ψ) :=
  (((h.T i).cm (κ/2)).add ((h.tr i).add ((b.comp fun x : CS => x i).nc h.n.sq))).eq fun x => by unfold oneD; /-> ⊢ κ / 2 * TT i ψ x + (_root_.tr (x i) + V (x i)) * ψ x ^ 2 = κ / 2 * TT i ψ x + (_root_.tr (x i) * ψ x ^ 2 + V (x i) * ψ x ^ 2) -/ ring
lemma Gd.two {ψ} (h : Gd ψ) {v} (b : Rad v) (i j) : Nc fun x => v (d2 (x i) (x j)) * ψ x^2 := (b.at _ _).nc h.n.sq
def HI {α : Type} [MeasureSpace α] (f : α → ℝ) (a : ℝ) : Prop := Integrable f ∧ ∫ x, f x = a
section
variable {α ι : Type} [MeasureSpace α] {f g : α → ℝ} {a b : ℝ}
lemma hi (h : Integrable f) : HI f (∫ x, f x) := ⟨h, rfl⟩
lemma HI.add (h : HI f a) (k : HI g b) : HI (fun x => f x + g x) (a+b) := ⟨h.1.add k.1, by rw [integral_add h.1 k.1, h.2, k.2]⟩
lemma HI.sub (h : HI f a) (k : HI g b) : HI (fun x => f x - g x) (a-b) := ⟨h.1.sub k.1, by rw [integral_sub h.1 k.1, h.2, k.2]⟩
lemma HI.cm (h : HI f a) (c : ℝ) : HI (fun x => c * f x) (c*a) := ⟨h.1.const_mul c, by rw [integral_const_mul, h.2]⟩
lemma HI.sum (s : Finset ι) {f : ι → α → ℝ} {a : ι → ℝ} (h : ∀ i ∈ s, HI (f i) (a i)) : HI (fun x => ∑ i ∈ s, f i x) (∑ i ∈ s, a i) := …  -- left out, as it's much like another proof
lemma HI.eq (h : HI f a) (e : ∀ x, g x = f x) (k : b = a) : HI g b := by rwa [funext e, k]
lemma HI.pos (h : HI f a) (e : ∀ x, 0 ≤ f x) : 0 ≤ a := h.2 ▸ integral_nonneg e
end
def SYS := (molecule 10 5 nuclei).perturb (trap ![0.17, 0.24, 0.36])
def n0 : Space := !₂[0,0,0.744]
def n1 : Space := !₂[0,1.94,-1.302]
def n2 : Space := !₂[0,-1.94,-1.302]
def Vn (G H : ℝ → ℝ) (c : ℝ) (x : Space) := c - 7 * G (d2 x n0) - 2 * H (d2 x n1) - 2 * H (d2 x n2)
lemma Vn_bd {G H} (a : Rad G) (b : Rad H) (c) : Bd (Vn G H c) := (((Bd.const c).sub ((a.at _ _).cm 7)).sub ((b.at _ _).cm 2)).sub ((b.at _ _).cm 2)
lemma en_split {ψ : CS → ℝ} (h : Cc ψ) {G H v} (a : Rad G) (b : Rad H) (c : Rad v) (κ E : ℝ) :
    SYS.energy ψ - E * (∫ x, ψ x^2) - En κ (Vn G H ((nuclearRepulsion nuclei - E)/10)) v ψ = ∑ i, ((1-κ)/2 * (∫ x, TT i ψ x)
      + 7 * ((∫ x, G (d2 (x i) n0) * ψ x^2) - ∫ x, 1/‖x i - n0‖ * ψ x^2) + 2 * ((∫ x, H (d2 (x i) n1) * ψ x^2) - ∫ x, 1/‖x i - n1‖ * ψ x^2)
      + 2 * ((∫ x, H (d2 (x i) n2) * ψ x^2) - ∫ x, 1/‖x i - n2‖ * ψ x^2) + ∑ j ∈ Iio i, ((∫ x, 1/‖x i - x j‖ * ψ x^2) - ∫ x, v (d2 (x i) (x j)) * ψ x^2)) := by
  have K {G} (g : Rad G) (i n) := (hi ((g.at (fun x : CS => x i) (fun _ => n)).int h.nc.sq.i)).sub (hi (cb1 h i n).1)
  --> K : ∀ {G : ℝ → ℝ}, Rad G → ∀ (i : Fin 10) (n : Space), HI (fun x => G (d2 (x i) n) * ψ x ^ 2 - 1 / ‖x i - (fun x => n) x‖ * ψ x ^ 2) ((∫ (x : CS), G (d2 (x i) n) * ψ x ^ 2) - ∫ (x : CS), 1 / ‖x i - (fun x => n) x‖ * ψ x ^ 2)
  have A := HI.sum univ fun i _ => (((((hi (h.gd.T i).i).cm ((1-κ)/2)).add ((K a i n0).cm 7)).add ((K b i n1).cm 2)).add ((K b i n2).cm 2)).add (HI.sum (Iio i) fun j m => (hi (cb2 h m).1).sub (hi (h.gd.two c i j).i))
  have B := hi (f := dns κ (Vn G H ((nuclearRepulsion nuclei - E)/10)) v ψ) (Nc.sum fun i => (h.gd.one κ (Vn_bd a b _) i).add (Nc.sum (h.gd.two c i))).i
  --> B : HI (dns κ (Vn G H ((nuclearRepulsion nuclei - E) / 10)) v ψ) (∫ (x : CS), dns κ (Vn G H ((nuclearRepulsion nuclei - E) / 10)) v ψ x)
  rw [sub_eq_iff_eq_add, sub_eq_iff_eq_add]
  --> ⊢ SYS.energy ψ = … + En κ (Vn G H ((nuclearRepulsion nuclei - E) / 10)) v ψ + E * ∫ (x : CS), ψ x ^ 2
  refine (((A.add B).add ((hi h.nc.sq.i).cm E)).eq (fun x => ?_) rfl).2
  --> x : CS  ⊢ (long)
  have t (y : ℝ) : y = ∑ _i : Fin 10, y/10 := by simp; /-> ⊢ y = 10 * (y / 10) -/ ring
  simp only [SYS, Particles.perturb, molecule, kinetic, coulomb, trap, dns]
  rw [t (E * _)]; conv_lhs => rw [t (nuclearRepulsion nuclei)]
  simp only [← sum_add_distrib, sum_mul]; refine sum_congr rfl fun i _ => ?_
  --> i : Fin 10;  x✝ : i ∈ univ  ⊢ (long)
  generalize nuclearRepulsion nuclei = R
  --> R : ℝ  ⊢ (long)
  simp only [oneD, TT, DD_eq h.d, ek, tr, om, Vn, n0, n1, n2, nuclei, List.map, List.sum_cons, List.sum_nil, sum_sub_distrib, ← sum_mul, Fin.sum_univ_three]; ring
lemma TT_pos (i ψ) : 0 ≤ ∫ x, TT i ψ x := integral_nonneg fun _ => sum_nonneg fun _ _ => sq_nonneg _
lemma en_lo {ψ : CS → ℝ} (h : Cc ψ) {G H v e f} (a : Up G e) (b : Up H f) (c : Lo v) (E : ℝ) :
    En (1-8*(7*e+4*f)) (Vn G H ((nuclearRepulsion nuclei - E)/10)) v ψ ≤ SYS.energy ψ - E * (∫ x, ψ x^2) := by
  rw [← sub_nonneg, en_split h a.1 b.1 c.1]
  refine sum_nonneg fun i _ => add_nonneg ?_ (sum_nonneg fun j m => sub_nonneg.2 ((cb2 h m).2.2 _ c))
  --> i : Fin 10;  x✝ : i ∈ univ
  --> ⊢ 0 ≤ ((1 - (1 - 8 * (7 * e + 4 * f))) / 2 * ∫ (x : CS), TT i ψ x) + 7 * ((∫ (x : CS), G (d2 (x i) n0) * ψ x ^ 2) - ∫ (x : CS), 1 / ‖x i - n0‖ * ψ x ^ 2) + 2 * ((∫ (x : CS), H (d2 (x i) n1) * ψ x ^ 2) - ∫ (x : CS), 1 / ‖x i - n1‖ * ψ x ^ 2) + 2 * ((∫ (x : CS), H (d2 (x i) n2) * ψ x ^ 2) - ∫ (x : CS), 1 / ‖x i - n2‖ * ψ x ^ 2)
  linarith [(cb1 h i n0).2.1 _ _ a, (cb1 h i n1).2.1 _ _ b, (cb1 h i n2).2.1 _ _ b]
lemma en_up {ψ : CS → ℝ} (h : Cc ψ) {G v e} (a : Lo G) (c : Up v e) (E : ℝ) :
    SYS.energy ψ - E * (∫ x, ψ x^2) ≤ En (1+36*e) (Vn G G ((nuclearRepulsion nuclei - E)/10)) v ψ := by
  rw [← sub_nonpos, en_split h a.1 a.1 c.1]
  --> ⊢ ∑ i, (((1 - (1 + 36 * e)) / 2 * ∫ (x : CS), TT i ψ x) + 7 * ((∫ (x : CS), G (d2 (x i) n0) * ψ x ^ 2) - ∫ (x : CS), 1 / ‖x i - n0‖ * ψ x ^ 2) + 2 * ((∫ (x : CS), G (d2 (x i) n1) * ψ x ^ 2) - ∫ (x : CS), 1 / ‖x i - n1‖ * ψ x ^ 2) + 2 * ((∫ (x : CS), G (d2 (x i) n2) * ψ x ^ 2) - ∫ (x : CS), 1 / ‖x i - n2‖ * ψ x ^ 2) + ∑ j < i, ((∫ (x : CS), 1 / ‖x i - x j‖ * ψ x ^ 2) - ∫ (x : CS), v (d2 (x i) (x j)) * ψ x ^ 2)) ≤ 0
  have s (i j) (m : j ∈ Iio i) : CB ψ j fun x => x i := by
    have n := (mem_Iio.1 m).ne'
    --> n : i ≠ j
    refine cb h j _ (by fun_prop) (by simp [n]) ?_
    --> ⊢ ∀ᵐ (x : CS), x j ≠ x i
    have := Measure.addHaar_submodule (volume : Measure CS) (LinearMap.eqLocus (LinearMap.proj j : CS →ₗ[ℝ] Space) (LinearMap.proj i)) (fun e => by
      --> c : Up v e✝;  e : (LinearMap.proj j).eqLocus (LinearMap.proj i) = ⊤  ⊢ False
      have := Submodule.eq_top_iff'.1 e (Pi.single j (ek 0)); /-> this : Pi.single j (ek 0) ∈ (LinearMap.proj j).eqLocus (LinearMap.proj i) -/ simp [n, ek] at this)
    --> this : volume ↑((LinearMap.proj j).eqLocus (LinearMap.proj i)) = 0
    exact measure_eq_zero_iff_ae_notMem.1 this
  have z (T : Fin 10 → ℝ) : ∑ i, (-18*e*T i + ∑ j ∈ Iio i, 2*e*(T i + T j)) = 0 := by
    simp only [← filter_gt_eq_Iio, sum_filter]; simp [Fin.sum_univ_succ, -Fin.succ_pos]; ring
  rw [← z fun i => ∫ x, TT i ψ x]
  --> ⊢ … ≤ ∑ i, ((-18 * e * ∫ (x : CS), TT i ψ x) + ∑ j < i, 2 * e * ((∫ (x : CS), TT i ψ x) + ∫ (x : CS), TT j ψ x))
  refine sum_le_sum fun i _ => add_le_add ?_ (sum_le_sum fun j m => ?_)
  --> i : Fin 10;  x✝ : i ∈ univ  ⊢ … ≤ -18 * e * ∫ (x : CS), TT i ψ x
  · linarith [(cb1 h i n0).2.2 _ a, (cb1 h i n1).2.2 _ a, (cb1 h i n2).2.2 _ a]
  --> i : Fin 10;  x✝ : i ∈ univ;  j : Fin 10;  m : j ∈ Iio i
  --> ⊢ (∫ (x : CS), 1 / ‖x i - x j‖ * ψ x ^ 2) - ∫ (x : CS), v (d2 (x i) (x j)) * ψ x ^ 2 ≤ 2 * e * ((∫ (x : CS), TT i ψ x) + ∫ (x : CS), TT j ψ x)
  · have p := (cb2 h m).2.1 _ _ c; have q := (s i j m).2.1 _ _ c
    --> p : ∫ (x : CS), 1 / ‖x i - (fun x => x j) x‖ * ψ x ^ 2 ≤ (∫ (x : CS), v (d2 (x i) ((fun x => x j) x)) * ψ x ^ 2) + 4 * e * ∫ (x : CS), TT i ψ x
    --> q : ∫ (x : CS), 1 / ‖x j - (fun x => x i) x‖ * ψ x ^ 2 ≤ (∫ (x : CS), v (d2 (x j) ((fun x => x i) x)) * ψ x ^ 2) + 4 * e * ∫ (x : CS), TT j ψ x
    have u (x : CS) := norm_sub_rev (x j) (x i); have w (x : CS) := d2_comm (x j) (x i)
    --> u : ∀ (x : CS), ‖x j - x i‖ = ‖x i - x j‖;  w : ∀ (x : CS), d2 (x j) (x i) = d2 (x i) (x j)
    simp only [u, w] at q; /-> q : ∫ (x : CS), 1 / ‖x i - x j‖ * ψ x ^ 2 ≤ (∫ (x : CS), v (d2 (x i) (x j)) * ψ x ^ 2) + 4 * e * ∫ (x : CS), TT j ψ x -/ linarith
lemma cutoff {ψ κ V v} (h : Gd ψ) (P : Pauli 5 ψ) (a : Bd V) (b : Rad v) (l : En κ V v ψ < 0) : ∃ φ, Cc φ ∧ Pauli 5 φ ∧ En κ V v φ < 0 := by
  let B : ContDiffBump (0:Space) := ⟨1, 2, one_pos, one_lt_two⟩
  let χ (x : CS) := ∏ i, B (x i)
  have c : Cc χ := ⟨contDiff_prod fun i _ => B.contDiff.comp (by fun_prop), .intro (isCompact_univ_pi fun _ => B.hasCompactSupport) fun x n => by
    --> x : CS;  n : x ∉ Set.univ.pi fun x => tsupport ↑B  ⊢ χ x = 0
    simp only [Set.mem_univ_pi, not_forall] at n; obtain ⟨i, n⟩ := n; /-> i : Fin 10;  n : x i ∉ tsupport ↑B -/ exact prod_eq_zero (mem_univ i) (image_eq_zero_of_notMem_tsupport n)⟩
  have χ0 : χ 0 = 1 := prod_eq_one fun i _ => B.one_of_mem_closedBall (by simp [B])
  have χp (s : Equiv.Perm (Fin 10)) (x : CS) : χ (x ∘ s) = χ x := Equiv.prod_comp s fun i => B (x i)
  clear_value χ
  have d (t : ℝ) : ContDiff ℝ (⊤:ℕ∞) fun x => χ (t • x) * ψ x := (c.d.comp (contDiff_const_smul t)).mul h.d
  have D (t : ℝ) (i k x) : DD i k (fun x => χ (t • x) * ψ x) x = χ (t • x) * DD i k ψ x + t * DD i k χ (t • x) * ψ x := by
    rw [DD_eq (d t), DD_eq h.d, DD_eq c.d]
    --> ⊢ (fderiv ℝ (fun x => χ (t • x) * ψ x) x) (Pi.single i (ek k)) = χ (t • x) * (fderiv ℝ ψ x) (Pi.single i (ek k)) + t * (fderiv ℝ χ (t • x)) (Pi.single i (ek k)) * ψ x
    have := (((c.d.differentiable (by simp) _).hasFDerivAt.comp x ((hasFDerivAt_id (𝕜 := ℝ) x).const_smul t)).mul (h.d.differentiable (by simp) x).hasFDerivAt).fderiv
    --> this : fderiv ℝ (χ ∘ (t • id) * ψ) x = (χ ∘ (t • id)) x • fderiv ℝ ψ x + ψ x • fderiv ℝ χ ((t • id) x) ∘SL (t • ContinuousLinearMap.id ℝ CS)
    erw [this]; simp; /-> ⊢ ψ x * (t * (fderiv ℝ χ (t • x)) (Pi.single i (ek k))) = t * (fderiv ℝ χ (t • x)) (Pi.single i (ek k)) * ψ x -/ ring
  have K {f g F : CS → ℝ} (p : Cc f) (q : Cc g) (n : Nc F) : (∀ t : ℝ, Integrable fun x => f (t•x) * g (t•x) * F x) ∧ Continuous fun t : ℝ => ∫ x, f (t•x) * g (t•x) * F x := by
    have b := p.nc.b.mul q.nc.b
    --> b : Bd fun x => f x * g x
    have i (t : ℝ) := (b.comp fun x : CS => t • x).int n.i
    --> i : ∀ (t : ℝ), Integrable (fun x => f (t • x) * g (t • x) * F x) volume
    obtain ⟨C, e⟩ := b.b; have := p.d.continuous; have := q.d.continuous
    --> C : ℝ;  e : ∀ (x : CS), |f x * g x| ≤ C;  this✝ : Continuous f;  this : Continuous g
    refine ⟨i, continuous_of_dominated (fun t => (i t).1) (fun t => ae_of_all _ fun x => ?_) (n.i.norm.const_mul C) (ae_of_all _ fun x => by fun_prop)⟩
    --> t : ℝ;  x : CS  ⊢ ‖f (t • x) * g (t • x) * F x‖ ≤ C * ‖F x‖
    rw [norm_mul]; gcongr; /-> ⊢ ‖f (t • x) * g (t • x)‖ ≤ C -/ exact e _
  have k0 := K (F := dns κ V v ψ) c c (Nc.sum fun i => (h.one κ a i).add (Nc.sum (h.two b i)))
  --> k0 : (∀ (t : ℝ), Integrable (fun x => χ (t • x) * χ (t • x) * dns κ V v ψ x) volume) ∧ Continuous fun t => ∫ (x : CS), χ (t • x) * χ (t • x) * dns κ V v ψ x
  have k1 (i k) := K c (c.DD i k) ((h.D i k).mb h.n.b)
  --> k1 : ∀ (i : Fin 10) (k : Fin 3), (∀ (t : ℝ), Integrable (fun x => χ (t • x) * DD i k χ (t • x) * (DD i k ψ x * ψ x)) volume) ∧ Continuous fun t => ∫ (x : CS), χ (t • x) * DD i k χ (t • x) * (DD i k ψ x * ψ x)
  have k2 (i k) := K (c.DD i k) (c.DD i k) h.n.sq
  --> k2 : ∀ (i : Fin 10) (k : Fin 3), (∀ (t : ℝ), Integrable (fun x => DD i k χ (t • x) * DD i k χ (t • x) * ψ x ^ 2) volume) ∧ Continuous fun t => ∫ (x : CS), DD i k χ (t • x) * DD i k χ (t • x) * ψ x ^ 2
  have E (t : ℝ) := (((hi (k0.1 t)).add (HI.sum univ fun i _ => HI.sum univ fun k _ => ((hi ((k1 i k).1 t)).cm (κ*t)).add ((hi ((k2 i k).1 t)).cm (κ*t^2/2)))).eq (g := dns κ V v fun x => χ (t • x) * ψ x) (fun x => by
    --> t : ℝ;  x : CS
    --> ⊢ dns κ V v (fun x => χ (t • x) * ψ x) x = χ (t • x) * χ (t • x) * dns κ V v ψ x + ∑ i, ∑ i_1, (κ * t * (χ (t • x) * DD i i_1 χ (t • x) * (DD i i_1 ψ x * ψ x)) + κ * t ^ 2 / 2 * (DD i i_1 χ (t • x) * DD i i_1 χ (t • x) * ψ x ^ 2))
    unfold dns; rw [mul_sum, ← sum_add_distrib]; refine sum_congr rfl fun i _ => ?_
    --> i : Fin 10;  x✝ : i ∈ univ
    --> ⊢ oneD κ V i (fun x => χ (t • x) * ψ x) x + ∑ j < i, v (d2 (x i) (x j)) * (fun x => χ (t • x) * ψ x) x ^ 2 = χ (t • x) * χ (t • x) * (oneD κ V i ψ x + ∑ j < i, v (d2 (x i) (x j)) * ψ x ^ 2) + …
    simp only [oneD, TT, D, Fin.sum_univ_three, ← sum_mul]; ring) rfl).2
  --> E : ∀ (t : ℝ), ∫ (x : CS), dns κ V v (fun x => χ (t • x) * ψ x) x = (∫ (x : CS), χ (t • x) * χ (t • x) * dns κ V v ψ x) + ∑ i, ∑ i_1, ((κ * t * ∫ (x : CS), χ (t • x) * DD i i_1 χ (t • x) * (DD i i_1 ψ x * ψ x)) + κ * t ^ 2 / 2 * ∫ (x : CS), DD i i_1 χ (t • x) * DD i i_1 χ (t • x) * ψ x ^ 2)
  have C : Continuous fun t : ℝ => En κ V v fun x => χ (t • x) * ψ x := by
    simp only [En, E]
    --> ⊢ Continuous fun t => (∫ (x : CS), χ (t • x) * χ (t • x) * dns κ V v ψ x) + ∑ i, ∑ i_1, ((κ * t * ∫ (x : CS), χ (t • x) * DD i i_1 χ (t • x) * (DD i i_1 ψ x * ψ x)) + κ * t ^ 2 / 2 * ∫ (x : CS), DD i i_1 χ (t • x) * DD i i_1 χ (t • x) * ψ x ^ 2)
    exact k0.2.add (continuous_finsetSum _ fun i _ => continuous_finsetSum _ fun k _ => (Continuous.mul (by fun_prop) (k1 i k).2).add (Continuous.mul (by fun_prop) (k2 i k).2))
  obtain ⟨t, p, q⟩ := (((C.tendsto 0).eventually_lt_const (u := 0) (by simpa [χ0] using l))).exists_gt
  --> t : ℝ;  p : 0 < t;  q : (En κ V v fun x => χ (t • x) * ψ x) < 0
  refine ⟨_, ⟨d t, (c.s.comp_smul p.ne').mul_right⟩, fun i j n e x => ?_, q⟩
  --> i j : Fin 10;  n : i ≠ j;  e : ↑i < 5 ↔ ↑j < 5;  x : Fin 10 → Space
  --> ⊢ (fun x => χ (t • x) * ψ x) (x ∘ ⇑(Equiv.swap i j)) = -(fun x => χ (t • x) * ψ x) x
  dsimp only; rw [P i j n e, show t • (x ∘ Equiv.swap i j) = (t • x) ∘ Equiv.swap i j from rfl, χp]; /-> ⊢ χ (t • x) * -ψ x = -(χ (t • x) * ψ x) -/ ring
lemma DD_perm (c : ℝ) (σ : Equiv.Perm (Fin 10)) (ψ : CS → ℝ) (i k x) : DD (σ i) k (fun x => c * ψ (x ∘ σ)) x = c * DD i k ψ (x ∘ σ) := by
  simp only [DD, pd_cm, Function.update_comp_equiv, Equiv.symm_apply_apply, Function.comp_apply]
lemma one_perm (c : ℝ) (σ : Equiv.Perm (Fin 10)) (ψ : CS → ℝ) (κ V i x) : oneD κ V (σ i) (fun x => c * ψ (x ∘ σ)) x = c^2 * oneD κ V i ψ (x ∘ σ) := by
  simp only [oneD, TT, DD_perm, Fin.sum_univ_three, Function.comp_apply]; /-> ⊢ κ / 2 * ((c * DD i 0 ψ (x ∘ ⇑σ)) ^ 2 + (c * DD i 1 ψ (x ∘ ⇑σ)) ^ 2 + (c * DD i 2 ψ (x ∘ ⇑σ)) ^ 2) + (tr (x (σ i)) + V (x (σ i))) * (c * ψ (x ∘ ⇑σ)) ^ 2 = c ^ 2 * (κ / 2 * (DD i 0 ψ (x ∘ ⇑σ) ^ 2 + DD i 1 ψ (x ∘ ⇑σ) ^ 2 + DD i 2 ψ (x ∘ ⇑σ) ^ 2) + (tr (x (σ i)) + V (x (σ i))) * ψ (x ∘ ⇑σ) ^ 2) -/ ring
lemma half (f : Fin 10 → Fin 10 → ℝ) (h : ∀ i j, f i j = f j i) : ∑ i, ∑ j ∈ Iio i, f i j = (∑ i, ∑ j, f i j - ∑ i, f i i)/2 := by
  have this (i j) : f i j = (if j < i then f i j else 0) + (if i < j then f j i else 0) + if i = j then f i i else 0 := by
    have := h i j; grind
  rw [sum_congr rfl fun i _ => sum_congr (s₁ := univ) rfl fun j _ => this i j]
  simp only [← filter_gt_eq_Iio, sum_filter, sum_add_distrib]; rw [sum_comm (f := fun i j => if i < j then f j i else 0)]; simp
lemma En_perm (c : ℝ) (σ : Equiv.Perm (Fin 10)) (ψ : CS → ℝ) (κ V v) : En κ V v (fun x => c * ψ (x ∘ σ)) = c^2 * En κ V v ψ := by
  unfold En; rw [← i_perm σ (dns κ V v ψ), ← integral_const_mul]; refine icg fun x => ?_
  --> x : CS  ⊢ dns κ V v (fun x => c * ψ (x ∘ ⇑σ)) x = c ^ 2 * dns κ V v ψ (x ∘ ⇑σ)
  simp only [dns, sum_add_distrib, ← sum_mul]
  --> ⊢ ∑ x_1, oneD κ V x_1 (fun x => c * ψ (x ∘ ⇑σ)) x + (∑ i, ∑ i_1 < i, v (d2 (x i) (x i_1))) * (c * ψ (x ∘ ⇑σ)) ^ 2 = c ^ 2 * (∑ x_1, oneD κ V x_1 ψ (x ∘ ⇑σ) + (∑ i, ∑ i_1 < i, v (d2 ((x ∘ ⇑σ) i) ((x ∘ ⇑σ) i_1))) * ψ (x ∘ ⇑σ) ^ 2)
  rw [← Equiv.sum_comp σ, half _ fun _ _ => by rw [d2_comm], half _ fun _ _ => by rw [d2_comm]]
  --> ⊢ ∑ i, oneD κ V (σ i) (fun x => c * ψ (x ∘ ⇑σ)) x + (∑ i, ∑ j, v (d2 (x i) (x j)) - ∑ i, v (d2 (x i) (x i))) / 2 * (c * ψ (x ∘ ⇑σ)) ^ 2 = c ^ 2 * (∑ x_1, oneD κ V x_1 ψ (x ∘ ⇑σ) + (∑ i, ∑ j, v (d2 ((x ∘ ⇑σ) i) ((x ∘ ⇑σ) j)) - ∑ i, v (d2 ((x ∘ ⇑σ) i) ((x ∘ ⇑σ) i))) / 2 * ψ (x ∘ ⇑σ) ^ 2)
  simp only [one_perm, ← mul_sum, Function.comp_apply, fun y => Equiv.sum_comp σ fun j => v (d2 y (x j))]
  --> ⊢ c ^ 2 * ∑ i, oneD κ V i ψ (x ∘ ⇑σ) + … = c ^ 2 * (∑ i, oneD κ V i ψ (x ∘ ⇑σ) + (∑ x_1, ∑ i, v (d2 (x (σ x_1)) (x i)) - ∑ x_1, v (d2 (x (σ x_1)) (x (σ x_1)))) / 2 * ψ (x ∘ ⇑σ) ^ 2)
  rw [Equiv.sum_comp σ fun i => ∑ j, v (d2 (x i) (x j)), Equiv.sum_comp σ fun i => v (d2 (x i) (x i))]; /-> ⊢ … = c ^ 2 * (∑ i, oneD κ V i ψ (x ∘ ⇑σ) + (∑ i, ∑ j, v (d2 (x i) (x j)) - ∑ i, v (d2 (x i) (x i))) / 2 * ψ (x ∘ ⇑σ) ^ 2) -/ ring
lemma final {L U : ℝ} {κ V v} (lo : ∀ ψ, Cc ψ → Pauli 5 ψ → 0 ≤ SYS.energy ψ - L * ∫ x, ψ x^2)
    (up : ∀ ψ, Cc ψ → SYS.energy ψ - U * (∫ x, ψ x^2) ≤ En κ V v ψ) (ex : ∃ φ, Cc φ ∧ Pauli 5 φ ∧ En κ V v φ < 0) : Claim L ∧ ¬ Claim U := by
  obtain ⟨φ, c, P, l⟩ := ex
  --> φ : (Fin 10 → Space) → ℝ;  c : Cc φ;  P : Pauli 5 φ;  l : En κ V v φ < 0
  have p : 0 < ∫ x, φ x^2 := (integral_nonneg fun _ => sq_nonneg _).lt_of_ne fun e => by
    --> e : 0 = ∫ (x : Fin 10 → Space), φ x ^ 2  ⊢ False
    have a := lo φ c P; have b := up φ c; rw [← e] at a b; /-> a : 0 ≤ SYS.energy φ - L * 0;  b : SYS.energy φ - U * 0 ≤ En κ V v φ -/ linarith
  let t := (√(∫ x, φ x^2))⁻¹
  have S : SYS.IsState fun x => t * φ x := ⟨contDiff_const.mul c.d, c.s.mul_left, fun i j n e x => by simp [P i j n e x], by
    --> ⊢ ∫ (x : Fin 10 → Space), (fun x => t * φ x) x ^ 2 = 1
    simp only [mul_pow, integral_const_mul, t, inv_pow, Real.sq_sqrt p.le]; /-> ⊢ (∫ (x : Fin 10 → Space), φ x ^ 2)⁻¹ * ∫ (a : Fin 10 → Space), φ a ^ 2 = 1 -/ exact inv_mul_cancel₀ p.ne'⟩
  have a := up _ ⟨S.1, S.2.1⟩; rw [S.2.2.2] at a
  --> a : (SYS.energy fun x => t * φ x) - U * 1 ≤ En κ V v fun x => t * φ x
  have b : En κ V v (fun x => t * φ x) < 0 := (En_perm t 1 φ κ V v).trans_lt (mul_neg_of_pos_of_neg (by positivity) l)
  have B : ∀ e ∈ SYS.energy '' {ψ | SYS.IsState ψ}, L ≤ e := by
    rintro _ ⟨ψ, s, rfl⟩; have := lo ψ ⟨s.1, s.2.1⟩ s.2.2.1; rw [s.2.2.2] at this; /-> ψ : (Fin 10 → Space) → ℝ;  s : ψ ∈ {ψ | SYS.IsState ψ};  this : 0 ≤ SYS.energy ψ - L * 1  ⊢ L ≤ SYS.energy ψ -/ linarith
  exact ⟨le_csInf ⟨_, _, S, rfl⟩ B, not_le.2 ((csInf_le ⟨L, B⟩ ⟨_, S, rfl⟩).trans_lt (by linarith))⟩
end
end
section
open MeasureTheory Finset
set_option maxHeartbeats 1000000
noncomputable section
abbrev SS := Fin 10 → Bool
def sp (Ψ : Cf 10 → ℝ) (s : SS) (x : CS) := Ψ fun i => (x i, s i)
def qb (κ : ℝ) (V u w : Space → ℝ) (x : Space) := κ/2 * ∑ k, pd k u x * pd k w x + (tr x + V x) * (u x * w x)
def qf (κ V u w) := ∫ x, qb κ V u w x
def oneS (κ V i) (Ψ : Cf 10 → ℝ) (x : Cf 10) := oneD κ V i (sp Ψ fun i => (x i).2) fun i => (x i).1
def Red (κ V) (v : ℝ → ℝ) (Ψ : Cf 10 → ℝ) := 10 * (∫ x, oneS κ V 0 Ψ x) + 45 * ∫ x : Cf 10, v (d2 (x 0).1 (x 1).1) * Ψ x^2
lemma oneS_cs (κ V Ψ y σ z) : oneS κ V 0 Ψ (cs (y,σ) z) = qb κ V (fun y => Ψ (cs (y,σ) z)) (fun y => Ψ (cs (y,σ) z)) y := by
  have this (w) : sp Ψ (fun i => (cs (y,σ) z i).2) (Function.update (fun i => (cs (y,σ) z i).1) 0 w) = Ψ (cs (w,σ) z) := by
    unfold sp; congr 1; ext1 j; /-> j : Fin 10  ⊢ (Function.update (fun i => (cs (y, σ) z i).1) 0 w j, (fun i => (cs (y, σ) z i).2) j) = cs (w, σ) z j -/ cases j using Fin.cases <;> simp
  simp only [oneS, oneD, TT, DD, this, qb, pow_two]; rfl
lemma sp_nc {F : SS → CS → ℝ} (h : ∀ s, Nc (F s)) : Nc (fun x : Cf 10 => F (fun i => (x i).2) fun i => (x i).1) ∧ ∫ x : Cf 10, F (fun i => (x i).2) (fun i => (x i).1) = ∑ s, ∫ x, F s x := by
  have m := volume_measurePreserving_arrowProdEquivProdArrow Space Bool (Fin 10)
  --> m : MeasurePreserving (⇑(MeasurableEquiv.arrowProdEquivProdArrow Space Bool (Fin 10))) volume volume
  have n : Nc fun p : CS × SS => F p.2 p.1 := (Nc.sum (s := univ) fun s => (h s).tp (g := fun b : SS => if b = s then 1 else 0) ⟨⟨.of_discrete, 1, fun x => by split_ifs <;> simp⟩, .of_finite⟩).eq (by simp)
  exact ⟨n.comp m, (mpi m n.b.m).trans (fin_int (by simp [volume_pi]) n.i).2⟩
lemma alt_sp {Ψ} (A : Alt Ψ) (σ : Equiv.Perm (Fin 10)) (s) : sp Ψ s = fun x => sgn σ * sp Ψ (s ∘ σ) (x ∘ σ) := by
  ext x; have := A σ fun i => (x i, s i); unfold sp; erw [this]; /-> x : CS;  this : Ψ ((fun i => (x i, s i)) ∘ ⇑σ) = sgn σ * Ψ fun i => (x i, s i)  ⊢ (Ψ fun i => (x i, s i)) = sgn σ * (sgn σ * Ψ fun i => (x i, s i)) -/ rw [← mul_assoc, ← pow_two, sgn_sq, one_mul]
lemma alt_pair {Ψ : Cf 10 → ℝ} (A : Alt Ψ) (n : Nc Ψ) {v} (b : Rad v) : HI (fun x => ∑ i, ∑ j ∈ Iio i, v (d2 (x i).1 (x j).1) * Ψ x^2) (45 * ∫ x : Cf 10, v (d2 (x 0).1 (x 1).1) * Ψ x^2) := by
  refine (HI.sum univ fun i _ => HI.sum (Iio i) (a := fun _ => ∫ x : Cf 10, v (d2 (x 0).1 (x 1).1) * Ψ x^2) fun j m => ⟨(b.at (fun x : Cf 10 => (x i).1) (fun x => (x j).1)).int n.sq.i, ?_⟩).eq (fun _ => rfl) (by simp [Fin.sum_univ_succ]; ring)
  --> i : Fin 10;  x✝ : i ∈ univ;  j : Fin 10;  m : j ∈ Iio i
  --> ⊢ ∫ (x : Cf 10), v (d2 (x i).1 (x j).1) * Ψ x ^ 2 = ∫ (x : Cf 10), v (d2 (x 0).1 (x 1).1) * Ψ x ^ 2
  obtain ⟨σ, p, q⟩ : ∃ σ : Equiv.Perm (Fin 10), σ 0 = i ∧ σ 1 = j := ⟨Equiv.swap 0 i * Equiv.swap 1 (Equiv.swap 0 i j), by clear * - m; revert i j; /-> ⊢ ∀ (i j : Fin 10), j ∈ Iio i → (Equiv.swap 0 i * Equiv.swap 1 ((Equiv.swap 0 i) j)) 0 = i ∧ (Equiv.swap 0 i * Equiv.swap 1 ((Equiv.swap 0 i) j)) 1 = j -/ decide⟩
  symm; rw [← i_perm σ]; /-> ⊢ ∫ (x : Fin 10 → SX), v (d2 ((x ∘ ⇑σ) 0).1 ((x ∘ ⇑σ) 1).1) * Ψ (x ∘ ⇑σ) ^ 2 = … -/ simp [A σ, mul_pow, sgn_sq, p, q]
lemma red_eq {Ψ} (A : Alt Ψ) (G : ∀ s, Gd (sp Ψ s)) (κ) {V v} (a : Bd V) (b : Rad v) : Red κ V v Ψ = ∑ s, En κ V v (sp Ψ s) := by
  have o (i) : HI (oneS κ V i Ψ) (∫ x, oneS κ V 0 Ψ x) := ⟨(sp_nc fun s => (G s).one κ a i).1.i, by
    --> i : Fin 10  ⊢ ∫ (x : Cf 10), oneS κ V i Ψ x = ∫ (x : Cf 10), oneS κ V 0 Ψ x
    rw [← i_perm (Equiv.swap 0 i) (oneS κ V 0 Ψ)]; refine icg fun x => ?_
    --> x : Cf 10  ⊢ oneS κ V i Ψ x = oneS κ V 0 Ψ (x ∘ ⇑(Equiv.swap 0 i))
    have := one_perm (sgn (Equiv.swap 0 i)) (Equiv.swap 0 i) (sp Ψ ((fun i => (x i).2) ∘ Equiv.swap 0 i)) κ V 0 fun i => (x i).1
    --> this : (oneD κ V ((Equiv.swap 0 i) 0) (fun x_1 => sgn (Equiv.swap 0 i) * sp Ψ ((fun i => (x i).2) ∘ ⇑(Equiv.swap 0 i)) (x_1 ∘ ⇑(Equiv.swap 0 i))) fun i => (x i).1) = sgn (Equiv.swap 0 i) ^ 2 * oneD κ V 0 (sp Ψ ((fun i => (x i).2) ∘ ⇑(Equiv.swap 0 i))) ((fun i => (x i).1) ∘ ⇑(Equiv.swap 0 i))
    rw [← alt_sp A, sgn_sq, one_mul, Equiv.swap_apply_left] at this; /-> this : (oneD κ V i (sp Ψ fun i => (x i).2) fun i => (x i).1) = … -/ exact this⟩
  refine Eq.trans ?_ (sp_nc (F := fun s => dns κ V v (sp Ψ s)) fun s => Nc.sum fun i => ((G s).one κ a i).add (Nc.sum ((G s).two b i))).2
  --> ⊢ Red κ V v Ψ = ∫ (x : Cf 10), dns κ V v (sp Ψ fun i => (x i).2) fun i => (x i).1
  exact (((HI.sum univ fun i _ => o i).add (alt_pair A (sp_nc fun s => (G s).n).1 b)).eq (fun x => by rw [← sum_add_distrib]; rfl) (by simp [Red])).2.symm
def s0 : SS := fun i => decide (i.1 < 5)
def Sz (Ψ : Cf 10 → ℝ) : Prop := ∀ s : SS, (∀ σ : Equiv.Perm (Fin 10), s ∘ σ ≠ s0) → ∀ x, sp Ψ s x = 0
lemma Sz.rep {Ψ} (S : Sz Ψ) (A : Alt Ψ) (s) : ∃ (c : ℝ) (σ : Equiv.Perm (Fin 10)), sp Ψ s = fun x => c * sp Ψ s0 (x ∘ σ) := by
  by_cases! h : ∃ σ : Equiv.Perm (Fin 10), s ∘ σ = s0
  --> h : ∃ σ, s ∘ ⇑σ = s0
  · obtain ⟨σ, h⟩ := h; /-> σ : Equiv.Perm (Fin 10);  h : s ∘ ⇑σ = s0 -/ exact ⟨_, σ, h ▸ alt_sp A σ s⟩
  --> h : ∀ (σ : Equiv.Perm (Fin 10)), s ∘ ⇑σ ≠ s0
  · exact ⟨0, 1, by ext; /-> x✝ : CS  ⊢ sp Ψ s x✝ = 0 * sp Ψ s0 (x✝ ∘ ⇑1) -/ simp [S s h]⟩
lemma upper_sp {Ψ κ V v} (A : Alt Ψ) (S : Sz Ψ) (G : ∀ s, Gd (sp Ψ s)) (a : Bd V) (b : Rad v) (l : Red κ V v Ψ < 0) : ∃ φ, Cc φ ∧ Pauli 5 φ ∧ En κ V v φ < 0 := by
  refine cutoff (G s0) (fun i j n e x => ?_) a b ?_
  --> i j : Fin 10;  n : i ≠ j;  e : ↑i < 5 ↔ ↑j < 5;  x : Fin 10 → Space
  --> ⊢ sp Ψ s0 (x ∘ ⇑(Equiv.swap i j)) = -sp Ψ s0 x
  · have : s0 ∘ Equiv.swap i j = s0 := by ext k; simp only [s0, Function.comp, Equiv.swap_apply_def]; /-> k : Fin 10  ⊢ decide (↑(if k = i then j else if k = j then i else k) < 5) = decide (↑k < 5) -/ grind
    rw [congrFun (alt_sp A (Equiv.swap i j) s0) x, this, sgn_swap n]; /-> ⊢ sp Ψ s0 (x ∘ ⇑(Equiv.swap i j)) = -(-1 * sp Ψ s0 (x ∘ ⇑(Equiv.swap i j))) -/ ring
  --> ⊢ En κ V v (sp Ψ s0) < 0
  · contrapose! l; rw [red_eq A G κ a b]; refine sum_nonneg fun s _ => ?_
    --> l : 0 ≤ En κ V v (sp Ψ s0);  s : SS;  x✝ : s ∈ univ  ⊢ 0 ≤ En κ V v (sp Ψ s)
    obtain ⟨c, σ, e⟩ := S.rep A s; rw [e, En_perm]; /-> c : ℝ;  σ : Equiv.Perm (Fin 10);  e : sp Ψ s = fun x => c * sp Ψ s0 (x ∘ ⇑σ)  ⊢ 0 ≤ c ^ 2 * En κ V v (sp Ψ s0) -/ positivity
lemma pauli_perm {ψ : CS → ℝ} (P : Pauli 5 ψ) (σ : Equiv.Perm (Fin 10)) (h : s0 ∘ σ = s0) (x) : ψ (x ∘ σ) = sgn σ * ψ x := by
  induction e : σ.support.card using Nat.strong_induction_on generalizing σ x with | _ n ih
  --> n : ℕ
  --> ih : ∀ m < n, ∀ (σ : Equiv.Perm (Fin 10)), s0 ∘ ⇑σ = s0 → ∀ (x : Fin 10 → Space), #σ.support = m → ψ (x ∘ ⇑σ) = sgn σ * ψ x
  --> e : #σ.support = n
  by_cases! o : ∀ i, σ i = i
  --> o : ∀ (i : Fin 10), σ i = i
  · simp [show σ = 1 from Equiv.ext o, sgn]
  --> o : ∃ i, σ i ≠ i
  obtain ⟨i, o⟩ := o
  --> i : Fin 10;  o : σ i ≠ i
  have k : ∀ j, s0 (σ j) = s0 j := congrFun h
  have := ih _ (e ▸ Equiv.Perm.card_support_swap_mul o) (Equiv.swap i (σ i) * σ) (by
    --> ⊢ s0 ∘ ⇑(Equiv.swap i (σ i) * σ) = s0
    ext j; simp only [Function.comp, Equiv.Perm.mul_apply, Equiv.swap_apply_def]; split_ifs with a b
    --> j : Fin 10;  a : σ j = i  ⊢ s0 (σ i) = s0 j
    · rw [k, ← a, k]
    --> j : Fin 10;  a : ¬σ j = i;  b : σ j = σ i  ⊢ s0 i = s0 j
    · rw [σ.injective b]
    --> j : Fin 10;  a : ¬σ j = i;  b : ¬σ j = σ i  ⊢ s0 (σ j) = s0 j
    · exact k j) (x ∘ Equiv.swap i (σ i)) rfl
  --> this : ψ ((x ∘ ⇑(Equiv.swap i (σ i))) ∘ ⇑(Equiv.swap i (σ i) * σ)) = sgn (Equiv.swap i (σ i) * σ) * ψ (x ∘ ⇑(Equiv.swap i (σ i)))
  rw [P i (σ i) o.symm (by simpa [s0] using (k i).symm), sgn_mul, sgn_swap o.symm] at this
  --> this : ψ ((x ∘ ⇑(Equiv.swap i (σ i))) ∘ ⇑(Equiv.swap i (σ i) * σ)) = -1 * sgn σ * -ψ x
  simpa [Function.comp_def] using this
lemma lower_sp {κ V v} (a : Bd V) (b : Rad v) (H : ∀ Ψ, Alt Ψ → (∀ s, Cc (sp Ψ s)) → 0 ≤ Red κ V v Ψ) {ψ} (c : Cc ψ) (P : Pauli 5 ψ) : 0 ≤ En κ V v ψ := by
  let F (x : Cf 10) := if (fun i => (x i).2) = s0 then ψ fun i => (x i).1 else 0
  obtain ⟨Ψ, d⟩ : ∃ Ψ : Cf 10 → ℝ, ∀ x, Ψ x = ∑ σ : Equiv.Perm (Fin 10), sgn σ * F (x ∘ σ) := ⟨_, fun _ => rfl⟩
  have A : Alt Ψ := fun τ x => by
    --> τ : Equiv.Perm (Fin 10);  x : Fin 10 → SX  ⊢ Ψ (x ∘ ⇑τ) = sgn τ * Ψ x
    rw [d, d, mul_sum]; refine Fintype.sum_equiv (Equiv.mulLeft τ) _ _ fun σ => ?_
    --> σ : Equiv.Perm (Fin 10)
    --> ⊢ sgn σ * F ((x ∘ ⇑τ) ∘ ⇑σ) = sgn τ * (sgn ((Equiv.mulLeft τ) σ) * F (x ∘ ⇑((Equiv.mulLeft τ) σ)))
    simp only [Equiv.coe_mulLeft, sgn_mul, Equiv.Perm.coe_mul, Function.comp_assoc]; /-> ⊢ sgn σ * F (x ∘ ⇑τ ∘ ⇑σ) = sgn τ * (sgn τ * sgn σ * F (x ∘ ⇑τ ∘ ⇑σ)) -/ linear_combination (-sgn σ * F (x ∘ τ ∘ σ)) * sgn_sq τ
  have d' (s x) : sp Ψ s x = ∑ σ : Equiv.Perm (Fin 10), sgn σ * if s ∘ σ = s0 then ψ (x ∘ σ) else 0 := d _
  have S : Sz Ψ := fun s h x => by rw [d']; /-> s : SS;  h : ∀ (σ : Equiv.Perm (Fin 10)), s ∘ ⇑σ ≠ s0;  x : CS  ⊢ (∑ σ, sgn σ * if s ∘ ⇑σ = s0 then ψ (x ∘ ⇑σ) else 0) = 0 -/ exact sum_eq_zero fun σ _ => by simp [h σ]
  obtain ⟨m, p, e⟩ : ∃ m : ℝ, 0 < m ∧ sp Ψ s0 = fun x => m * ψ x := by
    refine ⟨∑ σ : Equiv.Perm (Fin 10), if s0 ∘ σ = s0 then 1 else 0, sum_pos' (fun _ _ => by positivity) ⟨1, mem_univ _, by simp⟩, funext fun x => ?_⟩
    --> x : CS  ⊢ sp Ψ s0 x = (∑ σ, if s0 ∘ ⇑σ = s0 then 1 else 0) * ψ x
    rw [d', sum_mul]; refine Fintype.sum_congr _ _ fun σ => ?_
    --> σ : Equiv.Perm (Fin 10)
    --> ⊢ (sgn σ * if s0 ∘ ⇑σ = s0 then ψ (x ∘ ⇑σ) else 0) = (if s0 ∘ ⇑σ = s0 then 1 else 0) * ψ x
    split_ifs with h
    --> h : s0 ∘ ⇑σ = s0  ⊢ sgn σ * ψ (x ∘ ⇑σ) = 1 * ψ x
    · rw [pauli_perm P σ h]; /-> ⊢ sgn σ * (sgn σ * ψ x) = 1 * ψ x -/ linear_combination ψ x * sgn_sq σ
    --> h : ¬s0 ∘ ⇑σ = s0  ⊢ sgn σ * 0 = 0 * ψ x
    · simp
  clear d d'
  have C (s) : Cc (sp Ψ s) := by
    obtain ⟨k, σ, h⟩ := S.rep A s; rw [h, e]
    --> k : ℝ;  σ : Equiv.Perm (Fin 10);  h : sp Ψ s = fun x => k * sp Ψ s0 (x ∘ ⇑σ)
    --> ⊢ Cc fun x => k * (fun x => m * ψ x) (x ∘ ⇑σ)
    exact ⟨contDiff_const.mul (contDiff_const.mul (c.d.comp (contDiff_pi.2 fun i => contDiff_apply ℝ _ (σ i)))), ((c.s.comp_homeomorph (Homeomorph.piCongrLeft (Y := fun _ => Space) σ).symm).mul_left (f := fun _ => m)).mul_left (f := fun _ => k)⟩
  have h := H Ψ A C; rw [red_eq A (fun s => (C s).gd) κ a b] at h
  --> h : 0 ≤ ∑ s, En κ V v (sp Ψ s)
  contrapose! h
  --> h : En κ V v ψ < 0  ⊢ ∑ s, En κ V v (sp Ψ s) < 0
  have n : En κ V v (sp Ψ s0) < 0 := by rw [e]; /-> ⊢ (En κ V v fun x => m * ψ x) < 0 -/ exact (En_perm m 1 ψ κ V v).trans_lt (mul_neg_of_pos_of_neg (by positivity) h)
  refine sum_neg' (fun s _ => ?_) ⟨s0, mem_univ _, n⟩
  --> s : SS;  x✝ : s ∈ univ  ⊢ En κ V v (sp Ψ s) ≤ 0
  obtain ⟨c, σ, e⟩ := S.rep A s; rw [e, En_perm]; /-> c : ℝ;  σ : Equiv.Perm (Fin 10);  e : sp Ψ s = fun x => c * sp Ψ s0 (x ∘ ⇑σ)  ⊢ c ^ 2 * En κ V v (sp Ψ s0) ≤ 0 -/ nlinarith [sq_nonneg c]
lemma sp_cs {Ψ} (C : ∀ s, Cc (sp Ψ s)) (σ z) : Cc fun y => Ψ (cs (y,σ) z) := by
  have c := C fun i => (cs (0,σ) z i).2
  --> c : Cc (sp Ψ fun i => (cs (0, σ) z i).2)
  have this (w) : Ψ (cs (w,σ) z) = sp Ψ (fun i => (cs (0,σ) z i).2) (Function.update (fun i => (cs (0,σ) z i).1) 0 w) := by
    unfold sp; congr 1; ext1 j; /-> j : Fin (9 + 1)  ⊢ cs (w, σ) z j = (Function.update (fun i => (cs (0, σ) z i).1) 0 w j, (fun i => (cs (0, σ) z i).2) j) -/ cases j using Fin.cases <;> simp
  simp only [this]
  --> ⊢ Cc fun y => sp Ψ (fun i => (cs (0, σ) z i).2) (Function.update (fun i => (cs (0, σ) z i).1) 0 y)
  exact ⟨c.d.comp (contDiff_update _ _ _), c.s.comp_isClosedEmbedding (isClosedEmbedding_update _ _)⟩
instance : (volume : Measure (Space × Space)).IsAddHaarMeasure := inferInstanceAs (Measure.prod _ _).IsAddHaarMeasure
abbrev N6 := NF (Space × Space)
lemma sp_cs2 {Ψ} (C : ∀ s, Cc (sp Ψ s)) (σ τ z) : Nc fun p : Space × Space => Ψ (cs (p.1,σ) (cs (p.2,τ) z)) := by
  have c := C fun i => (cs (0,σ) (cs (0,τ) z) i).2
  --> c : Cc (sp Ψ fun i => (cs (0, σ) (cs (0, τ) z) i).2)
  let g (p : Space × Space) : CS := Fin.cons p.1 (Fin.cons p.2 fun i => (z i).1)
  have this (p : Space × Space) : Ψ (cs (p.1,σ) (cs (p.2,τ) z)) = sp Ψ (fun i => (cs (0,σ) (cs (0,τ) z) i).2) (g p) := by
    unfold sp; congr 1; ext1 j; /-> j : Fin (9 + 1)  ⊢ cs (p.1, σ) (cs (p.2, τ) z) j = (g p j, (fun i => (cs (0, σ) (cs (0, τ) z) i).2) j) -/ fin_cases j <;> rfl
  simp only [this]
  --> ⊢ Nc fun p => sp Ψ (fun i => (cs (0, σ) (cs (0, τ) z) i).2) (g p)
  have k : Continuous g := by fun_prop
  exact nc_cs (c.d.continuous.comp k) (c.s.comp_isClosedEmbedding (Function.LeftInverse.isClosedEmbedding (f := fun x : CS => (x 0, x 1)) (fun _ => rfl) (by fun_prop) k))
def tp : N3 →ₗ[ℝ] N3 →ₗ[ℝ] N6 := LinearMap.mk₂ ℝ (fun f g => (f.nc.tp g.nc).N) (by intros; ext; simp; ring) (by intros; ext; simp; ring) (by intros; ext; simp; ring) (by intros; ext; simp; /-> c✝ : ℝ;  m✝ n✝ : N3;  x✝ : Space × Space  ⊢ NF.f m✝ x✝.1 * (c✝ * NF.f n✝ x✝.2) = c✝ * (NF.f m✝ x✝.1 * NF.f n✝ x✝.2) -/ ring)
@[simp] lemma tp_f (f g p) : (tp f g).f p = f.f p.1 * g.f p.2 := rfl
def Er {v} (h : Rad v) : N3 →ₗ[ℝ] N3 →ₗ[ℝ] ℝ := tp.compr₂ (II ∘ₗ Bd.M h)
lemma Er_def {v} (h : Rad v) (f g) : Er h f g = ∫ p : Space × Space, v (d2 p.1 p.2) * (f.f p.1 * g.f p.2) := rfl
lemma Er_comm {v} (h : Rad v) (f g) : Er h f g = Er h g f := by
  rw [Er_def, Er_def]; refine (integral_prod_swap _).symm.trans (icg fun p => ?_); /-> p : Space × Space  ⊢ v (d2 p.swap.1 p.swap.2) * (NF.f f p.swap.1 * NF.f g p.swap.2) = v (d2 p.1 p.2) * (NF.f g p.1 * NF.f f p.2) -/ simp [d2_comm p.2, mul_comm]
/-- Lifting of the slice inequalities, with the long-range square. -/
lemma lower_mb {Ψ : NF (Cf 10)} (A : Alt Ψ.f) (C : ∀ s, Cc (sp Ψ.f s)) {κ V U W R} (hV : Bd V) (hU : Bd U) (hW : Rad W) (hR : Rad R) (φ : ℕ → N3) (n nk : ℕ)
    (G : ℕ → Space → ℝ) (hG : ∀ c, Bd (G c)) (kk : ℕ → ℕ → ℕ → ℝ) (hk : ∀ c p q, kk c p q = - kk c q p) (E2 μ : ℝ) (m : ℕ → ℝ) (Y : ℕ → ℕ → ℝ) (X : F4)
    (h1 : ∀ u : N3, Cc u.f → S2 n (fun p q => Y p q * (ip (φ p) u * ip (φ q) u)) + μ * ip u u ≤ qf κ (fun x => V x + U x) u.f u.f + ∑ c ∈ range nk, S2 n fun p q => kk c p q * (ip ((hG c).M (φ p)) u * ip (φ q) u))
    (h2 : ∀ u : N6, S4 n (fun p q r s => X p q r s * (ip (tp (φ p) (φ q)) u * ip (tp (φ r) (φ s)) u)) ≤ ip (Bd.M hR u) u)
    (h3 : ∀ (x : CS) (a : ℝ) (y : ℕ → ℝ), 0 ≤ a^2 * (∑ i, ∑ j, W (d2 (x i) (x j)) - 2 * ∑ i, U (x i) + E2) + ∑ c ∈ range nk, (y c^2 + 2 * a * y c * (m c - ∑ i, G c (x i)))) :
    Y1 φ Ψ n Y + X2 φ Ψ n X / 2 + (10*μ - 5 * W 0 - E2/2) * fp Ψ Ψ - S4 n (fun p q r s => (∑ c ∈ range nk, kk c p q * kk c r s) * fp (es φ Ψ p q) (es φ Ψ r s)) / 2 ≤ Red κ V (fun t => W t + R t) Ψ.f / 3628800 := by
  have iN : HI (fun x => Ψ.f x^2) (ip Ψ Ψ) := (hi (Ψ.nc.mb Ψ.nc.b).i).eq (fun _ => pow_two _) rfl
  have iU (i : Fin 10) : HI (fun x => U (x i).1 * Ψ.f x^2) (∫ x, U (x 0).1 * Ψ.f x^2) := ⟨(hU.comp fun x : Cf 10 => (x i).1).int iN.1, by
    --> i : Fin 10
    --> ⊢ ∫ (x : Cf 10), (fun x => U (x i).1 * Ψ.f x ^ 2) x = ∫ (x : Cf 10), U (x 0).1 * Ψ.f x ^ 2
    rw [← i_perm (Equiv.swap 0 i)]; /-> ⊢ ∫ (x : Fin 10 → SX), U ((x ∘ ⇑(Equiv.swap 0 i)) i).1 * Ψ.f (x ∘ ⇑(Equiv.swap 0 i)) ^ 2 = … -/ simp [A (Equiv.swap 0 i), mul_pow, sgn_sq]⟩
  have iP {v} (h : Rad v) := hi ((h.at (fun x : Cf 10 => (x 0).1) fun x => (x 1).1).int iN.1)
  --> iP : ∀ {v : ℝ → ℝ}, Rad v → HI (fun x => v (d2 (x 0).1 (x 1).1) * Ψ.f x ^ 2) (∫ (x : Cf 10), v (d2 (x 0).1 (x 1).1) * Ψ.f x ^ 2)
  have iI (F G : NF (Cf 10)) : HI (fun x => F.f x * G.f x) (ip F G) := hi (F.nc.mb G.nc.b).i
  have i1 := ((hi (f := oneS κ V 0 Ψ.f) (sp_nc fun s => (C s).gd.one κ hV 0).1.i).add (iU 0)).sub (iN.cm μ)
  --> i1 : HI (fun x => oneS κ V 0 Ψ.f x + U (x 0).1 * Ψ.f x ^ 2 - μ * Ψ.f x ^ 2) (((∫ (x : Cf 10), oneS κ V 0 Ψ.f x) + ∫ (x : Cf 10), U (x 0).1 * Ψ.f x ^ 2) - μ * (ip Ψ) Ψ)
  have a := liftY i1.1 (fun σ => L2 n Y (fun p q => mu2 (a1 φ Ψ p σ) (a1 φ Ψ q σ)) - ∑ c ∈ range nk, L2 n (kk c) fun p q => mu2 (an ((hG c).M (φ p)) σ Ψ) (a1 φ Ψ q σ)) fun σ z => by
    --> σ : Bool;  z : Cf 9
    --> ⊢ ((L2 n Y fun p q => (mu2 (a1 φ Ψ p σ)) (a1 φ Ψ q σ)) - ∑ c ∈ range nk, L2 n (kk c) fun p q => (mu2 ((an (⋯.M (φ p)) σ) Ψ)) (a1 φ Ψ q σ)).f z ≤ red σ (fun x => oneS κ V 0 Ψ.f x + U (x 0).1 * Ψ.f x ^ 2 - μ * Ψ.f x ^ 2) z
    have c := sp_cs C σ z
    --> c : Cc fun y => Ψ.f (cs (y, σ) z)
    have h := h1 c.nc.N c
    --> h : (S2 n fun p q => Y p q * ((ip (φ p)) ⋯.N * (ip (φ q)) ⋯.N)) + μ * (ip ⋯.N) ⋯.N ≤ qf κ (fun x => V x + U x) ⋯.N.f ⋯.N.f + ∑ c_1 ∈ range nk, S2 n fun p q => kk c_1 p q * ((ip (⋯.M (φ p))) ⋯.N * (ip (φ q)) ⋯.N)
    have e (f) : (an f σ Ψ).f z = ip f c.nc.N := rfl
    have q : Integrable (qb κ (fun x => V x + U x) c.nc.N.f c.nc.N.f) := ieq (((Nc.sum (s := univ) fun k => (c.der (ek k)).nc.sq).cm (κ/2)).add (((c.mul (g := tr) (by unfold tr; fun_prop)).add ((hV.add hU).nc c.nc)).mb c.nc.b)).i fun x => by simp only [qb, pd, Nc.N_f, pow_two]; /-> x : Space  ⊢ κ / 2 * ∑ k, (fderiv ℝ (fun y => Ψ.f (cs (y, σ) z)) x) (ek k) * (fderiv ℝ (fun y => Ψ.f (cs (y, σ) z)) x) (ek k) + (tr x + (V x + U x)) * (Ψ.f (cs (x, σ) z) * Ψ.f (cs (x, σ) z)) = κ / 2 * ∑ x_1, (fderiv ℝ (fun y => Ψ.f (cs (y, σ) z)) x) (ek x_1) * (fderiv ℝ (fun y => Ψ.f (cs (y, σ) z)) x) (ek x_1) + (tr x * Ψ.f (cs (x, σ) z) + (V x + U x) * Ψ.f (cs (x, σ) z)) * Ψ.f (cs (x, σ) z) -/ ring
    refine le_trans ?_ ((((hi q).sub ((hi (c.nc.mb c.nc.b).i).cm μ)).eq (fun y => ?_) rfl).2.ge)
    --> ⊢ … ≤ (∫ (x : Space), qb κ (fun x => V x + U x) ⋯.N.f ⋯.N.f x) - μ * ∫ (x : Space), Ψ.f (cs (x, σ) z) * Ψ.f (cs (x, σ) z)
    · unfold L2 a1; pt; simp only [e]; /-> ⊢ ∑ x ∈ range n, ∑ x_1 ∈ range n, Y x x_1 * ((ip (φ x)) ⋯.N * (ip (φ x_1)) ⋯.N) - ∑ x ∈ range nk, ∑ x_1 ∈ range n, ∑ x_2 ∈ range n, kk x x_1 x_2 * ((ip (⋯.M (φ x_1))) ⋯.N * (ip (φ x_2)) ⋯.N) ≤ (∫ (x : Space), qb κ (fun x => V x + U x) (fun y => Ψ.f (cs (y, σ) z)) (fun y => Ψ.f (cs (y, σ) z)) x) - … -/ exact sub_le_sub_iff.2 h
    --> y : Space
    --> ⊢ … (cs (y, σ) z) = qb κ (fun x => V x + U x) ⋯.N.f ⋯.N.f y - μ * (Ψ.f (cs (y, σ) z) * Ψ.f (cs (y, σ) z))
    · simp only [oneS_cs, qb, Nc.N_f, cs0]; /-> ⊢ κ / 2 * ∑ k, pd k (fun y => Ψ.f (cs (y, σ) z)) y * pd k (fun y => Ψ.f (cs (y, σ) z)) y + (tr y + V y) * … + U y * Ψ.f (cs (y, σ) z) ^ 2 - μ * Ψ.f (cs (y, σ) z) ^ 2 = κ / 2 * ∑ k, pd k (fun y => Ψ.f (cs (y, σ) z)) y * pd k (fun y => Ψ.f (cs (y, σ) z)) y + (tr y + (V y + U y)) * (Ψ.f (cs (y, σ) z) * Ψ.f (cs (y, σ) z)) - μ * (Ψ.f (cs (y, σ) z) * Ψ.f (cs (y, σ) z)) -/ ring
  --> a : ∑ σ, II ((L2 n Y fun p q => (mu2 (a1 φ Ψ p σ)) (a1 φ Ψ q σ)) - ∑ c ∈ range nk, L2 n (kk c) fun p q => (mu2 ((an (⋯.M (φ p)) σ) Ψ)) (a1 φ Ψ q σ)) ≤ ∫ (x : Cf (9 + 1)), oneS κ V 0 Ψ.f x + U (x 0).1 * Ψ.f x ^ 2 - μ * Ψ.f x ^ 2
  have b := liftX (iP hR).1 (fun σ τ => ∑ p ∈ range n, ∑ q ∈ range n, L2 n (X p q) fun r s => mu2 (a2 φ Ψ p σ q τ) (a2 φ Ψ r σ s τ)) fun σ τ z => by
    --> σ τ : Bool;  z : Cf 8
    --> ⊢ (∑ p ∈ range n, ∑ q ∈ range n, L2 n (X p q) fun r s => (mu2 (a2 φ Ψ p σ q τ)) (a2 φ Ψ r σ s τ)).f z ≤ red τ (red σ fun x => R (d2 (x 0).1 (x 1).1) * Ψ.f x ^ 2) z
    have c := sp_cs2 C σ τ z
    --> c : Nc fun p => Ψ.f (cs (p.1, σ) (cs (p.2, τ) z))
    have e (p q) : (a2 φ Ψ p σ q τ).f z = ip (tp (φ p) (φ q)) c.N := (an2_f ..).trans (integral_prod_symm _ (mu2 (tp (φ p) (φ q)) c.N).nc.i).symm
    unfold L2; pt; simp only [e]
    --> ⊢ ∑ x ∈ range n, ∑ x_1 ∈ range n, ∑ x_2 ∈ range n, ∑ x_3 ∈ range n, X x x_1 x_2 x_3 * ((ip ((tp (φ x)) (φ x_1))) c.N * (ip ((tp (φ x_2)) (φ x_3))) c.N) ≤ …
    refine (h2 c.N).trans_eq ((integral_prod_symm _ (mu2 (Bd.M hR c.N) c.N).nc.i).trans (icg fun _ => icg fun _ => ?_))
    --> x✝¹ x✝ : Space
    --> ⊢ ((mu2 ((Bd.M hR) c.N)) c.N).f (x✝, x✝¹) = (fun x => R (d2 (x 0).1 (x 1).1) * Ψ.f x ^ 2) (cs (x✝, σ) (cs (x✝¹, τ) z))
    show _ * _ * _ = _; simp; /-> ⊢ R (d2 x✝ x✝¹) * Ψ.f (cs (x✝, σ) (cs (x✝¹, τ) z)) * Ψ.f (cs (x✝, σ) (cs (x✝¹, τ) z)) = R (d2 x✝ x✝¹) * Ψ.f (cs (x✝, σ) (cs (x✝¹, τ) z)) ^ 2 -/ ring
  --> b : ∑ σ, ∑ τ, II (∑ p ∈ range n, ∑ q ∈ range n, L2 n (X p q) fun r s => (mu2 (a2 φ Ψ p σ q τ)) (a2 φ Ψ r σ s τ)) ≤ ∫ (x : Cf (8 + 2)), R (d2 (x 0).1 (x 1).1) * Ψ.f x ^ 2
  let K (c) := L2 n (kk c) (es φ Ψ)
  have c := (((((alt_pair A Ψ.nc hW).sub (HI.sum univ fun i _ => iU i)).cm 2).add (iN.cm (10 * W 0 + E2))).add (HI.sum (range nk) fun c _ => ((iI (K c) (K c)).add ((iI Ψ (K c)).cm (2 * m c))).sub ((iI (((hG c).rho 10).M Ψ) (K c)).cm 2))).pos fun x => by
    --> x : Cf 10
    --> ⊢ 0 ≤ 2 * (∑ i, ∑ j < i, W (d2 (x i).1 (x j).1) * Ψ.f x ^ 2 - ∑ i, U (x i).1 * Ψ.f x ^ 2) + (10 * W 0 + E2) * Ψ.f x ^ 2 + ∑ i ∈ range nk, ((K i).f x * (K i).f x + 2 * m i * (Ψ.f x * (K i).f x) - 2 * ((⋯.M Ψ).f x * (K i).f x))
    refine (h3 (fun i => (x i).1) (Ψ.f x) fun c => (K c).f x).trans_eq ?_
    --> ⊢ Ψ.f x ^ 2 * (∑ i, ∑ j, W (d2 (x i).1 (x j).1) - 2 * ∑ i, U (x i).1 + E2) + ∑ c ∈ range nk, ((K c).f x ^ 2 + 2 * Ψ.f x * (K c).f x * (m c - ∑ i, G c (x i).1)) = …
    congr 1
    --> ⊢ Ψ.f x ^ 2 * (∑ i, ∑ j, W (d2 (x i).1 (x j).1) - 2 * ∑ i, U (x i).1 + E2) = 2 * (∑ i, ∑ j < i, W (d2 (x i).1 (x j).1) * Ψ.f x ^ 2 - ∑ i, U (x i).1 * Ψ.f x ^ 2) + (10 * W 0 + E2) * Ψ.f x ^ 2
    · simp only [← sum_mul]; rw [half _ fun _ _ => by rw [d2_comm]]; simp [show ∀ y, d2 y y = 0 by simp [d2]]; /-> ⊢ … = 2 * ((∑ i, ∑ j, W (d2 (x i).1 (x j).1) - 10 * W 0) / 2 * Ψ.f x ^ 2 - (∑ i, U (x i).1) * Ψ.f x ^ 2) + (10 * W 0 + E2) * Ψ.f x ^ 2 -/ ring
    --> ⊢ ∑ c ∈ range nk, ((K c).f x ^ 2 + 2 * Ψ.f x * (K c).f x * (m c - ∑ i, G c (x i).1)) = ∑ i ∈ range nk, ((K i).f x * (K i).f x + 2 * m i * (Ψ.f x * (K i).f x) - 2 * ((⋯.M Ψ).f x * (K i).f x))
    · pt; /-> ⊢ … = ∑ i ∈ range nk, (… - 2 * ((∑ i_1, G i (x i_1).1) * Ψ.f x * (K i).f x)) -/ exact scg fun _ _ => by ring
  --> c : 0 ≤ 2 * ((45 * ∫ (x : Cf 10), W (d2 (x 0).1 (x 1).1) * Ψ.f x ^ 2) - ∑ i, ∫ (x : Cf 10), U (x 0).1 * Ψ.f x ^ 2) + (10 * W 0 + E2) * (ip Ψ) Ψ + ∑ i ∈ range nk, ((ip (K i)) (K i) + 2 * m i * (ip Ψ) (K i) - 2 * (ip (⋯.M Ψ)) (K i))
  have f {k} (F G : NF (Cf k)) : ip F G = k.factorial * fp F G := by rw [fp_def]; /-> ⊢ (ip F) G = ↑k.factorial * ((↑k.factorial)⁻¹ * (ip F) G) -/ field_simp
  have r (c) := rhoK (φ := φ) A (hG c) n (kk c) (hk c)
  --> r : ∀ (c : ℕ), ((fp (⋯.M Ψ)) (L2 n (kk c) (es φ Ψ)) = S2 n fun p q => kk c p q * ∑ σ, (fp ((an (⋯.M (φ p)) σ) Ψ)) (a1 φ Ψ q σ)) ∧ (fp Ψ) (L2 n (kk c) (es φ Ψ)) = 0
  rw [i1.2] at a; unfold L2 at a b; lin at a b
  --> a : ∑ x, (∑ x_1 ∈ range n, ∑ x_2 ∈ range n, Y x_1 x_2 * (ip (a1 φ Ψ x_1 x)) (a1 φ Ψ x_2 x) - ∑ x_1 ∈ range nk, ∑ x_2 ∈ range n, ∑ x_3 ∈ range n, kk x_1 x_2 x_3 * (ip ((an (⋯.M (φ x_2)) x) Ψ)) (a1 φ Ψ x_3 x)) ≤ ((∫ (x : Cf 10), oneS κ V 0 Ψ.f x) + ∫ (x : Cf 10), U (x 0).1 * Ψ.f x ^ 2) - μ * (ip Ψ) Ψ
  --> b : ∑ x, ∑ x_1, ∑ x_2 ∈ range n, ∑ x_3 ∈ range n, ∑ x_4 ∈ range n, ∑ x_5 ∈ range n, X x_2 x_3 x_4 x_5 * (ip (a2 φ Ψ x_2 x x_3 x_1)) (a2 φ Ψ x_4 x x_5 x_1) ≤ …
  have e : ∫ x : Cf 10, (W (d2 (x 0).1 (x 1).1) + R (d2 (x 0).1 (x 1).1)) * Ψ.f x^2 = _ := (((iP hW).add (iP hR)).eq (fun _ => add_mul ..) rfl).2
  --> e : ∫ (x : Cf 10), (W (d2 (x 0).1 (x 1).1) + R (d2 (x 0).1 (x 1).1)) * Ψ.f x ^ 2 = (∫ (x : Cf 10), W (d2 (x 0).1 (x 1).1) * Ψ.f x ^ 2) + ∫ (x : Cf 10), R (d2 (x 0).1 (x 1).1) * Ψ.f x ^ 2
  simp only [Red, e, sum_mul, S4sum]
  --> ⊢ … - (∑ i ∈ range nk, S4 n fun p q r s => kk i p q * kk i r s * (fp (es φ Ψ p q)) (es φ Ψ r s)) / 2 ≤ ((10 * ∫ (x : Cf 10), oneS κ V 0 Ψ.f x) + 45 * ((∫ (x : Cf 10), W (d2 (x 0).1 (x 1).1) * Ψ.f x ^ 2) + ∫ (x : Cf 10), R (d2 (x 0).1 (x 1).1) * Ψ.f x ^ 2)) / 3628800
  simp only [f, K, (r _).1, (r _).2, bil2, sum_const, card_univ, Fintype.card_fin, nsmul_eq_mul, mul_zero, add_zero, sum_sub_distrib, ← mul_sum] at c
  --> c : 0 ≤ 2 * (… - ↑10 * …) + (10 * W 0 + E2) * (↑(Nat.factorial 10) * (fp Ψ) Ψ) + ((↑(Nat.factorial 10) * ∑ i ∈ range nk, S4 n fun p q r s => kk i p q * kk i r s * (fp (es φ Ψ p q)) (es φ Ψ r s)) - 2 * (↑(Nat.factorial 10) * ∑ i ∈ range nk, S2 n fun p q => kk i p q * ∑ σ, (fp ((an (⋯.M (φ p)) σ) Ψ)) (a1 φ Ψ q σ)))
  simp only [f, mul_left_comm _ (Nat.factorial _ : ℝ), ← mul_sum] at a b
  --> a : ∑ x, (↑(Nat.factorial 9) * ∑ i ∈ range n, ∑ i_1 ∈ range n, Y i i_1 * (fp (a1 φ Ψ i x)) (a1 φ Ψ i_1 x) - ↑(Nat.factorial 9) * ∑ i ∈ range nk, ∑ i_1 ∈ range n, ∑ i_2 ∈ range n, kk i i_1 i_2 * (fp ((an (⋯.M (φ i_1)) x) Ψ)) (a1 φ Ψ i_2 x)) ≤ … - ↑(Nat.factorial 10) * (μ * (fp Ψ) Ψ)
  --> b : ↑(Nat.factorial 8) * ∑ i, ∑ i_1, ∑ i_2 ∈ range n, ∑ i_3 ∈ range n, ∑ i_4 ∈ range n, ∑ i_5 ∈ range n, X i_2 i_3 i_4 i_5 * (fp (a2 φ Ψ i_2 i i_3 i_1)) (a2 φ Ψ i_4 i i_5 i_1) ≤ …
  simp only [Y1, X2, S4, S2, ga, Ga, Fintype.sum_bool, mul_add, sum_add_distrib] at a b c ⊢
  simp only [Nat.factorial] at a b c; push_cast at a b c; linarith
structure Ok (u : Space → ℝ) : Prop where
  d : ContDiff ℝ (⊤:ℕ∞) u
  n : Nc u
  D : ∀ k, Nc (pd k u)
  t : Nc fun x => tr x * u x
lemma Cc.ok {u} (h : Cc u) : Ok u := ⟨h.d, h.nc, fun _ => (h.der _).nc, h.mul (by unfold tr; /-> ⊢ Continuous fun x => ∑ k, (om k * x.ofLp k) ^ 2 / 2 -/ fun_prop)⟩
lemma pd_sum {ι} (s : Finset ι) (c : ι → ℝ) {u : ι → Space → ℝ} (h : ∀ i, ContDiff ℝ (⊤:ℕ∞) (u i)) (k x) : pd k (fun y => ∑ i ∈ s, c i * u i y) x = ∑ i ∈ s, c i * pd k (u i) x := by
  simp only [← pd_cm]; unfold pd; rw [fderiv_fun_sum fun i _ => ((h i).differentiable (by simp) x).const_mul _]; /-> ⊢ (∑ i ∈ s, fderiv ℝ (fun y => c i * u i y) x) (ek k) = ∑ x_1 ∈ s, (fderiv ℝ (fun y => c x_1 * u x_1 y) x) (ek k) -/ simp
lemma Ok.sum {ι : Type} (s : Finset ι) (c : ι → ℝ) {u : ι → Space → ℝ} (h : ∀ i, Ok (u i)) : Ok fun y => ∑ i ∈ s, c i * u i y :=
  ⟨ContDiff.sum fun i _ => contDiff_const.mul (h i).d, .sum fun i => (h i).n.cm _, fun k => (Nc.sum fun i => ((h i).D k).cm (c i)).eq (pd_sum s c (fun i => (h i).d) k),
    (Nc.sum (s := s) fun i => (h i).t.cm (c i)).eq fun x => by rw [mul_sum]; /-> ⊢ ∑ i ∈ s, tr x * (c i * u i x) = ∑ i ∈ s, c i * (tr x * u i x) -/ sring⟩
lemma lc_f {ι : Type} (s : Finset ι) (c : ι → ℝ) (u : ι → N3) : (∑ i ∈ s, c i • u i).f = fun y => ∑ i ∈ s, c i * (u i).f y := by ext; /-> x✝ : Space  ⊢ NF.f (∑ i ∈ s, c i • u i) x✝ = ∑ i ∈ s, c i * NF.f (u i) x✝ -/ pt
lemma Ok.lc {ι : Type} (s : Finset ι) (c : ι → ℝ) {u : ι → N3} (h : ∀ i, Ok (u i).f) : Ok (∑ i ∈ s, c i • u i).f := by rw [lc_f]; /-> ⊢ Ok fun y => ∑ i ∈ s, c i * NF.f (u i) y -/ exact Ok.sum _ _ h
lemma qb_nc (κ) {V u w} (a : Bd V) (h : Ok u) (k : Ok w) : Nc (qb κ V u w) :=
  (((Nc.sum (s := univ) fun j => (h.D j).mb (k.D j).b).cm (κ/2)).add ((h.t.add (a.nc h.n)).mb k.n.b)).eq fun x => by unfold qb; /-> ⊢ κ / 2 * ∑ k, pd k u x * pd k w x + (tr x + V x) * (u x * w x) = κ / 2 * ∑ i, pd i u x * pd i w x + (tr x * u x + V x * u x) * w x -/ ring
lemma qb_comm (κ V u w) : qb κ V u w = qb κ V w u := by ext; simp only [qb, Fin.sum_univ_three]; /-> x✝ : Space  ⊢ κ / 2 * (pd 0 u x✝ * pd 0 w x✝ + pd 1 u x✝ * pd 1 w x✝ + pd 2 u x✝ * pd 2 w x✝) + (tr x✝ + V x✝) * (u x✝ * w x✝) = κ / 2 * (pd 0 w x✝ * pd 0 u x✝ + pd 1 w x✝ * pd 1 u x✝ + pd 2 w x✝ * pd 2 u x✝) + (tr x✝ + V x✝) * (w x✝ * u x✝) -/ ring
lemma qf_comm (κ V u w) : qf κ V u w = qf κ V w u := by rw [qf, qb_comm]; /-> ⊢ ∫ (x : Space), qb κ V w u x = qf κ V w u -/ rfl
lemma qb_sum {ι} (s : Finset ι) (c : ι → ℝ) {u : ι → Space → ℝ} (h : ∀ i, Ok (u i)) (κ V w x) : qb κ V (fun y => ∑ i ∈ s, c i * u i y) w x = ∑ i ∈ s, c i * qb κ V (u i) w x := by
  simp only [qb, pd_sum s c fun i => (h i).d, Fin.sum_univ_three, sum_mul, ← sum_add_distrib, mul_sum]; /-> ⊢ ∑ x_1 ∈ s, (κ / 2 * (c x_1 * pd 0 (u x_1) x * pd 0 w x + c x_1 * pd 1 (u x_1) x * pd 1 w x + c x_1 * pd 2 (u x_1) x * pd 2 w x) + (tr x + V x) * (c x_1 * u x_1 x * w x)) = ∑ x_1 ∈ s, c x_1 * (κ / 2 * (pd 0 (u x_1) x * pd 0 w x + pd 1 (u x_1) x * pd 1 w x + pd 2 (u x_1) x * pd 2 w x) + (tr x + V x) * (u x_1 x * w x)) -/ sring
lemma qb_sum2 {ι} (s : Finset ι) (c : ι → ℝ) {u : ι → Space → ℝ} (h : ∀ i, Ok (u i)) (κ V x) : qb κ V (fun y => ∑ i ∈ s, c i * u i y) (fun y => ∑ i ∈ s, c i * u i y) x = ∑ i ∈ s, ∑ j ∈ s, c i * c j * qb κ V (u i) (u j) x := by
  rw [qb_sum s c h]; refine sum_congr rfl fun i _ => ?_; rw [qb_comm, qb_sum s c h, mul_sum]; /-> i : ι;  x✝ : i ∈ s  ⊢ ∑ i_1 ∈ s, c i * (c i_1 * qb κ V (u i_1) (u i) x) = ∑ j ∈ s, c i * c j * qb κ V (u i) (u j) x -/ exact sum_congr rfl fun j _ => by rw [qb_comm]; /-> j : ι;  x✝ : j ∈ s  ⊢ c i * (c j * qb κ V (u i) (u j) x) = c i * c j * qb κ V (u i) (u j) x -/ ring
lemma Gd.sum {ι : Type} (s : Finset ι) (c : ι → ℝ) {u : ι → CS → ℝ} (h : ∀ i, Gd (u i)) : Gd fun y => ∑ i ∈ s, c i * u i y :=
  ⟨ContDiff.sum fun i _ => contDiff_const.mul (h i).d, .sum fun i => (h i).n.cm _, fun j k => (Nc.sum fun i => ((h i).D j k).cm (c i)).eq fun x => pd_sum s c (fun i => (h i).d.comp (contDiff_update _ x j)) k _,
    fun j => (Nc.sum (s := s) fun i => ((h i).t j).cm (c i)).eq fun x => by rw [mul_sum]; /-> ⊢ ∑ i ∈ s, _root_.tr (x j) * (c i * u i x) = ∑ i ∈ s, c i * (_root_.tr (x j) * u i x) -/ sring⟩
lemma Nc.pi {α : Type} [MeasureSpace α] [SigmaFinite (volume : Measure α)] {n} {u : Fin n → α → ℝ} (h : ∀ i, Nc (u i)) : Nc fun x : Fin n → α => ∏ i, u i (x i) :=
  ⟨.prod fun i => (h i).b.comp _, Integrable.fintype_prod fun i => (h i).i⟩
lemma Gd.pi {u : Fin 10 → Space → ℝ} (h : ∀ i, Ok (u i)) : Gd fun x => ∏ i, u i (x i) := by
  have a (i : Fin 10) {w} (n : Nc w) : Nc fun x : CS => (∏ j : Fin 9, u (i.succAbove j) (x (i.succAbove j))) * w (x i) :=
    ((n.tp (Nc.pi fun j => (h (i.succAbove j)).n)).comp (volume_preserving_piFinSuccAbove (fun _ : Fin 10 => Space) i)).eq fun _ => mul_comm _ _
  refine ⟨contDiff_prod fun i _ => (h i).d.comp (by fun_prop), .pi fun i => (h i).n, fun i k => (a i ((h i).D k)).eq fun x => ?_, fun i => (a i (h i).t).eq fun x => ?_⟩
  --> i : Fin 10;  k : Fin 3;  x : CS
  --> ⊢ DD i k (fun x => ∏ i, u i (x i)) x = (∏ j, u (i.succAbove j) (x (i.succAbove j))) * pd k (u i) (x i)
  · rw [← pd_cm, DD]; congr 1; ext y; rw [Fin.prod_univ_succAbove _ i]; /-> y : Space  ⊢ u i (Function.update x i y i) * ∏ i_1, u (i.succAbove i_1) (Function.update x i y (i.succAbove i_1)) = … * u i y -/ simp [mul_comm]
  --> i : Fin 10;  x : CS
  --> ⊢ _root_.tr (x i) * ∏ i, u i (x i) = (∏ j, u (i.succAbove j) (x (i.succAbove j))) * (_root_.tr (x i) * u i (x i))
  · rw [Fin.prod_univ_succAbove _ i]; /-> ⊢ _root_.tr (x i) * (u i (x i) * ∏ i_1, u (i.succAbove i_1) (x (i.succAbove i_1))) = … -/ ring
section
variable (φ : ℕ → N3)
def sb (m : ℕ) : Bool := decide (m < 128)
def ch (m : ℕ) := so (φ (m%128)).f (sb m)
def dt {n} (d : Fin n → ℕ) (x : Cf n) : ℝ := (Matrix.of fun i j => ch φ (d j) (x i)).det
lemma dt_eq {n} (d : Fin n → ℕ) (x) : dt φ d x = ∑ σ : Equiv.Perm (Fin n), sgn σ * ∏ i, ch φ (d (σ i)) (x i) := by
  rw [dt, ← Matrix.det_transpose, Matrix.det_apply']; /-> ⊢ ∑ σ, ↑↑(Equiv.Perm.sign σ) * ∏ i, (Matrix.of fun i j => ch φ (d j) (x i)).transpose (σ i) i = … -/ rfl
lemma dt_alt {n} (d : Fin n → ℕ) : Alt (dt φ d) := fun σ x => Matrix.det_permute σ (Matrix.of fun i j => ch φ (d j) (x i))
lemma dt_cs {n} (d : Fin (n+1) → ℕ) (a z) : dt φ d (cs a z) = ∑ i : Fin (n+1), (-1)^i.1 * ch φ (d i) a * dt φ (fun j => d (i.succAbove j)) z := Matrix.det_succ_row_zero _
lemma dt_ip {N n} (O : ON N φ) {d e : Fin n → ℕ} (a : StrictMono d) (b : StrictMono e) (hd : ∀ i, d i < 256 ∧ d i % 128 < N) (he : ∀ i, e i < 256 ∧ e i % 128 < N) :
    HI (fun x => dt φ d x * dt φ e x) (if d = e then n.factorial else 0) := by
  have N (p q) : Nc fun x => ch φ p x * ch φ q x := (so_nc _ _).mb (so_nc _ _).b
  have o (i j) : ∫ x, ch φ (d i) x * ch φ (e j) x = if d i = e j then 1 else 0 := by
    have := O _ (hd i).2 _ (he j).2; rw [ip_def] at this
    --> this : ∫ (x : Space), NF.f (φ (d i % 128)) x * NF.f (φ (e j % 128)) x = dl (d i % 128) (e j % 128)
    rw [(fin_int volB (N _ _).i).2]; have p := (hd i).1; have q := (he j).1
    --> p : d i < 256;  q : e j < 256
    --> ⊢ ∑ b, ∫ (x : Space), ch φ (d i) (x, b) * ch φ (e j) (x, b) = if d i = e j then 1 else 0
    by_cases x : d i < 128 <;> by_cases y : e j < 128 <;> simp [ch, so, sb, x, y, this, dl] <;> clear * - x y p q <;> grind
  have k (σ τ : Equiv.Perm (Fin n)) : (∀ i, d (σ i) = e (τ i)) ↔ d = e ∧ σ = τ := by
    refine ⟨fun h => ?_, by rintro ⟨rfl, rfl⟩; /-> b : StrictMono d;  he : ∀ (i : Fin n), d i < 256 ∧ d i % 128 < N✝;  o : ∀ (i j : Fin n), ∫ (x : SX), ch φ (d i) x * ch φ (d j) x = if d i = d j then 1 else 0  ⊢ ∀ (i : Fin n), d (σ i) = d (σ i) -/ simp⟩
    --> h : ∀ (i : Fin n), d (σ i) = e (τ i)  ⊢ d = e ∧ σ = τ
    obtain rfl : d = e := (a.range_inj b).1 (by rw [← σ.surjective.range_comp d, ← τ.surjective.range_comp e]; /-> ⊢ Set.range (d ∘ ⇑σ) = Set.range (e ∘ ⇑τ) -/ exact congrArg _ (funext h))
    --> ⊢ d = d ∧ σ = τ
    exact ⟨rfl, Equiv.ext fun i => a.injective (h i)⟩
  have p (σ τ : Equiv.Perm (Fin n)) : HI (fun x : Cf n => ∏ i, (ch φ (d (σ i)) (x i) * ch φ (e (τ i)) (x i))) (if d = e ∧ σ = τ then 1 else 0) :=
    ⟨(Nc.pi fun i => N _ _).i, (integral_fintype_prod_volume_eq_prod fun i x => ch φ (d (σ i)) x * ch φ (e (τ i)) x).trans (by simp only [o, Fintype.prod_boole, k]; try congr)⟩
  refine (HI.sum univ fun σ _ => HI.sum univ fun τ _ => (p σ τ).cm (sgn σ * sgn τ)).eq (fun x => ?_) ?_
  --> x : Cf n
  --> ⊢ dt φ d x * dt φ e x = ∑ i, ∑ i_1, sgn i * sgn i_1 * ∏ i_2, ch φ (d (i i_2)) (x i_2) * ch φ (e (i_1 i_2)) (x i_2)
  · simp only [dt_eq, sum_mul_sum, prod_mul_distrib]; /-> ⊢ ∑ i, ∑ j, (sgn i * ∏ i_1, ch φ (d (i i_1)) (x i_1)) * (sgn j * ∏ i, ch φ (e (j i)) (x i)) = ∑ x_1, ∑ x_2, sgn x_1 * sgn x_2 * ((∏ x_3, ch φ (d (x_1 x_3)) (x x_3)) * ∏ x_3, ch φ (e (x_2 x_3)) (x x_3)) -/ sring
  --> ⊢ (if d = e then ↑n.factorial else 0) = ∑ i, ∑ i_1, sgn i * sgn i_1 * if d = e ∧ i = i_1 then 1 else 0
  · by_cases h : d = e <;> simp [h, ← pow_two, sgn_sq, Fintype.card_perm]
lemma hi_two {K : Space × Space → ℝ} {H : Cf 8 → ℝ} {a b} (k : HI K a) (h : HI H b) (f g : Bool → ℝ) :
    HI (fun x : Cf 10 => f (x 0).2 * g (x 1).2 * K ((x 0).1, (x 1).1) * H (Fin.tail (Fin.tail x))) ((∑ s, f s) * (∑ s, g s) * a * b) := by
  have : SigmaFinite (volume : Measure (Space × Space)) := inferInstanceAs (SigmaFinite (Measure.prod _ _))
  have m1 : MeasurePreserving (fun p : SX × SX => ((p.1.1,p.2.1),(p.1.2,p.2.2))) :=
    (((volume_preserving_finTwoArrow Space).prod (volume_preserving_finTwoArrow Bool)).comp (volume_measurePreserving_arrowProdEquivProdArrow Space Bool (Fin 2))).comp (volume_preserving_finTwoArrow SX).symm
  have m2 : MeasurePreserving (fun x : Cf 10 => ((x 0, x 1), Fin.tail (Fin.tail x))) :=
    (volume_preserving_prodAssoc (α₁ := SX) (β₁ := SX) (γ₁ := Cf 8)).symm.comp (((MeasurePreserving.id volume).prod (volume_preserving_piFinSuccAbove (fun _ : Fin 9 => SX) 0)).comp (volume_preserving_piFinSuccAbove (fun _ : Fin 10 => SX) 0))
  have c {α β : Type} [MeasureSpace α] [MeasureSpace β] {u : β → α} (m : MeasurePreserving u) {f : α → ℝ} {a : ℝ} (h : HI f a) : HI (fun x => f (u x)) a :=
    ⟨by have := m.integrable_comp_of_integrable h.1; exact this, by rw [← h.2, ← m.map_eq, integral_map m.measurable.aemeasurable (by rw [m.map_eq]; /-> k : HI K a✝;  α β : Type;  u : β → α;  m : MeasurePreserving u volume volume;  f : α → ℝ;  h : HI f a  ⊢ AEStronglyMeasurable f volume -/ exact h.1.1)]⟩
  have t {α β : Type} [MeasureSpace α] [MeasureSpace β] [SFinite (volume : Measure α)] [SFinite (volume : Measure β)] {f : α → ℝ} {g : β → ℝ} {a b} (h : HI f a) (k : HI g b) : HI (fun x : α × β => f x.1 * g x.2) (a*b) :=
    ⟨h.1.mul_prod k.1, by rw [← h.2, ← k.2]; /-> k✝ : HI K a✝;  h✝ : HI H b✝;  α β : Type;  f : α → ℝ;  g : β → ℝ;  h : HI f a;  k : HI g b  ⊢ ∫ (x : α × β), (fun x => f x.1 * g x.2) x = (∫ (x : α), f x) * ∫ (x : β), g x -/ exact integral_prod_mul _ _⟩
  exact (c m2 (t (c m1 (t k (t ⟨.of_finite, iB f⟩ ⟨.of_finite, iB g⟩))) h)).eq (fun x => by dsimp only; ring) (by ring)
def ME (κ : ℝ) (V : Space → ℝ) {v} (b : Rad v) (p q r s : ℕ) : ℝ := if (p < 128 ↔ r < 128) ∧ (q < 128 ↔ s < 128) then
  10 * (qf κ V (φ (p%128)).f (φ (r%128)).f * ip (φ (q%128)) (φ (s%128))) + 45 * Er b (mu2 (φ (p%128)) (φ (r%128))) (mu2 (φ (q%128)) (φ (s%128))) else 0
lemma upper_ci {N κ V v} (O : ON N φ) (ok : ∀ p, Ok (φ p).f) (a : Bd V) (b : Rad v) (nD nT : ℕ) (d : ℕ → Fin 10 → ℕ) (c w : ℕ → ℝ) (p q : ℕ → ℕ) (K : ℕ → Fin 8 → ℕ)
    (hs : ∀ D < nD, ∀ i, d D i < 128 ↔ i.1 < 5) (hK : ∀ t < nT, StrictMono (K t) ∧ ∀ i, K t i < 256 ∧ K t i % 128 < N)
    (ex : ∀ F : ℕ → ℕ → (Fin 8 → ℕ) → ℝ, ∑ D ∈ range nD, ∑ i : Fin 10, ∑ j : Fin 9, c D * (-1)^(i.1+j.1) * F (d D i) (d D (i.succAbove j)) (fun k => d D (i.succAbove (j.succAbove k))) = ∑ t ∈ range nT, w t * F (p t) (q t) (K t))
    (l : S2 nT (fun t u => if K t = K u then w t * w u * ME φ κ V b (p t) (q t) (p u) (q u) else 0) < 0) : ∃ φ, Cc φ ∧ Pauli 5 φ ∧ En κ V v φ < 0 := by
  let Ψ (x : Cf 10) := ∑ D ∈ range nD, c D * dt φ (d D) x
  have G (s) : Gd (sp Ψ s) := Gd.sum _ _ fun D => by
    --> s : SS;  D : ℕ  ⊢ Gd fun y => dt φ (d D) fun i => (y i, s i)
    simp only [dt_eq, ch, so, prod_mul_distrib, mul_comm (∏ i, NF.f _ _), ← mul_assoc]
    --> ⊢ Gd fun y => ∑ x, (sgn x * ∏ x_1, if s x_1 = sb (d D (x x_1)) then 1 else 0) * ∏ i, NF.f (φ (d D (x i) % 128)) (y i)
    have := Gd.sum univ (fun σ : Equiv.Perm (Fin 10) => sgn σ * ∏ i, if s i = sb (d D (σ i)) then (1:ℝ) else 0) fun σ => Gd.pi (u := fun i => (φ (d D (σ i) % 128)).f) fun i => ok _
    --> this : Gd fun y => ∑ i, (sgn i * ∏ i_1, if s i_1 = sb (d D (i i_1)) then 1 else 0) * ∏ i_1, NF.f (φ (d D (i i_1) % 128)) (y i_1)
    exact this
  refine upper_sp (Ψ := Ψ) (fun σ x => by simp only [Ψ, dt_alt φ _ σ, mul_sum]; sring) (fun s h x => sum_eq_zero fun D m => ?_) G a b ?_
  --> s : SS;  h : ∀ (σ : Equiv.Perm (Fin 10)), s ∘ ⇑σ ≠ s0;  x : CS;  D : ℕ;  m : D ∈ range nD
  --> ⊢ (c D * dt φ (d D) fun i => (x i, s i)) = 0
  · rw [dt_eq, sum_eq_zero fun σ _ => ?_, mul_zero]
    --> σ : Equiv.Perm (Fin 10);  x✝ : σ ∈ univ  ⊢ sgn σ * ∏ i, ch φ (d D (σ i)) (x i, s i) = 0
    obtain ⟨i, e⟩ := Function.ne_iff.1 (h σ.symm)
    --> i : Fin 10;  e : (s ∘ ⇑(Equiv.symm σ)) i ≠ s0 i
    rw [prod_eq_zero (mem_univ (σ.symm i)), mul_zero]
    --> ⊢ ch φ (d D (σ ((Equiv.symm σ) i))) (x ((Equiv.symm σ) i), s ((Equiv.symm σ) i)) = 0
    simp only [ch, so, sb, hs D (mem_range.1 m), Equiv.apply_symm_apply]; erw [if_neg e]; /-> ⊢ NF.f (φ (d D i % 128)) (x ((Equiv.symm σ) i)) * 0 = 0 -/ simp
  --> ⊢ Red κ V v Ψ < 0
  let I (m : ℕ) (σ : Bool) : ℝ := if σ = sb m then 1 else 0
  have e (x σ y τ z) : Ψ (cs (x,σ) (cs (y,τ) z)) = ∑ t ∈ range nT, (w t * I (p t) σ * I (q t) τ * (φ (q t%128)).f y * dt φ (K t) z) * (φ (p t%128)).f x := by
    refine Eq.trans ?_ ((ex fun p q K => ch φ p (x,σ) * ch φ q (y,τ) * dt φ K z).trans ?_)
    --> ⊢ Ψ (cs (x, σ) (cs (y, τ) z)) = ∑ D ∈ range nD, ∑ i, ∑ j, c D * (-1) ^ (↑i + ↑j) * (ch φ (d D i) (x, σ) * ch φ (d D (i.succAbove j)) (y, τ) * dt φ (fun k => d D (i.succAbove (j.succAbove k))) z)
    · simp only [Ψ, dt_cs, mul_sum]; /-> ⊢ ∑ x_1 ∈ range nD, ∑ x_2, ∑ i, c x_1 * ((-1) ^ ↑x_2 * ch φ (d x_1 x_2) (x, σ) * ((-1) ^ ↑i * ch φ (d x_1 (x_2.succAbove i)) (y, τ) * dt φ (fun j => d x_1 (x_2.succAbove (i.succAbove j))) z)) = … -/ sring
    --> ⊢ ∑ t ∈ range nT, w t * (ch φ (p t) (x, σ) * ch φ (q t) (y, τ) * dt φ (K t) z) = …
    · simp only [ch, so, I]; /-> ⊢ ∑ t ∈ range nT, w t * ((NF.f (φ (p t % 128)) x * if σ = sb (p t) then 1 else 0) * (NF.f (φ (q t % 128)) y * if τ = sb (q t) then 1 else 0) * dt φ (K t) z) = ∑ x_1 ∈ range nT, ((w x_1 * if σ = sb (p x_1) then 1 else 0) * if τ = sb (q x_1) then 1 else 0) * NF.f (φ (q x_1 % 128)) y * dt φ (K x_1) z * NF.f (φ (p x_1 % 128)) x -/ sring
  have k (p q r s : ℕ) := ((hi ((qb_nc κ a (ok p) (ok r)).tp (mu2 (φ q) (φ s)).nc).i).cm 10).add ((hi (Bd.nc b ((mu2 (φ p) (φ r)).nc.tp (mu2 (φ q) (φ s)).nc)).i).cm 45)
  --> k : ∀ (p q r s : ℕ), HI (fun x => 10 * (qb κ V (NF.f (φ p)) (NF.f (φ r)) x.1 * ((mu2 (φ q)) (φ s)).f x.2) + 45 * (v (d2 x.1 x.2) * (((mu2 (φ p)) (φ r)).f x.1 * ((mu2 (φ q)) (φ s)).f x.2))) ((10 * ∫ (x : Space × Space), qb κ V (NF.f (φ p)) (NF.f (φ r)) x.1 * ((mu2 (φ q)) (φ s)).f x.2) + 45 * ∫ (x : Space × Space), v (d2 x.1 x.2) * (((mu2 (φ p)) (φ r)).f x.1 * ((mu2 (φ q)) (φ s)).f x.2))
  have H := HI.sum (range nT) fun t m => HI.sum (range nT) fun u n => (hi_two (k (p t%128) (q t%128) (p u%128) (q u%128)) (dt_ip φ O (hK t (mem_range.1 m)).1 (hK u (mem_range.1 n)).1 (hK t (mem_range.1 m)).2 (hK u (mem_range.1 n)).2) (fun σ => I (p t) σ * I (p u) σ) (fun σ => I (q t) σ * I (q u) σ)).cm (w t * w u)
  have R := ((hi (f := oneS κ V 0 Ψ) (sp_nc fun s => (G s).one κ a 0).1.i).cm 10).add ((hi ((b.at (fun x : Cf 10 => (x 0).1) fun x => (x 1).1).int (Nc.sq (f := Ψ) (sp_nc fun s => (G s).n).1).i)).cm 45)
  --> R : HI (fun x => 10 * oneS κ V 0 Ψ x + 45 * (v (d2 (x 0).1 (x 1).1) * Ψ x ^ 2)) ((10 * ∫ (x : Cf 10), oneS κ V 0 Ψ x) + 45 * ∫ (x : Cf 10), v (d2 (x 0).1 (x 1).1) * Ψ x ^ 2)
  refine lt_of_eq_of_lt (R.2.symm.trans (H.eq (fun x => ?_) ?_).2) (mul_neg_of_pos_of_neg (show (0:ℝ) < Nat.factorial 8 by positivity) l) <;> clear H R
  --> x : Cf 10  ⊢ (long)
  · obtain ⟨⟨x, σ⟩, z, rfl⟩ := cs_ex x; obtain ⟨⟨y, τ⟩, z, rfl⟩ := cs_ex z
    --> x : Space;  σ : Bool;  y : Space;  τ : Bool;  z : Cf 8  ⊢ (long)
    rw [show Fin.tail (Fin.tail (cs (x,σ) (cs (y,τ) z))) = z from rfl]
    simp only [oneS_cs, e, cs0, cs1, mu2_f]; rw [qb_sum2 _ _ fun _ => ok _, pow_two, sum_mul_sum]
    simp only [mul_sum, ← sum_add_distrib]; sring
  · have i (m n) : ∑ σ, I m σ * I n σ = if (m < 128 ↔ n < 128) then 1 else 0 := by
      by_cases x : m < 128 <;> by_cases y : n < 128 <;> simp [I, sb, x, y]
    simp only [i]; simp only [S2, mul_sum]; refine scg fun t _ => scg fun u _ => ?_
    --> t : ℕ;  x✝¹ : t < nT;  u : ℕ;  x✝ : u < nT  ⊢ (long)
    rw [← Er_def b, Measure.volume_eq_prod, integral_prod_mul]; simp only [ME, qf, ip_def, mu2_f, ite_and]; split_ifs <;> ring
end
end
end
section
open MeasureTheory Finset Real
set_option maxHeartbeats 1000000
noncomputable section
def v3 (a b c : ℝ) : Space := !₂[a,b,c]
@[simp] lemma v30 (a b c) : v3 a b c 0 = a := rfl
@[simp] lemma v31 (a b c) : v3 a b c 1 = b := rfl
@[simp] lemma v32 (a b c) : v3 a b c 2 = c := rfl
lemma d2_3 (x y) : d2 x y = (x 0 - y 0)^2 + (x 1 - y 1)^2 + (x 2 - y 2)^2 := Fin.sum_univ_three _
lemma hi3 {f : Fin 3 → ℝ → ℝ} {a : Fin 3 → ℝ} (h : ∀ k, HI (f k) (a k)) : HI (fun x : Space => ∏ k, f k (x k)) (∏ k, a k) := by
  have m := EuclideanSpace.volume_preserving_symm_measurableEquiv_toLp (Fin 3)
  have := m.integrable_comp_of_integrable (Integrable.fintype_prod fun k => (h k).1)
  exact ⟨this, (m.integral_comp' fun x => ∏ k, f k (x k)).trans ((integral_fintype_prod_volume_eq_prod f).trans (prod_congr rfl fun k _ => (h k).2))⟩
def mm (s : ℝ) (n : ℕ) : ℝ := if n = 0 then 1 else if n = 2 then s else if n = 4 then 3*s^2 else 0
lemma g1i {p : ℝ} (h : 0 < p) (n : ℕ) : Integrable fun x : ℝ => x^n * exp (-p*x^2) := …  -- left out, as it's much like another proof
lemma g1d (p x : ℝ) : HasDerivAt (fun x => exp (-p*x^2)) (-2*p*x*exp (-p*x^2)) x := ((hasDerivAt_pow 2 x).const_mul (-p)).exp.congr_deriv (by simp; ring)
lemma g1m {p : ℝ} (h : 0 < p) (n : ℕ) (l : n < 5) : HI (fun x : ℝ => x^n * exp (-p*x^2)) (√(π/p) * mm (1/(2*p)) n) := by
  have r (n : ℕ) : ∫ x : ℝ, x^(n+1) * exp (-p*x^2) = n/(2*p) * ∫ x : ℝ, x^(n-1) * exp (-p*x^2) := by
    have a := ((hi (g1i h (n-1))).cm n).sub ((hi (g1i h (n+1))).cm (2*p))
    --> a : HI (fun x => ↑n * (x ^ (n - 1) * rexp (-p * x ^ 2)) - 2 * p * (x ^ (n + 1) * rexp (-p * x ^ 2))) ((↑n * ∫ (x : ℝ), x ^ (n - 1) * rexp (-p * x ^ 2)) - 2 * p * ∫ (x : ℝ), x ^ (n + 1) * rexp (-p * x ^ 2))
    have := a.2.symm.trans (integral_eq_zero_of_hasDerivAt_of_integrable (fun x => ((hasDerivAt_pow n x).fun_mul (g1d p x)).congr_deriv (by ring)) a.1 (g1i h n))
    --> this : (↑n * ∫ (x : ℝ), x ^ (n - 1) * rexp (-p * x ^ 2)) - 2 * p * ∫ (x : ℝ), x ^ (n + 1) * rexp (-p * x ^ 2) = 0
    rw [div_mul_eq_mul_div, eq_div_iff (by positivity)]; /-> ⊢ (∫ (x : ℝ), x ^ (n + 1) * rexp (-p * x ^ 2)) * (2 * p) = ↑n * ∫ (x : ℝ), x ^ (n - 1) * rexp (-p * x ^ 2) -/ linarith
  have z : ∫ x : ℝ, x^0 * exp (-p*x^2) = √(π/p) := by simpa using integral_gaussian p
  refine ⟨g1i h n, ?_⟩
  --> ⊢ ∫ (x : ℝ), (fun x => x ^ n * rexp (-p * x ^ 2)) x = √(π / p) * mm (1 / (2 * p)) n
  interval_cases n
  --> l : 0 < 5  ⊢ ∫ (x : ℝ), (fun x => x ^ 0 * rexp (-p * x ^ 2)) x = √(π / p) * mm (1 / (2 * p)) 0
  · rw [z]; /-> ⊢ √(π / p) = √(π / p) * mm (1 / (2 * p)) 0 -/ simp [mm]
  --> l : 1 < 5  ⊢ ∫ (x : ℝ), (fun x => x ^ 1 * rexp (-p * x ^ 2)) x = √(π / p) * mm (1 / (2 * p)) 1
  · rw [r 0]; /-> ⊢ ↑0 / (2 * p) * ∫ (x : ℝ), x ^ (0 - 1) * rexp (-p * x ^ 2) = √(π / p) * mm (1 / (2 * p)) 1 -/ simp [mm]
  --> l : 2 < 5  ⊢ ∫ (x : ℝ), (fun x => x ^ 2 * rexp (-p * x ^ 2)) x = √(π / p) * mm (1 / (2 * p)) 2
  · rw [r 1]; erw [z]; simp [mm]; /-> ⊢ p⁻¹ * 2⁻¹ * √(π / p) = √(π / p) * (p⁻¹ * 2⁻¹) -/ ring
  --> l : 3 < 5  ⊢ ∫ (x : ℝ), (fun x => x ^ 3 * rexp (-p * x ^ 2)) x = √(π / p) * mm (1 / (2 * p)) 3
  · rw [r 2]; erw [r 0]; /-> ⊢ ↑2 / (2 * p) * (↑0 / (2 * p) * ∫ (x : ℝ), x ^ (0 - 1) * rexp (-p * x ^ 2)) = √(π / p) * mm (1 / (2 * p)) 3 -/ simp [mm]
  --> l : 4 < 5  ⊢ ∫ (x : ℝ), (fun x => x ^ 4 * rexp (-p * x ^ 2)) x = √(π / p) * mm (1 / (2 * p)) 4
  · rw [r 3]; erw [r 1, z]; simp [mm]; /-> ⊢ 3 / (2 * p) * (p⁻¹ * 2⁻¹ * √(π / p)) = √(π / p) * (3 * (p⁻¹ * 2⁻¹) ^ 2) -/ ring
def cg (p : ℝ) (C x : Space) : ℝ := exp (-p * d2 x C)
def Z0 (p : ℝ) := π/p * √(π/p)
lemma cg_mom {p : ℝ} (h : 0 < p) (C : Space) (n : Fin 3 → ℕ) (l : ∀ k, n k < 5) : HI (fun x => (∏ k, (x k - C k)^n k) * cg p C x) (Z0 p * ∏ k, mm (1/(2*p)) (n k)) := by
  refine (hi3 (f := fun k x => (x - C k)^n k * exp (-p*(x - C k)^2)) fun k => ⟨(g1m h _ (l k)).1.comp_sub_right (C k), (integral_sub_right_eq_self _ (C k)).trans (g1m h _ (l k)).2⟩).eq (fun x => ?_) ?_
  --> x : Space  ⊢ … = ∏ k, (x.ofLp k - C.ofLp k) ^ n k * rexp (-p * (x.ofLp k - C.ofLp k) ^ 2)
  · rw [prod_mul_distrib, ← exp_sum, ← mul_sum]; /-> ⊢ … = (∏ x_1, (x.ofLp x_1 - C.ofLp x_1) ^ n x_1) * rexp (-p * ∑ i, (x.ofLp i - C.ofLp i) ^ 2) -/ rfl
  --> ⊢ Z0 p * ∏ k, mm (1 / (2 * p)) (n k) = ∏ k, √(π / p) * mm (1 / (2 * p)) (n k)
  · rw [prod_mul_distrib, Fin.prod_const, pow_succ, sq_sqrt (by positivity)]; /-> ⊢ Z0 p * ∏ k, mm (1 / (2 * p)) (n k) = π / p * √(π / p) * ∏ x, mm (1 / (2 * p)) (n x) -/ rfl
lemma cg_hi {p : ℝ} (h : 0 < p) (C) : HI (cg p C) (Z0 p) := (cg_mom h C 0 (by simp)).eq (by simp) (by simp [mm])
lemma cg_pos (p C x) : 0 < cg p C x := exp_pos _
lemma cg_bd {p : ℝ} (h : 0 ≤ p) (C) : Bd (cg p C) := ⟨Continuous.measurable (by unfold cg; fun_prop), 1, fun x => by
  --> ⊢ |cg p C x| ≤ 1
  rw [abs_of_pos (cg_pos ..), cg, exp_le_one_iff]; /-> ⊢ -p * d2 x C ≤ 0 -/ nlinarith [d2_pos x C]⟩
lemma cg_nc {p : ℝ} (h : 0 < p) (C) : Nc (cg p C) := ⟨cg_bd h.le C, (cg_hi h C).1⟩
lemma cg_mul {p q : ℝ} (h : 0 < p+q) (A B x) : cg p A x * cg q B x = exp (-(p*q/(p+q)) * d2 A B) * cg (p+q) ((p+q)⁻¹ • (p•A+q•B)) x := by
  simp only [cg, ← exp_add, d2_3]; congr 1; simp; field_simp; ring
lemma cg_cg {p q : ℝ} (h : 0 < p+q) (A B) : HI (fun x => cg p A x * cg q B x) (Z0 (p+q) * cg (p*q/(p+q)) B A) :=
  ((cg_hi h _).cm _).eq (cg_mul h A B) (mul_comm _ _)
/-- Gaussians in natural parameters. -/
def gs (p a b c : ℝ) (x : Space) : ℝ := exp (-p*(x 0^2 + x 1^2 + x 2^2) + 2*(a * x 0 + b * x 1 + c * x 2))
def ZG (p a b c : ℝ) := Z0 p * exp ((a*a+b*b+c*c)/p)
lemma gs_mul (p a b c q d e f x) : gs p a b c x * gs q d e f x = gs (p+q) (a+d) (b+e) (c+f) x := by simp only [gs, ← exp_add]; congr 1; /-> ⊢ -p * (x.ofLp 0 ^ 2 + x.ofLp 1 ^ 2 + x.ofLp 2 ^ 2) + 2 * (a * x.ofLp 0 + b * x.ofLp 1 + c * x.ofLp 2) + (-q * (x.ofLp 0 ^ 2 + x.ofLp 1 ^ 2 + x.ofLp 2 ^ 2) + 2 * (d * x.ofLp 0 + e * x.ofLp 1 + f * x.ofLp 2)) = -(p + q) * (x.ofLp 0 ^ 2 + x.ofLp 1 ^ 2 + x.ofLp 2 ^ 2) + 2 * ((a + d) * x.ofLp 0 + (b + e) * x.ofLp 1 + (c + f) * x.ofLp 2) -/ ring
lemma gs_cg {p : ℝ} (h : 0 < p) (a b c x) : gs p a b c x = exp ((a*a+b*b+c*c)/p) * cg p (v3 (a/p) (b/p) (c/p)) x := by
  simp only [gs, cg, ← exp_add, d2_3]; congr 1; simp; field_simp; /-> ⊢ p * (-(p * (x.ofLp 0 ^ 2 + x.ofLp 1 ^ 2 + x.ofLp 2 ^ 2)) + 2 * (x.ofLp 0 * a + x.ofLp 1 * b + x.ofLp 2 * c)) = a ^ 2 + b ^ 2 + c ^ 2 + -((p * x.ofLp 0 - a) ^ 2 + (p * x.ofLp 1 - b) ^ 2 + (p * x.ofLp 2 - c) ^ 2) -/ ring
lemma cg_gs (p a b c x) : cg p (v3 a b c) x = exp (-p*(a*a+b*b+c*c)) * gs p (p*a) (p*b) (p*c) x := by
  simp only [gs, cg, ← exp_add, d2_3]; congr 1; simp; /-> ⊢ -(p * ((x.ofLp 0 - a) ^ 2 + (x.ofLp 1 - b) ^ 2 + (x.ofLp 2 - c) ^ 2)) = -(p * (a * a + b * b + c * c)) + (-(p * (x.ofLp 0 ^ 2 + x.ofLp 1 ^ 2 + x.ofLp 2 ^ 2)) + 2 * (p * a * x.ofLp 0 + p * b * x.ofLp 1 + p * c * x.ofLp 2)) -/ ring
lemma gs_hi {p : ℝ} (h : 0 < p) (a b c) : HI (gs p a b c) (ZG p a b c) := ((cg_hi h _).cm _).eq (gs_cg h a b c) (mul_comm _ _)
lemma gs_nc {p : ℝ} (h : 0 < p) (a b c) : Nc (gs p a b c) := ((cg_nc h _).cm _).eq (gs_cg h a b c)
def qd (c : ℝ) (u w : Fin 3 → ℝ) (x : Space) : ℝ := c + ∑ k, (u k * x k + w k * x k^2)
lemma cg_qd {p : ℝ} (h : 0 < p) (C : Space) (c u w c' u' w') : HI (fun x => qd c u w x * qd c' u' w' x * cg p C x)
    (Z0 p * ((qd c u w C + (∑ k, w k)/(2*p)) * (qd c' u' w' C + (∑ k, w' k)/(2*p)) + ∑ k, ((u k + 2*w k*C k)*(u' k + 2*w' k*C k) + w k * w' k/p)/(2*p))) := by
  let t (c : ℝ) (u w : Fin 3 → ℝ) (k i : Fin 3) : ℝ := if i = 0 then qd c u w C/3 else if i = 1 then u k + 2*w k*C k else w k
  have e (c u w x) : qd c u w x = ∑ k, ∑ i, t c u w k i * (x k - C k)^i.1 := by simp [t, qd, Fin.sum_univ_three]; ring
  refine (HI.sum univ fun k _ => HI.sum univ fun l _ => HI.sum univ fun i _ => HI.sum univ fun j _ => (cg_mom h C (fun m => (if m = k then i.1 else 0) + if m = l then j.1 else 0) fun m => by split_ifs <;> omega).cm (t c u w k i * t c' u' w' l j)).eq (fun x => ?_) ?_
  --> x : Space
  --> ⊢ … = ∑ i, ∑ i_1, ∑ i_2, ∑ i_3, t c u w i i_2 * t c' u' w' i_1 i_3 * ((∏ k, (x.ofLp k - C.ofLp k) ^ ((if k = i then ↑i_2 else 0) + if k = i_1 then ↑i_3 else 0)) * cg p C x)
  · rw [e, e]; simp only [sum_mul_sum]; simp only [sum_mul, pow_add, prod_mul_distrib, pow_ite, pow_zero, prod_ite_eq', mem_univ, if_true]; /-> ⊢ ∑ x_1, ∑ x_2, ∑ x_3, ∑ i, t c u w x_1 x_3 * (x.ofLp x_1 - C.ofLp x_1) ^ ↑x_3 * (t c' u' w' x_2 i * (x.ofLp x_2 - C.ofLp x_2) ^ ↑i) * cg p C x = ∑ x_1, ∑ x_2, ∑ x_3, ∑ x_4, t c u w x_1 x_3 * t c' u' w' x_2 x_4 * ((x.ofLp x_1 - C.ofLp x_1) ^ ↑x_3 * (x.ofLp x_2 - C.ofLp x_2) ^ ↑x_4 * cg p C x) -/ sring
  --> ⊢ Z0 p * … = ∑ i, ∑ i_1, ∑ i_2, ∑ i_3, t c u w i i_2 * t c' u' w' i_1 i_3 * (Z0 p * ∏ k, mm (1 / (2 * p)) ((if k = i then ↑i_2 else 0) + if k = i_1 then ↑i_3 else 0))
  · simp [t, Fin.sum_univ_three, Fin.prod_univ_three, mm]; ring
lemma qd_nc {p : ℝ} (h : 0 < p) (C : Space) (c u w) : Nc fun x => qd c u w x * cg p C x := by
  refine ⟨?_, ieq (cg_qd h C c u w 1 0 0).1 (by simp [qd])⟩
  --> ⊢ Bd fun x => qd c u w x * cg p C x
  have b (k) : Bd fun x => (x k - C k) * cg (p/2) C x := ⟨Continuous.measurable (by unfold cg; fun_prop), 1+2/p, fun x => by
    --> k : Fin 3;  x : Space  ⊢ |(x.ofLp k - C.ofLp k) * cg (p / 2) C x| ≤ 1 + 2 / p
    rw [abs_mul, abs_of_pos (cg_pos ..), cg, neg_mul, exp_neg, mul_inv_le_iff₀ (exp_pos _)]
    --> ⊢ |x.ofLp k - C.ofLp k| ≤ (1 + 2 / p) * rexp (p / 2 * d2 x C)
    have a : (x k - C k)^2 ≤ d2 x C := single_le_sum (f := fun k => (x k - C k)^2) (fun _ _ => sq_nonneg _) (mem_univ k)
    have d := d2_pos x C
    --> d : 0 ≤ d2 x C
    calc _ ≤ 1 + d2 x C := by nlinarith [sq_abs (x k - C k), sq_nonneg (|x k - C k| - 1)]
      _ ≤ 1 + d2 x C + (2/p + p/2*d2 x C) := le_add_of_nonneg_right (by positivity)
      _ = (1+2/p) * (p/2*d2 x C + 1) := by field_simp; /-> ⊢ (1 + d2 x C) * 2 * p + (2 ^ 2 + d2 x C * p ^ 2) = (p + 2) * (d2 x C * p + 2) -/ ring
      _ ≤ _ := by gcongr; /-> ⊢ p / 2 * d2 x C + 1 ≤ rexp (p / 2 * d2 x C) -/ exact add_one_le_exp _⟩
  have g := cg_bd (half_pos h).le C
  --> g : Bd (cg (p / 2) C)
  have e (x) : cg p C x = cg (p/2) C x^2 := by simp only [cg, pow_two, ← exp_add]; congr 1; /-> ⊢ -p * d2 x C = -(p / 2) * d2 x C + -(p / 2) * d2 x C -/ ring
  convert (g.sq.cm (qd c u w C)).add (Bd.sum (s := univ) fun k => (((b k).mul g).cm (u k + 2*w k*C k)).add ((b k).sq.cm (w k))) using 2
  --> ⊢ qd c u w x✝ * cg p C x✝ = qd c u w C * cg (p / 2) C x✝ ^ 2 + ∑ i, ((u i + 2 * w i * C.ofLp i) * ((x✝.ofLp i - C.ofLp i) * cg (p / 2) C x✝ * cg (p / 2) C x✝) + w i * ((x✝.ofLp i - C.ofLp i) * cg (p / 2) C x✝) ^ 2)
  simp only [e, qd, Fin.sum_univ_three]; ring
lemma cg_d (p C) : ContDiff ℝ (⊤:ℕ∞) (cg p C) := by unfold cg d2; fun_prop
lemma cg_pd (p C k x) : pd k (cg p C) x = -2*p*(x k - C k) * cg p C x := by
  refine (ldv (cg_d p C) x (ek k)).unique ?_
  simp only [cg, d2_ek]; exact ((hd_d2 _ _).const_mul (-p)).exp.congr_deriv (by simp; ring)
lemma q1_nc {p : ℝ} (h : 0 < p) (C : Space) (k) (a b c : ℝ) : Nc fun x => (a + b * x k + c * x k^2) * cg p C x :=
  (qd_nc h C a (Pi.single k b) (Pi.single k c)).eq fun x => by congr 1; /-> ⊢ a + b * x.ofLp k + c * x.ofLp k ^ 2 = qd a (Pi.single k b) (Pi.single k c) x -/ simp [qd, sum_add_distrib, Pi.single_apply, add_assoc]
lemma cg_ok {p : ℝ} (h : 0 < p) (C) : Ok (cg p C) := ⟨cg_d p C, cg_nc h C, fun k => (q1_nc h C k (2*p*C k) (-2*p) 0).eq fun x => by rw [cg_pd]; /-> ⊢ -2 * p * (x.ofLp k - C.ofLp k) * cg p C x = (2 * p * C.ofLp k + -2 * p * x.ofLp k + 0 * x.ofLp k ^ 2) * cg p C x -/ ring,
  (qd_nc h C 0 0 fun k => om k^2/2).eq fun x => by simp [qd, tr, mul_pow, mul_div_right_comm]⟩
def hq (κ p : ℝ) (C : Space) := qd (κ*p*(3-2*p*(C 0^2+C 1^2+C 2^2))) (fun k => 4*κ*p*p*C k) fun k => om k^2/2 - 2*κ*p*p
lemma cg_ibp {p : ℝ} (h : 0 < p) (C κ) {V u} (b : Bd V) (o : Ok u) : qf κ V (cg p C) u = ∫ x, (hq κ p C x * cg p C x + V x * cg p C x) * u x := by
  have a (k) := ((q1_nc h C k (4*p*p*C k^2-2*p) (-8*p*p*C k) (4*p*p)).mb o.n.b).add (((cg_ok h C).D k).mb (o.D k).b)
  --> a : ∀ (k : Fin 3), Nc fun x => (4 * p * p * C.ofLp k ^ 2 - 2 * p + -8 * p * p * C.ofLp k * x.ofLp k + 4 * p * p * x.ofLp k ^ 2) * cg p C x * u x + pd k (cg p C) x * pd k u x
  have z (k) : HI _ 0 := ⟨(a k).i, izero (ek k) (((cg_ok h C).D k).mb o.n.b).i (a k).i fun x => by
    --> k : Fin 3;  x : Space
    --> ⊢ HasDerivAt (fun t => pd k (cg p C) (x + t • ek k) * u (x + t • ek k)) ((4 * p * p * C.ofLp k ^ 2 - 2 * p + -8 * p * p * C.ofLp k * x.ofLp k + 4 * p * p * x.ofLp k ^ 2) * cg p C x * u x + pd k (cg p C) x * pd k u x) 0
    have := (((((hasDerivAt_id' (0:ℝ)).const_add (x k - C k)).const_mul (-2*p)).fun_mul (ldv (cg_d p C) x (ek k))).fun_mul (ldv o.d x (ek k)))
    --> this : HasDerivAt (fun i => -2 * p * (x.ofLp k - C.ofLp k + i) * cg p C (x + i • ek k) * u (x + i • ek k)) ((-2 * p * 1 * cg p C (x + 0 • ek k) + -2 * p * (x.ofLp k - C.ofLp k + 0) * (fderiv ℝ (cg p C) x) (ek k)) * u (x + 0 • ek k) + -2 * p * (x.ofLp k - C.ofLp k + 0) * cg p C (x + 0 • ek k) * (fderiv ℝ u x) (ek k)) 0
    refine (this.congr_deriv ?_).congr_of_eventuallyEq (.of_forall fun t => ?_)
    --> ⊢ (-2 * p * 1 * cg p C (x + 0 • ek k) + -2 * p * (x.ofLp k - C.ofLp k + 0) * (fderiv ℝ (cg p C) x) (ek k)) * u (x + 0 • ek k) + -2 * p * (x.ofLp k - C.ofLp k + 0) * cg p C (x + 0 • ek k) * (fderiv ℝ u x) (ek k) = … + pd k (cg p C) x * pd k u x
    · rw [← pd, ← pd]; simp only [cg_pd, zero_smul, add_zero]; /-> ⊢ (-2 * p * 1 * cg p C x + -2 * p * (x.ofLp k - C.ofLp k) * (-2 * p * (x.ofLp k - C.ofLp k) * cg p C x)) * u x + -2 * p * (x.ofLp k - C.ofLp k) * cg p C x * pd k u x = … + -2 * p * (x.ofLp k - C.ofLp k) * cg p C x * pd k u x -/ ring
    --> t : ℝ
    --> ⊢ … t = (fun i => -2 * p * (x.ofLp k - C.ofLp k + i) * cg p C (x + i • ek k) * u (x + i • ek k)) t
    · simp only [cg_pd]; congr 3; simp [ek]; /-> ⊢ x.ofLp k + t - C.ofLp k = x.ofLp k - C.ofLp k + t -/ ring⟩
  --> z : ∀ (k : Fin 3), HI (fun x => (4 * p * p * C.ofLp k ^ 2 - 2 * p + -8 * p * p * C.ofLp k * x.ofLp k + 4 * p * p * x.ofLp k ^ 2) * cg p C x * u x + pd k (cg p C) x * pd k u x) 0
  refine (((hi (qb_nc κ b (cg_ok h C) o).i).sub ((HI.sum univ fun k _ => z k).cm (κ/2))).eq (fun x => ?_) (by simp [qf])).2.symm
  --> x : Space
  --> ⊢ … = qb κ V (cg p C) u x - κ / 2 * ∑ i, ((4 * p * p * C.ofLp i ^ 2 - 2 * p + -8 * p * p * C.ofLp i * x.ofLp i + 4 * p * p * x.ofLp i ^ 2) * cg p C x * u x + pd i (cg p C) x * pd i u x)
  simp only [hq, qd, qb, tr, Fin.sum_univ_three]; ring
lemma rad_g {g : ℝ} (h : 0 ≤ g) : Rad fun t => exp (-g*t) := ⟨Continuous.measurable (by fun_prop), 1, fun x => by
  --> ⊢ |(fun t => rexp (-g * t)) (d2 x.1 x.2)| ≤ 1
  rw [abs_of_pos (exp_pos _), exp_le_one_iff]; /-> ⊢ -g * d2 x.1 x.2 ≤ 0 -/ nlinarith [d2_pos x.1 x.2]⟩
lemma cg_eri {p q g : ℝ} (hp : 0 < p) (hq : 0 < q) (hg : 0 ≤ g) (A B) : HI (fun x : Space × Space => exp (-g * d2 x.1 x.2) * (cg p A x.1 * cg q B x.2))
    (Z0 p * Z0 q * (exp (-(g * d2 A B)/(1+g*(1/p+1/q))) / ((1+g*(1/p+1/q)) * √(1+g*(1/p+1/q))))) := by
  have i := (Bd.nc (rad_g hg) ((cg_nc hp A).tp (cg_nc hq B))).i
  --> i : Integrable (fun x => (fun t => rexp (-g * t)) (d2 x.1 x.2) * (cg p A x.1 * cg q B x.2)) volume
  refine ⟨i, (integral_prod _ i).trans ?_⟩
  --> ⊢ ∫ (x : Space) (y : Space), (fun t => rexp (-g * t)) (d2 (x, y).1 (x, y).2) * (cg p A (x, y).1 * cg q B (x, y).2) = Z0 p * Z0 q * …
  have a (x) : ∫ y, exp (-g * d2 x y) * (cg p A x * cg q B y) = Z0 (g+q) * (cg p A x * cg (g*q/(g+q)) B x) :=
    (((cg_cg (p := g) (q := q) (by positivity) x B).cm (cg p A x)).eq (fun y => by simp only [cg, d2_comm y x]; ring) (by ring)).2
  simp only [a]; rw [integral_const_mul, (cg_cg (by positivity) A B).2, ← mul_assoc]
  --> ⊢ Z0 (g + q) * Z0 (p + g * q / (g + q)) * cg (p * (g * q / (g + q)) / (p + g * q / (g + q))) B A = …
  have z {a b : ℝ} (h : 0 < a) : Z0 a * Z0 b = (π/a*(π/b)) * √(π/a*(π/b)) := by rw [sqrt_mul (by positivity)]; unfold Z0; /-> ⊢ π / a * √(π / a) * (π / b * √(π / b)) = π / a * (π / b) * (√(π / a) * √(π / b)) -/ ring
  rw [z (by positivity), z hp, show π/(g+q)*(π/(p+g*q/(g+q))) = π/p*(π/q)/(1+g*(1/p+1/q)) by field_simp; ring, sqrt_div (by positivity), cg,
    show -(p*(g*q/(g+q))/(p+g*q/(g+q))) * d2 A B = -(g * d2 A B)/(1+g*(1/p+1/q)) by field_simp; /-> ⊢ -(g * d2 A B * (p * q + g * (q + p))) = -(g * (p * (g + q) + g * q) * d2 A B) -/ ring]
  --> ⊢ π / p * (π / q) / (1 + g * (1 / p + 1 / q)) * (√(π / p * (π / q)) / √(1 + g * (1 / p + 1 / q))) * … = π / p * (π / q) * √(π / p * (π / q)) * (rexp (-(g * d2 A B) / (1 + g * (1 / p + 1 / q))) / …)
  rw [← div_div]; /-> ⊢ … = … * (… / (1 + g * (1 / p + 1 / q)) / √(1 + g * (1 / p + 1 / q))) -/ ring
lemma Z0_pos {p : ℝ} (h : 0 < p) : 0 < Z0 p := by unfold Z0; positivity
-- Poincaré inequality
lemma poin1 {p : ℝ} (h : 0 < p) {f f' : ℝ → ℝ} (d : ∀ x, HasDerivAt f (f' x) x) (b : Bd f) (b' : Bd f') (c : Continuous f') :
    2*p*∫ x, (f x - f 0)^2 * exp (-p*x^2) ≤ ∫ x, f' x^2 * exp (-p*x^2) := by
  have g := integrable_exp_neg_mul_sq h
  --> g : Integrable (fun x => rexp (-p * x ^ 2)) volume
  have s (x) : f x - f 0 = x * dslope f 0 x := by simpa using (sub_smul_dslope f 0 x).symm
  have sc : Continuous (dslope f 0) := continuousOn_univ.1 ((continuousOn_dslope Filter.univ_mem).2 ⟨fun x _ => (d x).continuousAt.continuousWithinAt, (d 0).differentiableAt⟩)
  have sb : Bd (dslope f 0) := ⟨sc.measurable, b'.b.imp fun C k x => by
    --> C : ℝ;  k : ∀ (x : ℝ), |f' x| ≤ C;  x : ℝ  ⊢ |dslope f 0 x| ≤ C
    by_cases e : x = 0
    --> e : x = 0
    · simpa [e, (d 0).deriv] using k 0
    --> e : ¬x = 0
    have := convex_univ.norm_image_sub_le_of_norm_hasDerivWithin_le (fun x _ => (d x).hasDerivWithinAt) (fun x _ => k x) (Set.mem_univ 0) (Set.mem_univ x)
    --> this : ‖f x - f 0‖ ≤ C * ‖x - 0‖
    rw [s, norm_mul, sub_zero, mul_comm] at this; /-> this : ‖dslope f 0 x‖ * ‖x‖ ≤ C * ‖x‖ -/ exact le_of_mul_le_mul_right this (norm_pos_iff.2 e)⟩
  have fb := b.sub (.const (f 0))
  --> fb : Bd fun x => f x - f 0
  have fc : Continuous f := continuous_iff_continuousAt.2 fun x => (d x).continuousAt
  have i := ((hi (b'.sq.int g)).sub ((hi (fb.sq.int g)).cm (2*p))).sub (hi ((b'.sub sb).sq.int g))
  --> i : HI (fun x => f' x ^ 2 * rexp (-p * x ^ 2) - 2 * p * ((f x - f 0) ^ 2 * rexp (-p * x ^ 2)) - (f' x - dslope f 0 x) ^ 2 * rexp (-p * x ^ 2)) (((∫ (x : ℝ), f' x ^ 2 * rexp (-p * x ^ 2)) - 2 * p * ∫ (x : ℝ), (f x - f 0) ^ 2 * rexp (-p * x ^ 2)) - ∫ (x : ℝ), (f' x - dslope f 0 x) ^ 2 * rexp (-p * x ^ 2))
  have := i.2.symm.trans (integral_eq_zero_of_hasDerivAt_of_integrable (hasDerivAt_of_hasDerivAt_of_ne' (x := 0) (fun x n => by
    --> x : ℝ;  n : x ≠ 0
    --> ⊢ HasDerivAt (fun x => (f x - f 0) * dslope f 0 x * rexp (-p * x ^ 2)) (f' x ^ 2 * rexp (-p * x ^ 2) - 2 * p * ((f x - f 0) ^ 2 * rexp (-p * x ^ 2)) - (f' x - dslope f 0 x) ^ 2 * rexp (-p * x ^ 2)) x
    have := ((((d x).sub_const (f 0)).fun_pow 2).fun_div (hasDerivAt_id' x) n).fun_mul (g1d p x)
    --> this : HasDerivAt (fun i => (f i - f 0) ^ 2 / i * rexp (-p * i ^ 2)) ((↑2 * (f x - f 0) ^ (2 - 1) * f' x * x - (f x - f 0) ^ 2 * 1) / x ^ 2 * rexp (-p * x ^ 2) + (f x - f 0) ^ 2 / x * (-2 * p * x * rexp (-p * x ^ 2))) x
    refine (this.congr_deriv ?_).congr_of_eventuallyEq ((eventually_ne_nhds n).mono fun y m => ?_)
    --> ⊢ (↑2 * (f x - f 0) ^ (2 - 1) * f' x * x - (f x - f 0) ^ 2 * 1) / x ^ 2 * rexp (-p * x ^ 2) + (f x - f 0) ^ 2 / x * (-2 * p * x * rexp (-p * x ^ 2)) = … - …
    · simp only [s]; norm_num; field_simp; /-> ⊢ dslope f 0 x * (2 * f' x - dslope f 0 x + -(2 * x ^ 2 * dslope f 0 x * p)) = f' x ^ 2 - 2 * x ^ 2 * dslope f 0 x ^ 2 * p - (f' x - dslope f 0 x) ^ 2 -/ ring
    --> y : ℝ;  m : y ≠ 0  ⊢ … y = (fun i => (f i - f 0) ^ 2 / i * rexp (-p * i ^ 2)) y
    · simp only [s]; field_simp) (Continuous.continuousAt (by fun_prop)) (Continuous.continuousAt (by fun_prop))) i.1 ((fb.mul sb).int g))
  --> this : ((∫ (x : ℝ), f' x ^ 2 * rexp (-p * x ^ 2)) - 2 * p * ∫ (x : ℝ), (f x - f 0) ^ 2 * rexp (-p * x ^ 2)) - ∫ (x : ℝ), (f' x - dslope f 0 x) ^ 2 * rexp (-p * x ^ 2) = 0
  have q : 0 ≤ ∫ x, (f' x - dslope f 0 x)^2 * exp (-p*x^2) := integral_nonneg fun _ => by positivity
  linarith
section
variable {α β : Type} [MeasureSpace α] [MeasureSpace β] [SFinite (volume : Measure α)] [SFinite (volume : Measure β)] {w f : α → ℝ} {v : β → ℝ}
def PW (w : α → ℝ) := HI w 1 ∧ (∀ x, 0 ≤ w x) ∧ Measurable w
def Ex (w f : α → ℝ) := ∫ x, f x * w x
lemma PW.hi (h : PW w) (b : Bd f) : HI (fun x => f x * w x) (Ex w f) := _root_.hi (b.int h.1.1)
lemma PW.var (h : PW w) (b : Bd f) (c : ℝ) : Ex w (fun x => (f x - c)^2) = Ex w (fun x => f x^2) - Ex w f^2 + (Ex w f - c)^2 :=
  ((((h.hi b.sq).sub ((h.hi b).cm (2*c))).add (h.1.cm (c^2))).eq (fun _ => by ring) (by ring)).2
lemma PW.mono (h : PW w) {g} (b : Bd f) (c : Bd g) (l : ∀ x, f x ≤ g x) : Ex w f ≤ Ex w g :=
  integral_mono (h.hi b).1 (h.hi c).1 fun x => mul_le_mul_of_nonneg_right (l x) (h.2.1 x)
lemma PW.sub (h : PW w) {g} (b : Bd f) (c : Bd g) : Ex w (fun x => f x - g x) = Ex w f - Ex w g := (((h.hi b).sub (h.hi c)).eq (fun _ => sub_mul ..) rfl).2
lemma PW.bd (h : PW v) {f : α × β → ℝ} (b : Bd f) : Bd fun x => Ex v fun y => f (x,y) := by
  refine ⟨(b.m.mul (h.2.2.comp measurable_snd)).stronglyMeasurable.integral_prod_right'.measurable, b.b.imp fun C c x => ?_⟩
  --> C : ℝ;  c : ∀ (x : α × β), |f x| ≤ C;  x : α  ⊢ |Ex v fun y => f (x, y)| ≤ C
  refine (norm_integral_le_of_norm_le (h.1.cm C).1 (ae_of_all _ fun y => ?_) : ‖Ex v _‖ ≤ _).trans (by rw [(h.1.cm C).2, mul_one])
  --> y : β  ⊢ ‖f (x, y) * v y‖ ≤ C * v y
  rw [norm_mul, norm_of_nonneg (h.2.1 y)]; /-> ⊢ ‖f (x, y)‖ * v y ≤ C * v y -/ exact mul_le_mul_of_nonneg_right (c _) (h.2.1 y)
lemma PW.prod (h : PW w) (k : PW v) : PW fun p : α × β => w p.1 * v p.2 :=
  ⟨⟨h.1.1.mul_prod k.1.1, (integral_prod_mul _ _).trans (by rw [h.1.2, k.1.2, mul_one])⟩, fun _ => mul_nonneg (h.2.1 _) (k.2.1 _), (h.2.2.comp measurable_fst).mul (k.2.2.comp measurable_snd)⟩
def PV (w f g : α → ℝ) := Ex w (fun x => f x^2) - Ex w f^2 ≤ Ex w g
lemma PV.prod (h : PW w) (k : PW v) {f g g' : α × β → ℝ} (b : Bd f) (c : Bd g) (c' : Bd g') (p : ∀ y, PV w (fun x => f (x,y)) fun x => g (x,y)) (q : ∀ x, PV v (fun y => f (x,y)) fun y => g' (x,y)) :
    PV (fun p : α × β => w p.1 * v p.2) f fun p => g p + g' p := by
  have F {f : α × β → ℝ} (b : Bd f) : Ex w (fun x => Ex v fun y => f (x,y)) = Ex (fun p : α × β => w p.1 * v p.2) f := by
    refine Eq.trans ?_ (integral_prod _ ((h.prod k).hi b).1).symm; simp only [Ex, ← integral_mul_const]; /-> ⊢ ∫ (x : α) (a : β), f (x, a) * v a * w x = ∫ (x : α) (y : β), f (x, y) * (w x * v y) -/ exact icg fun _ => icg fun _ => by ring
  have G {f : α × β → ℝ} (b : Bd f) : Ex v (fun y => Ex w fun x => f (x,y)) = Ex (fun p : α × β => w p.1 * v p.2) f := by
    refine Eq.trans ?_ (integral_prod_symm _ ((h.prod k).hi b).1).symm; simp only [Ex, ← integral_mul_const]; /-> ⊢ ∫ (x : β) (a : α), f (a, x) * w a * v x = ∫ (y : β) (x : α), f (x, y) * (w x * v y) -/ exact icg fun _ => icg fun _ => by ring
  have B {f : α × β → ℝ} (b : Bd f) : Bd fun y => Ex w fun x => f (x,y) := h.bd (b.comp Prod.swap)
  have r := (b.sub ((B b).comp Prod.snd)).sq
  --> r : Bd fun x => (f x - Ex w fun x_1 => f (x_1, x.2)) ^ 2
  have a1 := h.mono ((k.bd b.sq).sub (k.bd b).sq) (k.bd c') q
  --> a1 : (Ex w fun x => (Ex v fun y => f (x, y) ^ 2) - (Ex v fun y => f (x, y)) ^ 2) ≤ Ex w fun x => Ex v fun y => g' (x, y)
  rw [h.sub (k.bd b.sq) (k.bd b).sq, F b.sq, F c'] at a1
  --> a1 : ((Ex (fun p => w p.1 * v p.2) fun x => f x ^ 2) - Ex w fun x => (Ex v fun y => f (x, y)) ^ 2) ≤ Ex (fun p => w p.1 * v p.2) g'
  have a2 := k.mono (B r) (B c) fun y => by dsimp only; rw [h.var (b.comp _)]; /-> y : β  ⊢ (Ex w fun x => f (x, y) ^ 2) - (Ex w fun x => f (x, y)) ^ 2 + ((Ex w fun x => f (x, y)) - Ex w fun x => f (x, y)) ^ 2 ≤ Ex w fun x => g (x, y) -/ simpa [PV] using p y
  --> a2 : (Ex v fun y => Ex w fun x => (f (x, y) - Ex w fun x_1 => f (x_1, (x, y).2)) ^ 2) ≤ Ex v fun y => Ex w fun x => g (x, y)
  rw [G r, G c] at a2
  --> a2 : (Ex (fun p => w p.1 * v p.2) fun x => (f x - Ex w fun x_1 => f (x_1, x.2)) ^ 2) ≤ Ex (fun p => w p.1 * v p.2) g
  have a3 := h.mono ((k.bd b).sub (.const (Ex v fun y => Ex w fun x => f (x,y)))).sq (k.bd r) fun x => by
    --> x : α
    --> ⊢ ((Ex v fun y => f (x, y)) - Ex v fun y => Ex w fun x => f (x, y)) ^ 2 ≤ Ex v fun y => (f (x, y) - Ex w fun x_1 => f (x_1, (x, y).2)) ^ 2
    have t := (b.comp fun y => (x,y)).sub (B b)
    --> t : Bd fun x_1 => f (x, x_1) - Ex w fun x => f (x, x_1)
    have e := k.var t (Ex v fun y => f (x,y) - Ex w fun x => f (x,y))
    --> e : (Ex v fun x_1 => ((f (x, x_1) - Ex w fun x => f (x, x_1)) - Ex v fun y => f (x, y) - Ex w fun x => f (x, y)) ^ 2) = (Ex v fun x_1 => (f (x, x_1) - Ex w fun x => f (x, x_1)) ^ 2) - (Ex v fun x_1 => f (x, x_1) - Ex w fun x => f (x, x_1)) ^ 2 + ((Ex v fun x_1 => f (x, x_1) - Ex w fun x => f (x, x_1)) - Ex v fun y => f (x, y) - Ex w fun x => f (x, y)) ^ 2
    have : (0:ℝ) ≤ _ := le_of_le_of_eq (integral_nonneg fun y => mul_nonneg (sq_nonneg _) (k.2.1 y)) e
    --> this : 0 ≤ (Ex v fun x_1 => (f (x, x_1) - Ex w fun x => f (x, x_1)) ^ 2) - (Ex v fun x_1 => f (x, x_1) - Ex w fun x => f (x, x_1)) ^ 2 + ((Ex v fun x_1 => f (x, x_1) - Ex w fun x => f (x, x_1)) - Ex v fun y => f (x, y) - Ex w fun x => f (x, y)) ^ 2
    rw [k.sub (b.comp _) (B b)] at this; /-> this : 0 ≤ … - ((Ex v fun x_1 => f (x, x_1)) - Ex v fun y => Ex w fun x => f (x, y)) ^ 2 + (((Ex v fun x_1 => f (x, x_1)) - Ex v fun y => Ex w fun x => f (x, y)) - ((Ex v fun x_1 => f (x, x_1)) - Ex v fun y => Ex w fun x => f (x, y))) ^ 2 -/ simpa using this
  --> a3 : (Ex w fun x => ((Ex v fun y => f (x, y)) - Ex v fun y => Ex w fun x => f (x, y)) ^ 2) ≤ Ex w fun x => Ex v fun y => (f (x, y) - Ex w fun x_1 => f (x_1, (x, y).2)) ^ 2
  rw [h.var (k.bd b), F r, G b, F b] at a3
  --> a3 : (Ex w fun x => (Ex v fun y => f (x, y)) ^ 2) - Ex (fun p => w p.1 * v p.2) f ^ 2 + (Ex (fun p => w p.1 * v p.2) f - Ex (fun p => w p.1 * v p.2) f) ^ 2 ≤ Ex (fun p => w p.1 * v p.2) fun x => (f x - Ex w fun x_1 => f (x_1, x.2)) ^ 2
  have e : Ex (fun p : α × β => w p.1 * v p.2) (fun p => g p + g' p) = _ := ((((h.prod k).hi c).add ((h.prod k).hi c')).eq (fun _ => add_mul ..) rfl).2
  --> e : (Ex (fun p => w p.1 * v p.2) fun p => g p + g' p) = Ex (fun p => w p.1 * v p.2) g + Ex (fun p => w p.1 * v p.2) g'
  rw [PV, e]; /-> ⊢ (Ex (fun p => w p.1 * v p.2) fun x => f x ^ 2) - Ex (fun p => w p.1 * v p.2) f ^ 2 ≤ Ex (fun p => w p.1 * v p.2) g + Ex (fun p => w p.1 * v p.2) g' -/ linarith
end
lemma poin {p : ℝ} (h : 0 < p) (C) {u} (o : Ok u) : ∫ x, cg p C x * u x^2 ≤ (∫ x, cg p C x * u x)^2 / Z0 p + (∫ x, cg p C x * ∑ k, pd k u x^2) / (2*p) := by
  have sp : 0 < √(π/p) := by positivity
  let w (x : ℝ) := (√(π/p))⁻¹ * exp (-p*x^2)
  have W : PW w := ⟨((hi (integrable_exp_neg_mul_sq h)).cm _).eq (fun _ => rfl) (by rw [integral_gaussian, inv_mul_cancel₀ sp.ne']), fun _ => by positivity, by fun_prop⟩
  have P (k) (l : ℝ → Space) (e : ∀ t, l t = l 0 + t • ek k) : PV w (fun t => u (l t)) fun t => (2*p)⁻¹ * pd k u (l t)^2 := by
    have d (t) : HasDerivAt l (ek k) t := by rw [funext e]; /-> ⊢ HasDerivAt (fun x => l 0 + x • ek k) (ek k) t -/ simpa using ((hasDerivAt_id' t).smul_const (ek k)).const_add (l 0)
    have c : Continuous l := continuous_iff_continuousAt.2 fun t => (d t).continuousAt
    have a := poin1 h (f := fun t => u (l t)) (f' := fun t => pd k u (l t)) (fun t => (o.d.differentiable (by simp) _).hasFDerivAt.comp_hasDerivAt t (d t)) (o.n.b.comp l) ((o.D k).b.comp l) (((o.d.continuous_fderiv (by simp)).clm_apply continuous_const).comp c)
    --> a : 2 * p * ∫ (x : ℝ), (u (l x) - u (l 0)) ^ 2 * rexp (-p * x ^ 2) ≤ ∫ (x : ℝ), pd k u (l x) ^ 2 * rexp (-p * x ^ 2)
    refine le_trans (le_of_le_of_eq (le_add_of_nonneg_right (sq_nonneg _)) (W.var (o.n.b.comp l) (u (l 0))).symm) ?_
    --> ⊢ (Ex w fun x => (u (l x) - u (l 0)) ^ 2) ≤ Ex w fun t => (2 * p)⁻¹ * pd k u (l t) ^ 2
    simp only [Ex, w, mul_left_comm _ (√(π/p))⁻¹, mul_assoc (2*p)⁻¹, integral_const_mul]
    --> ⊢ (√(π / p))⁻¹ * ∫ (a : ℝ), (u (l a) - u (l 0)) ^ 2 * rexp (-p * a ^ 2) ≤ (√(π / p))⁻¹ * ((2 * p)⁻¹ * ∫ (a : ℝ), pd k u (l a) ^ 2 * rexp (-p * a ^ 2))
    gcongr (√(π/p))⁻¹ * ?_; /-> ⊢ … ≤ (2 * p)⁻¹ * … -/ rwa [le_inv_mul_iff₀ (by positivity)]
  let L (z : ℝ × ℝ × ℝ) := C + v3 z.1 z.2.1 z.2.2
  have m : MeasurePreserving L := by
    convert (measurePreserving_add_left volume C).comp ((PiLp.volume_preserving_toLp (Fin 3)).comp ((volume_preserving_piFinSuccAbove (fun _ : Fin 3 => ℝ) 0).symm.comp ((MeasurePreserving.id volume).prod (volume_preserving_finTwoArrow ℝ).symm))) using 1
    --> ⊢ WithLp.measurableSpace 2 ((i : Fin 3) → (fun x => ℝ) i) = measureSpaceOfInnerProductSpace.toMeasurableSpace
    all_goals first | rfl | (ext z k; fin_cases k <;> rfl)
  have mm := m.measurable
  --> mm : Measurable L
  have bu := o.n.b.comp L; have bd (k) := ((o.D k).b.comp L).sq.cm (2*p)⁻¹
  --> bu : Bd fun x => u (L x);  bd : ∀ (k : Fin 3), Bd fun x => (2 * p)⁻¹ * pd k u (L x) ^ 2
  have H := PV.prod W (W.prod W) bu (bd 0) ((bd 1).add (bd 2)) (fun y => P 0 _ fun t => by ext k; fin_cases k <;> simp [L, ek]) fun x =>
    PV.prod W W (bu.comp (Prod.mk x)) ((bd 1).comp (Prod.mk x)) ((bd 2).comp (Prod.mk x)) (fun y => P 1 _ fun t => by ext k; fin_cases k <;> simp [L, ek]) fun y => P 2 _ fun t => by ext k; /-> x y t : ℝ;  k : Fin 3  ⊢ (L (x, y, t)).ofLp k = (L (x, y, 0) + t • ek 2).ofLp k -/ fin_cases k <;> simp [L, ek]
  --> H : PV (fun p => w p.1 * (w p.2.1 * w p.2.2)) (fun x => u (L x)) fun p_1 => (2 * p)⁻¹ * pd 0 u (L p_1) ^ 2 + ((2 * p)⁻¹ * pd 1 u (L p_1) ^ 2 + (2 * p)⁻¹ * pd 2 u (L p_1) ^ 2)
  have E {f} (b : Bd f) : Ex (fun z : ℝ × ℝ × ℝ => w z.1 * (w z.2.1 * w z.2.2)) (fun z => f (L z)) = (∫ x, cg p C x * f x) / Z0 p := by
    rw [← mpi m ((cg_bd h.le C).mul b).m, ← integral_div]; refine icg fun z => ?_
    --> z : ℝ × ℝ × ℝ
    --> ⊢ (fun z => f (L z)) z * (fun z => w z.1 * (w z.2.1 * w z.2.2)) z = cg p C (L z) * f (L z) / Z0 p
    rw [show Z0 p = √(π/p)^2 * √(π/p) by rw [sq_sqrt (by positivity)]; /-> ⊢ Z0 p = π / p * √(π / p) -/ rfl]
    --> ⊢ … = cg p C (L z) * f (L z) / (√(π / p) ^ 2 * √(π / p))
    simp only [cg, d2_3, L, w, PiLp.add_apply, v30, v31, v32, add_sub_cancel_left, mul_add, exp_add]; /-> ⊢ f (C + v3 z.1 z.2.1 z.2.2) * ((√(π / p))⁻¹ * rexp (-p * z.1 ^ 2) * ((√(π / p))⁻¹ * rexp (-p * z.2.1 ^ 2) * ((√(π / p))⁻¹ * rexp (-p * z.2.2 ^ 2)))) = rexp (-p * z.1 ^ 2) * rexp (-p * z.2.1 ^ 2) * rexp (-p * z.2.2 ^ 2) * f (C + v3 z.1 z.2.1 z.2.2) / (√(π / p) ^ 2 * √(π / p)) -/ ring
  have e := E ((Bd.sum (s := univ) fun k => (o.D k).b.sq).cm (2*p)⁻¹)
  --> e : (Ex (fun z => w z.1 * (w z.2.1 * w z.2.2)) fun z => (2 * p)⁻¹ * ∑ i, pd i u (L z) ^ 2) = (∫ (x : Space), cg p C x * ((2 * p)⁻¹ * ∑ i, pd i u x ^ 2)) / Z0 p
  conv_lhs at e => simp only [Fin.sum_univ_three, mul_add, add_assoc]
  --> e : (Ex … fun z => (2 * p)⁻¹ * pd 0 u (L z) ^ 2 + ((2 * p)⁻¹ * pd 1 u (L z) ^ 2 + (2 * p)⁻¹ * pd 2 u (L z) ^ 2)) = …
  unfold PV at H; rw [E o.n.b.sq, E o.n.b, e] at H
  --> H : (∫ (x : Space), cg p C x * u x ^ 2) / Z0 p - ((∫ (x : Space), cg p C x * u x) / Z0 p) ^ 2 ≤ (∫ (x : Space), cg p C x * ((2 * p)⁻¹ * ∑ i, pd i u x ^ 2)) / Z0 p
  simp only [mul_left_comm _ (2*p)⁻¹, integral_const_mul] at H
  --> H : … ≤ ((2 * p)⁻¹ * ∫ (a : Space), cg p C a * ∑ i, pd i u a ^ 2) / Z0 p
  rw [← div_le_div_iff_of_pos_right (Z0_pos h)]; /-> ⊢ (∫ (x : Space), cg p C x * u x ^ 2) / Z0 p ≤ (… + …) / Z0 p -/ linear_combination H
lemma base_ineq {κ V u} (b : Bd V) (o : Ok u) (n) (p w : ℕ → ℝ) (C : ℕ → Space) (hp : ∀ j, 0 < p j) (hw : ∀ j, 0 ≤ w j)
    (h1 : ∀ x, 0 ≤ tr x + V x + ∑ j ∈ range n, w j * cg (p j) (C j) x) (h2 : ∀ x, ∑ j ∈ range n, w j / p j * cg (p j) (C j) x ≤ κ) :
    0 ≤ qf κ V u u + ∑ j ∈ range n, w j / Z0 (p j) * (∫ x, cg (p j) (C j) x * u x)^2 := by
  have g (j) := cg_nc (hp j) (C j)
  --> g : ∀ (j : ℕ), Nc (cg (p j) (C j))
  refine (((hi (qb_nc κ b o o).i).add (HI.sum (range n) fun j _ => ((hi ((g j).mb o.n.b.sq).i).cm (w j)).sub ((hi ((g j).mb (Bd.sum (s := univ) fun k => (o.D k).b.sq)).i).cm (1/2*(w j / p j))))).pos fun x => ?_).trans (add_le_add le_rfl (sum_le_sum fun j _ => ?_))
  --> x : Space
  --> ⊢ 0 ≤ qb κ V u u x + ∑ i ∈ range n, (w i * (cg (p i) (C i) x * u x ^ 2) - 1 / 2 * (w i / p i) * (cg (p i) (C i) x * ∑ i, pd i u x ^ 2))
  · have a := mul_nonneg (h1 x) (sq_nonneg (u x)); have c := mul_nonneg (sub_nonneg.2 (h2 x)) (show 0 ≤ ∑ k, pd k u x^2 by positivity)
    --> a : 0 ≤ (tr x + V x + ∑ j ∈ range n, w j * cg (p j) (C j) x) * u x ^ 2
    --> c : 0 ≤ (κ - ∑ j ∈ range n, w j / p j * cg (p j) (C j) x) * ∑ k, pd k u x ^ 2
    simp only [sum_sub_distrib, mul_assoc (1/2:ℝ), ← mul_sum]; simp only [qb, ← pow_two, ← mul_assoc, ← sum_mul]; /-> ⊢ 0 ≤ κ / 2 * ∑ x_1, pd x_1 u x ^ 2 + (tr x + V x) * u x ^ 2 + ((∑ i ∈ range n, w i * cg (p i) (C i) x) * u x ^ 2 - (1 / 2 * ∑ i ∈ range n, w i / p i * cg (p i) (C i) x) * ∑ x_1, pd x_1 u x ^ 2) -/ linarith
  --> j : ℕ;  x✝ : j ∈ range n
  --> ⊢ (w j * ∫ (x : Space), cg (p j) (C j) x * u x ^ 2) - 1 / 2 * (w j / p j) * ∫ (x : Space), cg (p j) (C j) x * ∑ i, pd i u x ^ 2 ≤ …
  · linear_combination mul_le_mul_of_nonneg_left (poin (hp j) (C j) o) (hw j)
lemma Ok.add {u w} (a : Ok u) (b : Ok w) (c : ℝ) (κ V) : Ok (fun x => u x + c * w x) ∧ ∀ x, qb κ V (fun x => u x + c * w x) (fun x => u x + c * w x) x = qb κ V u u x + 2*c * qb κ V w u x + c^2 * qb κ V w w x := by
  have h : ∀ i, Ok (![u,w] i) := Fin.forall_fin_two.2 ⟨a, b⟩
  refine ⟨by simpa using Ok.sum univ ![1,c] h, fun x => ?_⟩
  --> x : Space
  have := qb_sum2 univ ![1,c] h κ V x
  --> this : qb κ V (fun y => ∑ i, ![1, c] i * ![u, w] i y) (fun y => ∑ i, ![1, c] i * ![u, w] i y) x = ∑ i, ∑ j, ![1, c] i * ![1, c] j * qb κ V (![u, w] i) (![u, w] j) x
  simp at this; rw [this, qb_comm κ V u w]; /-> this : qb κ V (fun y => u y + c * w y) (fun y => u y + c * w y) x = qb κ V u u x + c * qb κ V u w x + (c * qb κ V w u x + c * c * qb κ V w w x)  ⊢ qb κ V u u x + c * qb κ V w u x + (c * qb κ V w u x + c * c * qb κ V w w x) = … -/ ring
/-- `b` is the image of `v` under the operator. -/
def Im (κ V) (v b : N3) := Ok v.f ∧ ∀ u : N3, Ok u.f → qf κ V v.f u.f = ip b u
lemma Im.lc {κ V} (a : Bd V) (s : Finset ℕ) (c : ℕ → ℝ) {v b : ℕ → N3} (h : ∀ i, Im κ V (v i) (b i)) : Im κ V (∑ i ∈ s, c i • v i) (∑ i ∈ s, c i • b i) := by
  refine ⟨Ok.lc _ _ fun i => (h i).1, fun u o => ?_⟩
  --> u : N3;  o : Ok (NF.f u)  ⊢ qf κ V (NF.f (∑ i ∈ s, c i • v i)) (NF.f u) = (ip (∑ i ∈ s, c i • b i)) u
  rw [lc_f]; lin
  --> ⊢ qf κ V (fun y => ∑ i ∈ s, c i * NF.f (v i) y) (NF.f u) = ∑ x ∈ s, c x * (ip (b x)) u
  exact ((HI.sum s fun i _ => HI.cm ⟨(qb_nc κ a (h i).1 o).i, (h i).2 u o⟩ (c i)).eq (qb_sum s c (fun i => (h i).1) κ V u.f) rfl).2
lemma Im.sub {κ V v b} (a : Bd V) (h : Im κ V v b) {u : N3} (o : Ok u.f) : Ok (u-v).f ∧ qf κ V (u-v).f (u-v).f = qf κ V u.f u.f - 2 * ip b u + ip b v := by
  rw [show (u-v).f = fun x => u.f x + -1 * v.f x by ext; pt; ring, ← h.2 u o, ← h.2 v h.1]
  --> ⊢ (Ok fun x => NF.f u x + -1 * NF.f v x) ∧ (qf κ V (fun x => NF.f u x + -1 * NF.f v x) fun x => NF.f u x + -1 * NF.f v x) = qf κ V (NF.f u) (NF.f u) - 2 * qf κ V (NF.f v) (NF.f u) + qf κ V (NF.f v) (NF.f v)
  have k := o.add h.1 (-1) κ V
  --> k : (Ok fun x => NF.f u x + -1 * NF.f v x) ∧ ∀ (x : Space), qb κ V (fun x => NF.f u x + -1 * NF.f v x) (fun x => NF.f u x + -1 * NF.f v x) x = qb κ V (NF.f u) (NF.f u) x + 2 * -1 * qb κ V (NF.f v) (NF.f u) x + (-1) ^ 2 * qb κ V (NF.f v) (NF.f v) x
  exact ⟨k.1, ((((hi (qb_nc κ a o o).i).add ((hi (qb_nc κ a h.1 o).i).cm _)).add ((hi (qb_nc κ a h.1 h.1).i).cm _)).eq k.2 (by unfold qf; ring)).2⟩
lemma lehmann {κ V} (a : Bd V) (r nw n : ℕ) (e v b f l w : ℕ → N3) (h : ∀ i, Im κ V (v i) (b i)) (la : ℕ → ℝ) {c t : ℝ} (hc : 0 < c) (ht : 0 < t)
    (B : ∀ u : N3, Ok u.f → 0 ≤ qf κ V u.f u.f + ∑ j ∈ range nw, la j * ip (w j) u^2) (z : ℕ → ℝ) (u : N3) (o : Ok u.f) :
    2 * ∑ i ∈ range r, z i * ip (f i) u - S2 r (fun i j => z i * (ip (b i) (v j) + ip (f i - b i) (f j - b j)/c) * z j) - ∑ j ∈ range nw, la j * (ip (w j) u - ∑ i ∈ range r, z i * ip (w j) (v i))^2
      - ∑ i ∈ range n, z i * ip (l i) u - S2 n (fun i j => z i * ip (l i) (l j) * z j)/(4*t) ≤ qf κ V u.f u.f + (c+t) * ip u u := by
  have s := (Im.lc a (range r) z h).sub a o
  --> s : Ok (NF.f (u - ∑ i ∈ range r, z i • v i)) ∧ qf κ V (NF.f (u - ∑ i ∈ range r, z i • v i)) (NF.f (u - ∑ i ∈ range r, z i • v i)) = qf κ V (NF.f u) (NF.f u) - 2 * (ip (∑ i ∈ range r, z i • b i)) u + (ip (∑ i ∈ range r, z i • b i)) (∑ i ∈ range r, z i • v i)
  have p := B _ s.1; rw [s.2, bil] at p
  --> p : 0 ≤ qf κ V (NF.f u) (NF.f u) - 2 * (ip (∑ i ∈ range r, z i • b i)) u + ∑ i ∈ range r, ∑ j ∈ range r, z i * (ip (b i)) (v j) * z j + ∑ j ∈ range nw, la j * (ip (w j)) (u - ∑ i ∈ range r, z i • v i) ^ 2
  have k {c : ℝ} (h : 0 < c) (y : N3) (d : ℝ) : 2 * d * ip y u - d^2 * ip y y / c ≤ c * ip u u := by
    have := ip_pos (c • u - d • y); lin at this; rw [ip_comm u y] at this; field_simp; /-> this : 0 ≤ c * (c * (ip u) u - d * (ip y) u) - d * (c * (ip y) u - d * (ip y) y)  ⊢ d * (2 * (ip y) u * c - d * (ip y) y) ≤ c ^ 2 * (ip u) u -/ linarith
  have q := k hc (∑ i ∈ range r, z i • (f i - b i)) 1; have q' := k ht (∑ i ∈ range n, z i • l i) (-1/2)
  --> q : 2 * 1 * (ip (∑ i ∈ range r, z i • (f i - b i))) u - 1 ^ 2 * (ip (∑ i ∈ range r, z i • (f i - b i))) (∑ i ∈ range r, z i • (f i - b i)) / c ≤ c * (ip u) u
  --> q' : 2 * (-1 / 2) * (ip (∑ i ∈ range n, z i • l i)) u - (-1 / 2) ^ 2 * (ip (∑ i ∈ range n, z i • l i)) (∑ i ∈ range n, z i • l i) / t ≤ t * (ip u) u
  rw [bil] at q q'
  --> q : … - (1 ^ 2 * ∑ i ∈ range r, ∑ j ∈ range r, z i * (ip (f i - b i)) (f j - b j) * z j) / c ≤ c * (ip u) u
  --> q' : … - ((-1 / 2) ^ 2 * ∑ i ∈ range n, ∑ j ∈ range n, z i * (ip (l i)) (l j) * z j) / t ≤ t * (ip u) u
  have : S2 r (fun i j => z i * (ip (b i) (v j) + ip (f i - b i) (f j - b j)/c) * z j) = S2 r (fun i j => z i * ip (b i) (v j) * z j) + S2 r (fun i j => z i * ip (f i - b i) (f j - b j) * z j)/c := by
    simp only [S2, sum_div, ← sum_add_distrib]; /-> ⊢ ∑ x ∈ range r, ∑ x_1 ∈ range r, z x * ((ip (b x)) (v x_1) + (ip (f x - b x)) (f x_1 - b x_1) / c) * z x_1 = ∑ x ∈ range r, ∑ x_1 ∈ range r, (z x * (ip (b x)) (v x_1) * z x_1 + z x * (ip (f x - b x)) (f x_1 - b x_1) * z x_1 / c) -/ sring
  rw [this]; simp only [S2]
  --> ⊢ … - (∑ x ∈ range r, ∑ x_1 ∈ range r, z x * (ip (b x)) (v x_1) * z x_1 + (∑ x ∈ range r, ∑ x_1 ∈ range r, z x * (ip (f x - b x)) (f x_1 - b x_1) * z x_1) / c) - … - ∑ i ∈ range n, z i * (ip (l i)) u - (∑ x ∈ range n, ∑ x_1 ∈ range n, z x * (ip (l x)) (l x_1) * z x_1) / (4 * t) ≤ …
  generalize ∑ i ∈ range r, ∑ j ∈ range r, z i * ip (f i - b i) (f j - b j) * z j = Q at *
  --> Q : ℝ;  q : 2 * 1 * (ip (∑ i ∈ range r, z i • (f i - b i))) u - 1 ^ 2 * Q / c ≤ c * (ip u) u
  --> ⊢ … - (… + Q / c) - … - ∑ i ∈ range n, z i * (ip (l i)) u - … ≤ …
  lin at p q q'; simp only [mul_sub, sum_sub_distrib] at q; /-> p : 0 ≤ qf κ V (NF.f u) (NF.f u) - 2 * ∑ x ∈ range r, z x * (ip (b x)) u + … + ∑ x ∈ range nw, la x * ((ip (w x)) u - ∑ x_1 ∈ range r, z x_1 * (ip (w x)) (v x_1)) ^ 2;  q' : 2 * (-1 / 2) * ∑ x ∈ range n, z x * (ip (l x)) u - … ≤ t * (ip u) u;  q : 2 * 1 * ∑ x ∈ range r, z x * (ip (f x)) u - 2 * 1 * ∑ x ∈ range r, z x * (ip (b x)) u - 1 ^ 2 * Q / c ≤ c * (ip u) u -/ linear_combination p + q + q'

-- Left out here: 10 repetitive declarations (FF, f_sbU, f_scU, …, f_en).
end
end
section
lemma f_big [H : FF] : (((Numerics.«big»)) < (0 : ℝ)) := H.h.2.2.2.2.2.2.2.2.2.1

-- Left out here: 24 repetitive declarations (f_up, f_lo, f_rk, …, f_p2).
open MeasureTheory Finset Real Numerics
noncomputable section
lemma sx_pm (g) : sx g = 1 ∨ sx g = -1 := by unfold sx; split_ifs <;> simp
lemma sy_pm (g) : sy g = 1 ∨ sy g = -1 := sx_pm (g/2)
lemma xr_lt (a b) : xr a b < 4 := by unfold xr; omega
lemma xr_comm (a b) : xr a b = xr b a := by unfold xr; omega
lemma sx_xr (a b) : sx (xr a b) = sx a * sx b := by unfold sx xr; /-> ⊢ (if ((a + b) % 2 + 2 * ((a / 2 + b / 2) % 2)) % 2 = 0 then 1 else -1) = (if a % 2 = 0 then 1 else -1) * if b % 2 = 0 then 1 else -1 -/ split_ifs <;> first | omega | norm_num
lemma sy_xr (a b) : sy (xr a b) = sy a * sy b := by unfold sy xr; /-> ⊢ (if ((a + b) % 2 + 2 * ((a / 2 + b / 2) % 2)) / 2 % 2 = 0 then 1 else -1) = (if a / 2 % 2 = 0 then 1 else -1) * if b / 2 % 2 = 0 then 1 else -1 -/ split_ifs <;> first | omega | norm_num
lemma chi_comm (a b) : chi a b = chi b a := by unfold chi sx sy; /-> ⊢ ((if a % 2 = 0 then 1 else if b % 2 = 0 then 1 else -1) * if a / 2 % 2 = 0 then 1 else if b / 2 % 2 = 0 then 1 else -1) = (if b % 2 = 0 then 1 else if a % 2 = 0 then 1 else -1) * if b / 2 % 2 = 0 then 1 else if a / 2 % 2 = 0 then 1 else -1 -/ split_ifs <;> rfl
lemma chi_xr (h a b) : chi h (xr a b) = chi h a * chi h b := by unfold chi; rw [sx_xr, sy_xr]; /-> ⊢ ((if h % 2 = 0 then 1 else sx a * sx b) * if h / 2 % 2 = 0 then 1 else sy a * sy b) = ((if h % 2 = 0 then 1 else sx a) * if h / 2 % 2 = 0 then 1 else sy a) * ((if h % 2 = 0 then 1 else sx b) * if h / 2 % 2 = 0 then 1 else sy b) -/ split_ifs <;> ring
lemma xr_chi (a b h) : chi (xr a b) h = chi a h * chi b h := by simp only [chi_comm _ h, chi_xr]
lemma chi_sq (h g) : chi h g * chi h g = 1 := by unfold chi sx sy; /-> ⊢ ((if h % 2 = 0 then 1 else if g % 2 = 0 then 1 else -1) * if h / 2 % 2 = 0 then 1 else if g / 2 % 2 = 0 then 1 else -1) * ((if h % 2 = 0 then 1 else if g % 2 = 0 then 1 else -1) * if h / 2 % 2 = 0 then 1 else if g / 2 % 2 = 0 then 1 else -1) = 1 -/ split_ifs <;> norm_num
lemma chi_ne {a b : ℕ} (ha : a < 4) (hb : b < 4) (n : a ≠ b) {x : ℝ} (h : ∀ g, chi b g * (chi a g * x) = x) : x = 0 := by
  have p := h 1; have q := h 2
  --> p : chi b 1 * (chi a 1 * x) = x;  q : chi b 2 * (chi a 2 * x) = x
  interval_cases a <;> interval_cases b <;> norm_num [chi, sx, sy] at p q n <;> linarith
lemma xr_sum {M} [AddCommMonoid M] (s) (f : ℕ → M) : ∑ g ∈ range 4, f (xr g s) = ∑ g ∈ range 4, f g := by
  refine sum_nbij' (xr · s) (xr · s) ?_ ?_ ?_ ?_ (fun _ _ => rfl) <;> intro a <;> simp only [mem_range, xr] <;> omega
lemma kd_dl : kd = dl := by ext; simp [kd, dl]
lemma z0_eq : z0 = Z0 := rfl
lemma dd_eq (x y z a b c) : dd x y z a b c = d2 (v3 x y z) (v3 a b c) := by simp [dd, d2_3, pow_two]
def rf (g : ℕ) (x : Space) : Space := v3 (sx g * x 0) (sy g * x 1) (x 2)
lemma rf_rf (g k x) : rf g (rf k x) = rf (xr g k) x := by simp [rf, sx_xr, sy_xr, mul_assoc]
lemma d2_rf (g x y) : d2 (rf g x) y = d2 x (rf g y) := by
  rcases sx_pm g with a | a <;> rcases sy_pm g with b | b <;> simp only [d2_3, rf, v30, v31, v32, a, b] <;> ring
lemma rf_inv (g x) : rf g (rf g x) = x := by
  rcases sx_pm g with a | a <;> rcases sy_pm g with b | b <;> ext k <;> fin_cases k <;> simp [rf, a, b]
lemma cg_rf (p C g x) : cg p C (rf g x) = cg p (rf g C) x := by rw [cg, d2_rf]; /-> ⊢ rexp (-p * d2 x (rf g C)) = cg p (rf g C) x -/ rfl
lemma tr_3 (x) : tr x = 0.01445 * x 0^2 + 0.0288 * x 1^2 + 0.0648 * x 2^2 := by simp [tr, om, Fin.sum_univ_three]; /-> ⊢ (0.17 * x.ofLp 0) ^ 2 / 2 + (0.24 * x.ofLp 1) ^ 2 / 2 + (0.36 * x.ofLp 2) ^ 2 / 2 = … -/ ring
lemma tr_rf (g x) : tr (rf g x) = tr x := by rcases sx_pm g with a | a <;> rcases sy_pm g with b | b <;> simp [tr_3, rf, a, b]
lemma mp_rf (g) : MeasurePreserving (rf g) := by
  have k {s : ℝ} (h : s = 1 ∨ s = -1) : MeasurePreserving fun x : ℝ => s * x := by
    rcases h with rfl | rfl <;> simp only [one_mul, neg_mul]; /-> ⊢ MeasurePreserving (fun x => x) volume volume -/ exacts [.id _, Measure.measurePreserving_neg _]
  have := (PiLp.volume_preserving_toLp (Fin 3)).comp ((volume_preserving_pi fun i : Fin 3 => k (s := ![sx g, sy g, 1] i) (by fin_cases i <;> simp [sx_pm, sy_pm])).comp (PiLp.volume_preserving_ofLp (Fin 3)))
  --> this : MeasurePreserving (WithLp.toLp 2 ∘ (fun a i => ![sx g, sy g, 1] i * a i) ∘ WithLp.ofLp) volume volume
  convert this using 1
  --> ⊢ rf g = WithLp.toLp 2 ∘ (fun a i => ![sx g, sy g, 1] i * a i) ∘ WithLp.ofLp
  all_goals first | rfl | (ext z k; fin_cases k <;> simp [rf])
def Rf (g : ℕ) : N3 →ₗ[ℝ] N3 where
  toFun u := (u.nc.comp (mp_rf g)).N
  map_add' _ _ := rfl
  map_smul' _ _ := rfl
lemma Rf_f (g u x) : (Rf g u).f x = u.f (rf g x) := rfl
lemma Rf_Rf (g k u) : Rf g (Rf k u) = Rf (xr k g) u := by ext; /-> x✝ : Space  ⊢ NF.f ((Rf g) ((Rf k) u)) x✝ = NF.f ((Rf (xr k g)) u) x✝ -/ simp only [Rf_f, rf_rf]
lemma Rf_inv (g u) : Rf g (Rf g u) = u := by ext; /-> x✝ : Space  ⊢ NF.f ((Rf g) ((Rf g) u)) x✝ = NF.f u x✝ -/ simp only [Rf_f, rf_inv]
lemma Rf_mu (g u v) : Rf g (mu2 u v) = mu2 (Rf g u) (Rf g v) := rfl
lemma ip_Rf (g u v) : ip (Rf g u) (Rf g v) = ip u v := mpi (mp_rf g) (mu2 u v).nc.b.m
lemma Er_Rf {w} (h : Rad w) (g u v) : Er h (Rf g u) (Rf g v) = Er h u v := by
  refine Eq.trans (icg fun p => ?_) (mpi (u := Prod.map (rf g) (rf g)) ((mp_rf g).prod (mp_rf g)) (Bd.M h (tp u v)).nc.b.m)
  --> p : Space × Space
  --> ⊢ ((Bd.M h) ((tp ((Rf g) u)) ((Rf g) v))).f p = ((Bd.M h) ((tp u) v)).f (Prod.map (rf g) (rf g) p)
  show w _ * _ = w (d2 (rf g p.1) (rf g p.2)) * _
  --> ⊢ w (d2 p.1 p.2) * NF.f ((tp ((Rf g) u)) ((Rf g) v)) p = w (d2 (rf g p.1) (rf g p.2)) * NF.f ((tp u) v) (Prod.map (rf g) (rf g) p)
  rw [d2_rf, rf_inv]; /-> ⊢ … = w (d2 p.1 p.2) * … -/ rfl
def Par (h : ℕ) (u : N3) := h < 4 ∧ ∀ g, Rf g u = chi h g • u
lemma Par.mu {h k u v} (a : Par h u) (b : Par k v) : Par (xr h k) (mu2 u v) := ⟨xr_lt _ _, fun g => by rw [Rf_mu, a.2, b.2, xr_chi]; lin; /-> ⊢ chi k g • chi h g • (mu2 u) v = (chi h g * chi k g) • (mu2 u) v -/ rw [smul_smul, mul_comm]⟩
lemma Par.lc {h n} (l : h < 4) (c : ℕ → ℝ) {u : ℕ → N3} (a : ∀ i < n, Par h (u i)) : Par h (∑ i ∈ range n, c i • u i) :=
  ⟨l, fun g => by lin; rw [smul_sum]; /-> ⊢ ∑ x ∈ range n, c x • (Rf g) (u x) = ∑ x ∈ range n, chi h g • c x • u x -/ exact scg fun i m => by rw [(a i m).2, smul_comm]⟩
lemma Par.ip {h k u v} (a : Par h u) (b : Par k v) (n : h ≠ k) : ip u v = 0 := chi_ne a.1 b.1 n fun g => by
  --> ⊢ chi k g * (chi h g * (_root_.ip u) v) = (_root_.ip u) v
  have := ip_Rf g u v; rw [a.2, b.2] at this; lin at this; /-> this : chi k g * (chi h g * (_root_.ip u) v) = (_root_.ip u) v -/ exact this
lemma Par.er {h k u v w} (r : Rad w) (a : Par h u) (b : Par k v) (n : h ≠ k) : Er r u v = 0 := chi_ne a.1 b.1 n fun g => by
  --> ⊢ chi k g * (chi h g * ((Er r) u) v) = ((Er r) u) v
  have := Er_Rf r g u v; rw [a.2, b.2] at this; lin at this; /-> this : chi k g * (chi h g * ((Er r) u) v) = ((Er r) u) v -/ exact this
def Sy (h : ℕ) (u : N3) : N3 := ∑ g ∈ range 4, chi h g • Rf g u
lemma Sy_Rf (h s u) : Sy h (Rf s u) = chi h s • Sy h u := by
  unfold Sy; rw [← xr_sum s fun g => chi h g • Rf g u, smul_sum]; refine scg fun g _ => ?_
  --> g : ℕ;  x✝ : g < 4  ⊢ chi h g • (Rf g) ((Rf s) u) = chi h s • chi h (xr g s) • (Rf (xr g s)) u
  rw [Rf_Rf, chi_xr, smul_smul, mul_left_comm, chi_sq, mul_one, xr_comm]
lemma Sy_par {h} (l : h < 4) (u) : Par h (Sy h u) := ⟨l, fun s => by rw [← Sy_Rf]; unfold Sy; lin; /-> ⊢ ∑ x ∈ range 4, chi h x • (Rf s) ((Rf x) u) = ∑ g ∈ range 4, chi h g • (Rf g) ((Rf s) u) -/ simp only [Rf_Rf, xr_comm s]⟩
lemma Sy_sm (h) (c : ℝ) (u) : Sy h (c • u) = c • Sy h u := by unfold Sy; lin; /-> ⊢ ∑ x ∈ range 4, chi h x • c • (Rf x) u = c • ∑ g ∈ range 4, chi h g • (Rf g) u -/ simp only [smul_sum, smul_comm c]
lemma Sy_mu {k} (l : k < 4) (h u v) : mu2 (Sy h u) (Sy k v) = ∑ g ∈ range 4, chi k g • Sy (xr h k) (mu2 u (Rf g v)) := by
  trans Sy (xr h k) (mu2 u (Sy k v))
  --> ⊢ (mu2 (Sy h u)) (Sy k v) = Sy (xr h k) ((mu2 u) (Sy k v))
  · have := (Sy_par l v).2; generalize Sy k v = w at *
    --> w : N3;  this : ∀ (g : ℕ), (Rf g) w = chi k g • w  ⊢ (mu2 (Sy h u)) w = Sy (xr h k) ((mu2 u) w)
    unfold Sy; lin; refine scg fun g _ => ?_; rw [Rf_mu, this]; lin; /-> g : ℕ;  x✝ : g < 4  ⊢ chi h g • (mu2 ((Rf g) u)) w = chi (xr h k) g • chi k g • (mu2 ((Rf g) u)) w -/ rw [smul_smul, xr_chi, mul_assoc, chi_sq, mul_one]
  --> ⊢ Sy (xr h k) ((mu2 u) (Sy k v)) = ∑ g ∈ range 4, chi k g • Sy (xr h k) ((mu2 u) ((Rf g) v))
  · unfold Sy; lin; simp only [smul_sum]; rw [sum_comm]; /-> ⊢ ∑ y ∈ range 4, ∑ x ∈ range 4, chi (xr h k) x • chi k y • (Rf x) ((mu2 u) ((Rf y) v)) = ∑ x ∈ range 4, ∑ x_1 ∈ range 4, chi k x • chi (xr h k) x_1 • (Rf x_1) ((mu2 u) ((Rf x) v)) -/ exact scg fun _ _ => scg fun _ _ => smul_comm ..
lemma Sy_er {w h} (r : Rad w) (l : h < 4) (u v) : Er r (Sy h u) (Sy h v) = 4 * Er r u (Sy h v) := by
  have p := (Sy_par l v).2; generalize Sy h v = z at *
  --> z : N3;  p : ∀ (g : ℕ), (Rf g) z = chi h g • z  ⊢ ((Er r) (Sy h u)) z = 4 * ((Er r) u) z
  have this (g) : chi h g * Er r (Rf g u) z = Er r u z := by rw [← Er_Rf r g u, p]; /-> ⊢ chi h g * ((Er r) ((Rf g) u)) z = ((Er r) ((Rf g) u)) (chi h g • z) -/ lin
  unfold Sy; lin; /-> ⊢ ∑ x ∈ range 4, chi h x * ((Er r) ((Rf x) u)) z = 4 * ((Er r) u) z -/ simp [this]
lemma pe_pos (a) : 0 < pe a := by unfold pe; /-> ⊢ 0 < |ped a| + 1 / 1048576 -/ positivity
lemma ap_pos (a) : 0 < ap a := by unfold ap; /-> ⊢ 0 < |apd a| + 1 / 1048576 -/ positivity
lemma kg_pos (k j) : 0 ≤ kg k j := abs_nonneg _
lemma ep_pos (k) : 0 ≤ ep k := abs_nonneg _
def ctr (a : ℕ) := v3 (px a) (py a) (pz a)
def prim (a : ℕ) : N3 := (cg_nc (pe_pos a) (ctr a)).N
lemma prim_f (a) : (prim a).f = cg (pe a) (ctr a) := rfl
lemma same_eq {a g b} (h : same a g b = 1) : pe a = pe b ∧ ctr a = rf g (ctr b) := by
  unfold same at h; split_ifs at h with e; /-> e : pe a = pe b ∧ pz a = pz b ∧ px a = sx g * px b ∧ py a = sy g * py b;  h : 1 = 1 -/ simp [ctr, rf, e]
lemma same_prim {a g b} (h : same a g b = 1) : prim a = Rf g (prim b) := by ext; /-> x✝ : Space  ⊢ NF.f (prim a) x✝ = NF.f ((Rf g) (prim b)) x✝ -/ simp only [Rf_f, prim_f, cg_rf, same_eq h]
lemma cgm {p q : ℝ} (h : 0 < p+q) (a b c d e f x) : cg p (v3 a b c) x * cg q (v3 d e f) x = exp (-(p*q/(p+q)) * dd a b c d e f) * cg (p+q) (v3 (mid p q a d) (mid p q b e) (mid p q c f)) x := by
  rw [cg_mul h, dd_eq]; congr 2; ext k; /-> k : Fin 3  ⊢ ((p + q)⁻¹ • (p • v3 a b c + q • v3 d e f)).ofLp k = (v3 (mid p q a d) (mid p q b e) (mid p q c f)).ofLp k -/ fin_cases k <;> simp [mid] <;> ring
lemma g2_eq (p x y z q a b c) : g2 p x y z q a b c = Z0 (p+q) * exp (-(p*q/(p+q)) * dd x y z a b c) := by simp only [g2, Z0, cpi, mul_one_div]
lemma g2_hi {p q : ℝ} (h : 0 < p+q) (a b c d e f) : HI (fun x => cg p (v3 a b c) x * cg q (v3 d e f) x) (g2 p a b c q d e f) := by
  rw [g2_eq, dd_eq]; /-> ⊢ HI … (Z0 (p + q) * rexp (-(p * q / (p + q)) * d2 (v3 a b c) (v3 d e f))) -/ exact cg_cg h _ _
lemma pp_pos (a b) : 0 < pe a + pe b := add_pos (pe_pos a) (pe_pos b)
lemma pmul (a b x) : cg (pe a) (ctr a) x * cg (pe b) (ctr b) x = kab a b * cg (pe a + pe b) (v3 (mx a b) (my a b) (mz a b)) x := cgm (pp_pos a b) ..
lemma ov_eq (a b) : ip (prim a) (prim b) = ov a b := (((cg_hi (pp_pos a b) _).cm _).eq (pmul a b) rfl).2
def ker (k : ℕ) (t : ℝ) := ∑ j ∈ range (kn k), kw k j * exp (-kg k j * t)
lemma ker_rad (k) : Rad (ker k) := Bd.sum fun j => Bd.cm (rad_g (kg_pos k j)) _
lemma ker_cg (k x C) : ker k (d2 x C) = ∑ j ∈ range (kn k), kw k j * cg (kg k j) C x := rfl
def Gb (b : ℕ) (x : Space) := gw b * cg (gp b) (v3 (ax b) (ay b) (az b)) x
lemma gp_pos (b) : 0 ≤ gp b := by have := ap_pos b; have := kg_pos 5 (asd b); unfold gp; /-> this✝ : 0 < ap b;  this : 0 ≤ kg 5 (asd b)  ⊢ 0 ≤ 2 * kg 5 (asd b) * ap b / (2 * kg 5 (asd b) + ap b) -/ positivity
lemma Gb_bd (b) : Bd (Gb b) := (cg_bd (gp_pos b) _).cm _
def vg (t m : ℕ) (x : Space) := vt t 0 m * cg (vt t 1 m) (v3 (vt t 2 m) (vt t 3 m) (vt t 4 m)) x
def VV (t : ℕ) (x : Space) := ∑ m ∈ range (nV t), vg t m x
lemma vt_pos (t m) : 0 ≤ vt t 1 m := by simp only [vt]; split_ifs <;> simp [sel, kg_pos, gp_pos]
lemma VV_bd (t) : Bd (VV t) := .sum fun m => (cg_bd (vt_pos t m) _).cm _
lemma VV_eq (t x) : VV t x = Vn (ker (k0 t)) (ker (k1 t)) (vc t) x + ∑ b ∈ range (nm t), amd b * Gb b x := by
  trans -7 * ker (k0 t) (d2 x n0) + (-2 * ker (k1 t) (d2 x n1) + (-2 * ker (k1 t) (d2 x n2) + (∑ _i ∈ range 1, vc t + ∑ b ∈ range (nm t), amd b * Gb b x)))
  --> ⊢ VV t x = -7 * ker (k0 t) (d2 x n0) + (-2 * ker (k1 t) (d2 x n1) + (-2 * ker (k1 t) (d2 x n2) + (∑ _i ∈ range 1, vc t + ∑ b ∈ range (nm t), amd b * Gb b x)))
  · simp only [VV, nV, sum_range_add, ker_cg, mul_sum]
    refine congrArg₂ _ ?_ (congrArg₂ _ ?_ (congrArg₂ _ ?_ (congrArg₂ _ ?_ ?_))) <;> refine scg fun i h => ?_ <;> simp [vg, vt, h, sel, n0, n1, n2, v3, mul_assoc, Gb, cg]
  --> ⊢ -7 * ker (k0 t) (d2 x n0) + (-2 * ker (k1 t) (d2 x n1) + (-2 * ker (k1 t) (d2 x n2) + (∑ _i ∈ range 1, vc t + ∑ b ∈ range (nm t), amd b * Gb b x))) = …
  · simp [Vn]; /-> ⊢ -(7 * ker (k0 t) (d2 x n0)) + (-(2 * ker (k1 t) (d2 x n1)) + (-(2 * ker (k1 t) (d2 x n2)) + (vc t + ∑ b ∈ range (nm t), amd b * Gb b x))) = vc t - 7 * ker (k0 t) (d2 x n0) - 2 * ker (k1 t) (d2 x n1) - 2 * ker (k1 t) (d2 x n2) + ∑ b ∈ range (nm t), amd b * Gb b x -/ ring
def Hq (t a : ℕ) := hq (kap t) (pe a) (ctr a)
def Bp (t a : ℕ) : N3 := Nc.N (f := fun x => Hq t a x * cg (pe a) (ctr a) x + VV t x * cg (pe a) (ctr a) x) ((qd_nc (pe_pos a) ..).add ((VV_bd t).nc (cg_nc (pe_pos a) _)))
lemma Bp_f (t a x) : (Bp t a).f x = Hq t a x * cg (pe a) (ctr a) x + VV t x * cg (pe a) (ctr a) x := rfl
lemma Bp_im (t a) : Im (kap t) (VV t) (prim a) (Bp t a) := ⟨cg_ok (pe_pos a) _, fun _ o => cg_ibp (pe_pos a) _ _ (VV_bd t) o⟩
lemma qv_hi {p : ℝ} (h : 0 < p) (t a x y z) : HI (fun w => Hq t a w * cg p (v3 x y z) w) (Z0 p * qv t a p x y z) := by
  refine (cg_qd h (v3 x y z) (kap t*pe a*(3-2*pe a*(ctr a 0^2+ctr a 1^2+ctr a 2^2))) (fun k => 4*kap t*pe a*pe a*ctr a k) (fun k => om k^2/2 - 2*kap t*pe a*pe a) 1 0 0).eq (fun w => by rw [show qd 1 0 0 w = 1 by simp [qd], mul_one]; rfl) ?_
  simp [qv, qd, dd, ctr, om, Fin.sum_univ_three, -mul_eq_mul_left_iff]; ring
lemma h1_eq (t a b) : ip (Bp t a) (prim b) = h1 t a b := by
  refine ((((qv_hi (pp_pos a b) t a (mx a b) (my a b) (mz a b)).add (HI.sum (range (nV t)) fun m _ => (g2_hi (add_pos_of_pos_of_nonneg (pp_pos a b) (vt_pos t m)) (mx a b) (my a b) (mz a b) (vt t 2 m) (vt t 3 m) (vt t 4 m)).cm (vt t 0 m))).cm (kab a b)).eq (g := fun x => (Bp t a).f x * (prim b).f x) (fun x => ?_) rfl).2
  --> x : Space
  --> ⊢ NF.f (Bp t a) x * NF.f (prim b) x = kab a b * (Hq t a x * cg (pe a + pe b) (v3 (mx a b) (my a b) (mz a b)) x + ∑ i ∈ range (nV t), vt t 0 i * (cg (pe a + pe b) (v3 (mx a b) (my a b) (mz a b)) x * cg (vt t 1 i) (v3 (vt t 2 i) (vt t 3 i) (vt t 4 i)) x))
  rw [Bp_f, prim_f, ← add_mul, mul_assoc, pmul]; simp only [VV, vg, mul_left_comm (vt t 0 _), ← mul_sum]; /-> ⊢ (Hq t a x + ∑ m ∈ range (nV t), vt t 0 m * cg (vt t 1 m) (v3 (vt t 2 m) (vt t 3 m) (vt t 4 m)) x) * (kab a b * …) = kab a b * (Hq t a x * … + cg (pe a + pe b) (v3 (mx a b) (my a b) (mz a b)) x * ∑ i ∈ range (nV t), vt t 0 i * …) -/ ring
lemma gram_schmidt (n : ℕ) (χ : ℕ → N3) (S U : ℕ → ℕ → ℝ) (hS : ∀ p q, ip (χ p) (χ q) = S p q)
    (hU : ∀ p a, U p a = dl p a - ∑ q ∈ range p, (∑ b ∈ range n, U q b * S p b) / (∑ b ∈ range n, U q b * S q b) * U q a) (hd : ∀ p < n, 0 < ∑ b ∈ range n, U p b * S p b) :
    ON n fun p => (√(∑ b ∈ range n, U p b * S p b))⁻¹ • ∑ b ∈ range n, U p b • χ b := by
  obtain ⟨u, e⟩ : ∃ u : ℕ → N3, ∀ p, ∑ b ∈ range n, U p b • χ b = u p := ⟨_, fun _ => rfl⟩
  have i (p q) : ∑ b ∈ range n, U q b * S p b = ip (χ p) (u q) := by rw [← e]; lin; /-> ⊢ ∑ b ∈ range n, U q b * S p b = ∑ x ∈ range n, U q x * (ip (χ p)) (χ x) -/ simp only [hS]
  simp only [i, e] at hU hd ⊢
  --> hU : ∀ (p a : ℕ), U p a = dl p a - ∑ x ∈ range p, (ip (χ p)) (u x) / (ip (χ x)) (u x) * U x a
  --> hd : ∀ p < n, 0 < (ip (χ p)) (u p)  ⊢ ON n fun p => (√((ip (χ p)) (u p)))⁻¹ • u p
  have r (p) (h : p < n) : u p = χ p - ∑ q ∈ range p, (ip (χ p) (u q) / ip (χ q) (u q)) • u q := by
    rw [← e p]; simp only [hU p, sub_smul, sum_sub_distrib, sum_smul]; rw [sum_comm]; simp only [mul_smul, ← smul_sum, e]; /-> ⊢ ∑ x ∈ range n, dl p x • χ x - ∑ x ∈ range p, ((ip (χ p)) (u x) / (ip (χ x)) (u x)) • u x = … -/ simp [dl, h]
  have o (p) : p < n → ∀ q ≤ p, ip (u p) (u q) = if p = q then ip (χ p) (u p) else 0 := by
    induction p using Nat.strong_induction_on with | _ p ih
    --> ih : ∀ m < p, m < n → ∀ q ≤ m, (ip (u m)) (u q) = if m = q then (ip (χ m)) (u m) else 0
    intro h
    --> h : p < n
    have a (q) (l : q < p) : ip (u p) (u q) = 0 := by
      rw [r p h]; lin; rw [sum_eq_single_of_mem q (mem_range.2 l), ih q l (by omega) q le_rfl, if_pos rfl, div_mul_cancel₀ _ (hd q (by omega)).ne', sub_self]
      --> ⊢ ∀ b ∈ range p, b ≠ q → (ip (χ p)) (u b) / (ip (χ b)) (u b) * (ip (u b)) (u q) = 0
      intro k m ne; have m := mem_range.1 m
      --> k : ℕ;  m✝ : k ∈ range p;  ne : k ≠ q;  m : k < p
      --> ⊢ (ip (χ p)) (u k) / (ip (χ k)) (u k) * (ip (u k)) (u q) = 0
      rcases le_total q k with c | c
      --> c : q ≤ k
      · simp [ih k m (by omega) q c, ne]
      --> c : k ≤ q
      · simp [ip_comm (u k), ih q l (by omega) k c, ne.symm]
    intro q l; rcases l.lt_or_eq with l | rfl
    --> q : ℕ;  l✝ : q ≤ p;  l : q < p
    · simp [a q l, l.ne']
    --> q : ℕ;  ih : ∀ m < q, m < n → ∀ q ≤ m, (ip (u m)) (u q) = if m = q then (ip (χ m)) (u m) else 0
    --> h : q < n;  a : ∀ q_1 < q, (ip (u q)) (u q_1) = 0;  l : q ≤ q
    --> ⊢ (ip (u q)) (u q) = if q = q then (ip (χ q)) (u q) else 0
    · nth_rw 1 [r q h]; lin; rw [scg fun k m => by rw [ip_comm (u k), a k m]]; /-> ⊢ (ip (χ q)) (u q) - ∑ i ∈ range q, (ip (χ q)) (u i) / (ip (χ i)) (u i) * 0 = if True then (ip (χ q)) (u q) else 0 -/ simp
  intro p a q b; lin
  --> p : ℕ;  a : p < n;  q : ℕ;  b : q < n
  --> ⊢ (√((ip (χ q)) (u q)))⁻¹ * ((√((ip (χ p)) (u p)))⁻¹ * (ip (u p)) (u q)) = dl p q
  rcases lt_trichotomy p q with l | rfl | l
  --> l : p < q
  · simp [ip_comm (u p), o q b p l.le, dl, l.ne, l.ne']
  --> b : p < n  ⊢ (√((ip (χ p)) (u p)))⁻¹ * ((√((ip (χ p)) (u p)))⁻¹ * (ip (u p)) (u p)) = dl p p
  · rw [o p a p le_rfl, ← mul_assoc, ← mul_inv, mul_self_sqrt (hd p a).le]; /-> ⊢ (((ip (χ p)) (u p))⁻¹ * if p = p then (ip (χ p)) (u p) else 0) = dl p p -/ simp [dl, (hd p a).ne']
  --> l : q < p
  · simp [o p a q l.le, dl, l.ne']
def E4 {w} (r : Rad w) (a b c d : N3) := Er r (mu2 a b) (mu2 c d)
lemma E4a {w} (r : Rad w) (a b c d) : E4 r a b c d = E4 r b a c d := by rw [E4, mu2_comm]; /-> ⊢ ((Er r) ((mu2 b) a)) ((mu2 c) d) = E4 r b a c d -/ rfl
lemma E4t {w} (r : Rad w) (a b c d) : E4 r a b c d = E4 r c d a b := Er_comm ..
lemma E4b {w} (r : Rad w) (a b c d) : E4 r a b c d = E4 r a b d c := by rw [E4t, E4a, E4t]
lemma mu_mm (f : ℕ → N3) (a b) : mu2 (f (max a b)) (f (min a b)) = mu2 (f a) (f b) := by rcases le_total a b with h | h <;> simp [h, mu2_comm]
lemma mu_mm' (f : ℕ → N3) (a b) : mu2 (f (min a b)) (f (max a b)) = mu2 (f a) (f b) := by rw [mu2_comm, mu_mm]
lemma tri_sum (n) (f : ℕ → ℕ → ℝ) (h : ∀ i j, f i j = f j i) : ∑ i ∈ range n, ∑ j ∈ range n, f i j = ∑ i ∈ range n, (f i i + 2 * ∑ j ∈ range i, f i j) := …  -- left out, as it's much like another proof
lemma enn_eq : nuclearRepulsion nuclei = enn := by
  have a : √15.0544 = 3.88 := by rw [sqrt_eq_iff_mul_self_eq] <;> norm_num
  have e (x y : Space) : ‖x-y‖ = √(d2 x y) := by rw [d2_eq, sqrt_sq (norm_nonneg _)]
  have k (a b c : ℝ) : !₂[a,b,c] = v3 a b c := rfl
  simp only [nuclei, nuclearRepulsion, List.map, List.sum_cons, List.sum_nil, e, k, d2_3, v30, v31, v32, enn, ← a]; /-> ⊢ 7 * 2 / √((0 - 0) ^ 2 + (0 - -1.94) ^ 2 + (0.744 - -1.302) ^ 2) + (7 * 2 / √((0 - 0) ^ 2 + (0 - 1.94) ^ 2 + (0.744 - -1.302) ^ 2) + 0) + (2 * 2 / √((0 - 0) ^ 2 + (-1.94 - 1.94) ^ 2 + (-1.302 - -1.302) ^ 2) + 0 + (0 + 0)) = 28 / √7.949716 + 4 / √15.0544 -/ ring_nf
lemma gr_pos (j) : 0 ≤ gr j := by simp only [gr]; /-> ⊢ 0 ≤ if j = 0 then 0 else rexp (rexp (↑j / ↑NG * 4.95 - 2.75) - 1 / rexp (↑j / ↑NG * 4.95 - 2.75) - 0.7) -/ split_ifs <;> positivity
lemma cell_ex {r : ℝ} (h : 0 < r) : ∃ j < NG+1, gr j ≤ r ∧ (j < NG → r ≤ gr (j+1)) ∧ ∀ k s, ken k j s ≤ s * ker k (r^2) := by
  obtain ⟨j, a, b, c⟩ : ∃ j < NG+1, gr j ≤ r ∧ (j < NG → r ≤ gr (j+1)) := by
    generalize NG = n; induction n with
    --> ⊢ ∃ j < 0 + 1, gr j ≤ r ∧ (j < 0 → r ≤ gr (j + 1))
    | zero => exact ⟨0, by simp [gr, h.le]⟩
    | succ n ih =>
      --> n : ℕ;  ih : ∃ j < n + 1, gr j ≤ r ∧ (j < n → r ≤ gr (j + 1))
      --> ⊢ ∃ j < n + 1 + 1, gr j ≤ r ∧ (j < n + 1 → r ≤ gr (j + 1))
      obtain ⟨j, a, b, c⟩ := ih
      --> j : ℕ;  a : j < n + 1;  b : gr j ≤ r;  c : j < n → r ≤ gr (j + 1)
      by_cases! e : r ≤ gr (j+1)
      --> e : r ≤ gr (j + 1)
      · exact ⟨j, by omega, b, fun _ => e⟩
      --> e : gr (j + 1) < r
      · exact ⟨j+1, by omega, e.le, fun _ => absurd (c (by omega)) e.not_ge⟩
  refine ⟨j, a, b, c, fun k s => ?_⟩
  --> k : ℕ;  s : ℝ
  obtain ⟨u, p, q⟩ : ∃ u ≥ 0, r^2 = gr j * gr j + u := ⟨r^2 - gr j * gr j, by nlinarith [gr_pos j], by ring⟩
  obtain ⟨e, E⟩ : ∃ e : ℕ → ℝ, ∀ i, s * kw k i * exp (-kg k i * (gr j * gr j)) = e i := ⟨_, fun _ => rfl⟩
  have : s * ker k (r^2) = ∑ i ∈ range (kn k), e i * exp (-(kg k i * u)) := by simp only [ker, mul_sum, ← E, q, mul_add, exp_add, neg_mul]; /-> ⊢ ∑ i ∈ range (kn k), s * (kw k i * (rexp (-(kg k i * (gr j * gr j))) * rexp (-(kg k i * u)))) = ∑ x ∈ range (kn k), s * kw k x * rexp (-(kg k x * (gr j * gr j))) * rexp (-(kg k x * u)) -/ sring
  simp only [this, ken, E]; split_ifs with l
  --> l : j < NG
  --> ⊢ ∑ x ∈ range (kn k), (e x - |e x| * (kg k x * (gr (j + 1) * gr (j + 1) - gr j * gr j)) ^ 2) + min 0 ((-∑ x ∈ range (kn k), e x * kg k x) * (gr (j + 1) * gr (j + 1) - gr j * gr j)) ≤ ∑ i ∈ range (kn k), e i * rexp (-(kg k i * u))
  · have d : u ≤ gr (j+1) * gr (j+1) - gr j * gr j := by nlinarith [c l]
    generalize gr (j+1) * gr (j+1) - gr j * gr j = D at *
    --> D : ℝ;  d : u ≤ D
    --> ⊢ ∑ x ∈ range (kn k), (e x - |e x| * (kg k x * D) ^ 2) + min 0 ((-∑ x ∈ range (kn k), e x * kg k x) * D) ≤ …
    have m (z : ℝ) : min 0 (z*D) ≤ z*u := by rcases le_total 0 z with z | z; /-> z : 0 ≤ z✝  ⊢ min 0 (z✝ * D) ≤ z✝ * u -/ exacts [min_le_of_left_le (by positivity), min_le_of_right_le (by nlinarith)]
    grw [m]; rw [← sum_neg_distrib, sum_mul, ← sum_add_distrib]; refine sum_le_sum fun i _ => ?_
    --> i : ℕ;  x✝ : i ∈ range (kn k)
    --> ⊢ e i - |e i| * (kg k i * D) ^ 2 + -(e i * kg k i) * u ≤ e i * rexp (-(kg k i * u))
    have g := kg_pos k i; have x := mul_nonneg g p
    --> g : 0 ≤ kg k i;  x : 0 ≤ kg k i * u
    have y : (kg k i * u)^2 ≤ (kg k i * D)^2 := by gcongr
    have l1 := add_one_le_exp (-(kg k i * u))
    --> l1 : -(kg k i * u) + 1 ≤ rexp (-(kg k i * u))
    have l2 : exp (-(kg k i * u)) ≤ 1 - kg k i * u + (kg k i * u)^2 := by
      rw [exp_neg]; /-> ⊢ (rexp (kg k i * u))⁻¹ ≤ 1 - kg k i * u + (kg k i * u) ^ 2 -/ refine (inv_anti₀ (by positivity) (add_one_le_exp _)).trans ((inv_le_iff_one_le_mul₀ (by positivity)).2 (by linarith [pow_nonneg x 3]))
    have := mul_le_mul_of_nonneg_right (neg_abs_le (e i)) (sub_nonneg.2 l1)
    --> this : -|e i| * (rexp (-(kg k i * u)) - (-(kg k i * u) + 1)) ≤ e i * (rexp (-(kg k i * u)) - (-(kg k i * u) + 1))
    linarith [mul_le_mul_of_nonneg_left (add_le_add l2 y) (abs_nonneg (e i))]
  --> l : ¬j < NG
  --> ⊢ (∑ x ∈ range (kn k), if kg k x = 0 then e x else min 0 (e x)) ≤ ∑ i ∈ range (kn k), e i * rexp (-(kg k i * u))
  · refine sum_le_sum fun i _ => ?_; split_ifs with z
    --> i : ℕ;  x✝ : i ∈ range (kn k);  z : kg k i = 0  ⊢ e i ≤ e i * rexp (-(kg k i * u))
    · simp [z]
    --> i : ℕ;  x✝ : i ∈ range (kn k);  z : ¬kg k i = 0  ⊢ min 0 (e i) ≤ e i * rexp (-(kg k i * u))
    have := exp_le_one_iff.2 (neg_nonpos.2 (mul_nonneg (kg_pos k i) p))
    --> this : rexp (-(kg k i * u)) ≤ 1
    rcases le_total 0 (e i) with z | z; /-> z : 0 ≤ e i -/ exacts [min_le_of_left_le (by positivity), min_le_of_right_le (by nlinarith)]
lemma look_le {j v r} (h : look j v = 1) (p : 0 < r) (c : j < NG → r ≤ gr (j+1)) : v ≤ 1/r := by
  rw [le_div_iff₀ p]; by_cases l : j < NG <;> simp [look, l] at h
  --> l : j < NG;  h : v * gr (j + 1) ≤ 1  ⊢ v * r ≤ 1
  · rcases le_total 0 v with z | z <;> nlinarith [c l]
  --> l : ¬j < NG;  h : v ≤ 0  ⊢ v * r ≤ 1
  · nlinarith
variable [FF]
lemma ker_up {k} (h : k < 3) : Up (ker k) (ep k) := ⟨ker_rad k, ep_pos k, fun r p => by
  --> ⊢ 1 / r ≤ ker k (r ^ 2) + ep k / r ^ 2
  obtain ⟨j, a, b, c, d⟩ := cell_ex p
  --> j : ℕ;  a : j < NG + 1;  b : gr j ≤ r;  c : j < NG → r ≤ gr (j + 1)
  --> d : ∀ (k : ℕ) (s : ℝ), ken k j s ≤ s * ker k (r ^ 2)
  have f := f_up k h j a; have d := d k 1; have e := ep_pos k
  --> f : upok k j (ken k j 1) = 1;  d : ken k j 1 ≤ 1 * ker k (r ^ 2);  e : 0 ≤ ep k
  rw [one_mul] at d; grw [← d]; generalize ken k j 1 = v at f
  --> d : ken k j 1 ≤ ker k (r ^ 2);  v : ℝ;  f : upok k j v = 1  ⊢ 1 / r ≤ v + ep k / r ^ 2
  suffices (1 - v*r)*r ≤ ep k by field_simp; /-> this : (1 - v * r) * r ≤ ep k  ⊢ r ≤ r ^ 2 * v + ep k -/ linarith
  by_cases l : j < NG <;> simp [upok, l] at f <;> have m := mul_le_mul_of_nonneg_left b f.1
  --> l : j < NG;  f : 0 ≤ v ∧ (1 - v * gr j) * gr (j + 1) ≤ ep k;  m : v * gr j ≤ v * r
  · rcases le_total 0 (1 - v*gr j) with z | z <;> nlinarith [c l, f.2]
  --> l : ¬j < NG;  f : 0 ≤ v ∧ 1 ≤ v * gr j;  m : v * gr j ≤ v * r
  · nlinarith [f.2]⟩
lemma ker_lo : Lo (ker 3) := ⟨ker_rad 3, fun r p => by
  --> ⊢ ker 3 (r ^ 2) ≤ 1 / r
  obtain ⟨j, a, b, c, d⟩ := cell_ex p; /-> j : ℕ;  a : j < NG + 1;  b : gr j ≤ r;  c : j < NG → r ≤ gr (j + 1);  d : ∀ (k : ℕ) (s : ℝ), ken k j s ≤ s * ker k (r ^ 2) -/ linarith [look_le (f_lo j a) p c, d 3 (-1)]⟩
lemma ker4 {r : ℝ} (p : 0 < r) : 0.00001 ≤ ker 4 (r^2) ∧ ker 5 (r^2) - par 3 + (ker 4 (r^2))⁻¹ ≤ 1/r := by
  obtain ⟨j, a, b, c, d⟩ := cell_ex p
  --> j : ℕ;  a : j < NG + 1;  b : gr j ≤ r;  c : j < NG → r ≤ gr (j + 1)
  --> d : ∀ (k : ℕ) (s : ℝ), ken k j s ≤ s * ker k (r ^ 2)
  have f := f_rk j a; unfold rok at f; split_ifs at f with e
  --> e : 1e-5 ≤ ken 4 j 1;  f : look j (1 / ken 4 j 1 - ken 5 j (-1) - par 3) = 1
  have k := d 4 1; rw [one_mul] at k
  --> k : ken 4 j 1 ≤ ker 4 (r ^ 2)
  exact ⟨e.trans k, by linear_combination look_le f p c + d 5 (-1) + inv_anti₀ (by linarith) k⟩
lemma ker4_pos (x y) : 0.00001 ≤ ker 4 (d2 x y) := by
  rw [d2_eq]
  --> ⊢ 1e-5 ≤ ker 4 (‖x - y‖ ^ 2)
  have : IsClosed {r : ℝ | 0.00001 ≤ ker 4 (r^2)} := isClosed_le continuous_const (by unfold ker; /-> ⊢ Continuous fun r => ∑ j ∈ range (kn 4), kw 4 j * rexp (-kg 4 j * r ^ 2) -/ fun_prop)
  exact this.closure_subset_iff (s := Set.Ioi 0) |>.2 (fun r p => (ker4 p).1) (by simp)
lemma radR : Rad fun t => (ker 4 t)⁻¹ := ⟨(Bd.m (ker_rad 4)).inv, (0.00001)⁻¹, fun p => by
  --> ⊢ |(fun t => (ker 4 t)⁻¹) (d2 p.1 p.2)| ≤ 1e-5⁻¹
  rw [abs_inv]; /-> ⊢ |ker 4 (d2 p.1 p.2)|⁻¹ ≤ 1e-5⁻¹ -/ exact inv_anti₀ (by norm_num) ((ker4_pos _ _).trans (le_abs_self _))⟩
lemma radW : Rad fun t => ker 5 t - par 3 := Bd.sub (ker_rad 5) (.const _)
lemma vlo : Lo fun t => ker 5 t - par 3 + (ker 4 t)⁻¹ := ⟨Bd.add radW radR, fun _ p => (ker4 p).2⟩
end
end
section
open MeasureTheory Finset Real Numerics
set_option maxHeartbeats 1000000
noncomputable section
variable [FF]
def salU (a : ℕ) : N3 := Sy (siU a) (prim (sobU a))
def orbU (p : ℕ) : N3 := ∑ j ∈ range (snU (oiU p)), coU p j • salU (sofU (oiU p) + j)
lemma si_ltU (a) : siU a < 4 := Nat.mod_lt _ (by decide)
lemma oi_ltU (a) : oiU a < 4 := Nat.mod_lt _ (by decide)
lemma sal_parU (a) : Par (siU a) (salU a) := Sy_par (si_ltU a) _
lemma srU {p j} (h : j < snU (oiU p)) : sofU (oiU p) + j < nSU := (f_sbU _ (oi_ltU p) j h).1
lemma orb_parU (p) : Par (oiU p) (orbU p) := Par.lc (oi_ltU p) _ fun j h => by
  --> ⊢ Par (oiU p) (salU (sofU (oiU p) + j))
  have := sal_parU (sofU (oiU p) + j); /-> this : Par (siU (sofU (oiU p) + j)) (salU (sofU (oiU p) + j)) -/ rwa [(f_sbU _ (oi_ltU p) j h).2] at this
lemma sal_primU {a} (h : a < nSU) : salU a = ∑ g ∈ range 4, chi (siU a) g • prim (bsU + simU a g) := scg fun g k => by rw [same_prim (f_smU a h g k).2]
lemma orb_primU (p) : orbU p = ∑ a ∈ range nSU, pcU p a • prim (bsU + a) := by
  simp only [pcU, sum_smul]; rw [sum_comm]; refine scg fun j h => ?_
  --> j : ℕ;  h : j < snU (oiU p)
  --> ⊢ coU p j • salU (sofU (oiU p) + j) = ∑ x ∈ range nSU, ∑ i ∈ range 4, (if simU (sofU (oiU p) + j) i = x then coU p j * chi (siU (sofU (oiU p) + j)) i else 0) • prim (bsU + x)
  rw [sal_primU (srU h), smul_sum, sum_comm]; refine scg fun g k => ?_
  --> g : ℕ;  k : g < 4
  --> ⊢ coU p j • chi (siU (sofU (oiU p) + j)) g • prim (bsU + simU (sofU (oiU p) + j) g) = ∑ x ∈ range nSU, (if simU (sofU (oiU p) + j) g = x then coU p j * chi (siU (sofU (oiU p) + j)) g else 0) • prim (bsU + x)
  simp [(f_smU _ (srU h) g k).1, mul_smul]
lemma onU : ON nOU orbU := by
  intro p a q b
  --> p : ℕ;  a : p < nOU;  q : ℕ;  b : q < nOU  ⊢ (ip (orbU p)) (orbU q) = dl p q
  have f := (f_ooU p a).2 q b
  --> f : p = q ∨ oiU p ≠ oiU q ∨ okU p ≠ okU q
  by_cases! e : oiU p ≠ oiU q
  --> e : oiU p ≠ oiU q
  · rw [(orb_parU p).ip (orb_parU q) e, dl, if_neg]; rintro rfl; /-> b : p < nOU;  f : p = p ∨ oiU p ≠ oiU p ∨ okU p ≠ okU p;  e : oiU p ≠ oiU p  ⊢ False -/ exact e rfl
  --> e : oiU p = oiU q
  let χ (h k : ℕ) := ∑ j ∈ range (snU h), c0U h k j • salU (sofU h + j)
  have o (p) : orbU p = (√(gdU (oiU p) (okU p)))⁻¹ • ∑ b ∈ range (noU (oiU p)), guU (oiU p) (okU p) b • χ (oiU p) b := by
    simp only [orbU, χ, coU, div_eq_inv_mul, mul_smul, sum_smul, smul_sum]; /-> ⊢ ∑ x ∈ range (snU (oiU p)), ∑ x_1 ∈ range (noU (oiU p)), (√(gdU (oiU p) (okU p)))⁻¹ • guU (oiU p) (okU p) x_1 • c0U (oiU p) x_1 x • salU (sofU (oiU p) + x) = ∑ x ∈ range (noU (oiU p)), ∑ x_1 ∈ range (snU (oiU p)), (√(gdU (oiU p) (okU p)))⁻¹ • guU (oiU p) (okU p) x • c0U (oiU p) x x_1 • salU (sofU (oiU p) + x_1) -/ exact sum_comm
  have := gram_schmidt (noU (oiU p)) (χ (oiU p)) (s0U (oiU p)) (guU (oiU p)) (fun k l => by
    --> k l : ℕ  ⊢ (ip (χ (oiU p) k)) (χ (oiU p) l) = s0U (oiU p) k l
    rw [bil]; refine scg fun i x => scg fun j y => ?_; rw [sal_primU (srU x), sal_primU (srU y), bil]; simp only [ov_eq]; rfl) (fun k l => by rw [guU, kd_dl]) (f_gdU _ (oi_ltU p)) _ (f_ooU p a).1 (okU q) (e ▸ (f_ooU q b).1)
  --> this : (ip ((fun p_1 => (√(∑ b ∈ range (noU (oiU p)), guU (oiU p) p_1 b * s0U (oiU p) p_1 b))⁻¹ • ∑ b ∈ range (noU (oiU p)), guU (oiU p) p_1 b • χ (oiU p) b) (okU p))) ((fun p_1 => (√(∑ b ∈ range (noU (oiU p)), guU (oiU p) p_1 b * s0U (oiU p) p_1 b))⁻¹ • ∑ b ∈ range (noU (oiU p)), guU (oiU p) p_1 b • χ (oiU p) b) (okU q)) = dl (okU p) (okU q)
  rw [o, o, ← e]; /-> ⊢ (ip ((√(gdU (oiU p) (okU p)))⁻¹ • ∑ b ∈ range (noU (oiU p)), guU (oiU p) (okU p) b • χ (oiU p) b)) ((√(gdU (oiU p) (okU q)))⁻¹ • ∑ b ∈ range (noU (oiU p)), guU (oiU p) (okU q) b • χ (oiU p) b) = dl p q -/ refine this.trans (if_congr ⟨by tauto, congrArg _⟩ rfl rfl)
def clsU (q : ℕ) : N3 := (Z0 (pe (caU q) + pe (cbU q)))⁻¹ • (cg_nc (pp_pos (caU q) (cbU q)) (v3 (cxU q) (cyU q) (czU q))).N
lemma cls_eqU (q) : mu2 (prim (caU q)) (prim (cbU q)) = ov (caU q) (cbU q) • clsU q := by
  ext x; unfold clsU; pt; rw [prim_f, prim_f, pmul, ov, z0_eq, mul_assoc, mul_inv_cancel_left₀ (Z0_pos (pp_pos _ _)).ne']; /-> x : Space  ⊢ kab (caU q) (cbU q) * cg (pe (caU q) + pe (cbU q)) (v3 (mx (caU q) (cbU q)) (my (caU q) (cbU q)) (mz (caU q) (cbU q))) x = kab (caU q) (cbU q) * cg (pe (caU q) + pe (cbU q)) (v3 (cxU q) (cyU q) (czU q)) x -/ rfl
lemma ed_eqU (p q k) : Er (ker_rad 2) (clsU p) (Rf k (clsU q)) = edU p q k := by
  have a := pp_pos (caU p) (cbU p); have b := pp_pos (caU q) (cbU q)
  --> a : 0 < pe (caU p) + pe (cbU p);  b : 0 < pe (caU q) + pe (cbU q)
  have A := Z0_pos a; have B := Z0_pos b
  --> A : 0 < Z0 (pe (caU p) + pe (cbU p));  B : 0 < Z0 (pe (caU q) + pe (cbU q))
  unfold clsU; lin; rw [inv_mul_eq_iff_eq_mul₀ B.ne', inv_mul_eq_iff_eq_mul₀ A.ne', Er_def]
  --> ⊢ ∫ (p_1 : Space × Space), ker 2 (d2 p_1.1 p_1.2) * (⋯.N.f p_1.1 * NF.f ((Rf k) ⋯.N) p_1.2) = Z0 (pe (caU p) + pe (cbU p)) * (Z0 (pe (caU q) + pe (cbU q)) * edU p q k)
  refine ((HI.sum (range (kn 2)) fun j _ => (cg_eri a b (kg_pos 2 j) (v3 (cxU p) (cyU p) (czU p)) (rf k (v3 (cxU q) (cyU q) (czU q)))).cm (kw 2 j)).eq (fun x => ?_) ?_).2
  --> x : Space × Space
  --> ⊢ ker 2 (d2 x.1 x.2) * (⋯.N.f x.1 * NF.f ((Rf k) ⋯.N) x.2) = ∑ i ∈ range (kn 2), kw 2 i * (rexp (-kg 2 i * d2 x.1 x.2) * (cg (pe (caU p) + pe (cbU p)) (v3 (cxU p) (cyU p) (czU p)) x.1 * cg (pe (caU q) + pe (cbU q)) (rf k (v3 (cxU q) (cyU q) (czU q))) x.2))
  · simp only [ker, sum_mul, Rf_f, Nc.N_f, cg_rf]; /-> ⊢ ∑ i ∈ range (kn 2), kw 2 i * rexp (-kg 2 i * d2 x.1 x.2) * … = ∑ i ∈ range (kn 2), kw 2 i * (rexp (-kg 2 i * d2 x.1 x.2) * (cg (pe (caU p) + pe (cbU p)) (v3 (cxU p) (cyU p) (czU p)) x.1 * cg (pe (caU q) + pe (cbU q)) (rf k (v3 (cxU q) (cyU q) (czU q))) x.2)) -/ sring
  · have v (q) : vxU (xjU q) = ciU q := by unfold xjU; /-> ⊢ vxU (if xiU q < nXU ∧ uxU (xiU q) = pe (caU q) + pe (cbU q) then xiU q else nXU + q) = ciU q -/ split_ifs with h <;> simp [vxU, ciU, h]
    have c (a b j) : ecU a b j = ebU a b j := by unfold ecU; /-> ⊢ (if ewU a (evU a b) = b then eaU a (evU a b) j else ebU a b j) = ebU a b j -/ split_ifs with h <;> simp only [eaU, *]
    have s (a b j) : ebU a b j = ebU b a j := by simp only [ebU, add_comm (vxU a)]
    simp only [edU, e1U, c, s (xjU q) (xjU p), ite_self]
    simp only [ebU, v, ciU, dd_eq, rf, v30, v31, v32, mul_sum, mul_neg]; sring
lemma eh_eqU (h p q) : ehU h p q = Er (ker_rad 2) (clsU p) (Sy h (clsU q)) := by
  have i (k) : ekU p q (ekU p q k) = ekU p q k := by unfold ekU; /-> ⊢ ((if zxU p = 0 ∨ zxU q = 0 then 0 else ((if zxU p = 0 ∨ zxU q = 0 then 0 else k % 2) + if zyU p = 0 ∨ zyU q = 0 then 0 else 2 * (k / 2 % 2)) % 2) + if zyU p = 0 ∨ zyU q = 0 then 0 else 2 * (((if zxU p = 0 ∨ zxU q = 0 then 0 else k % 2) + if zyU p = 0 ∨ zyU q = 0 then 0 else 2 * (k / 2 % 2)) / 2 % 2)) = (if zxU p = 0 ∨ zxU q = 0 then 0 else k % 2) + if zyU p = 0 ∨ zyU q = 0 then 0 else 2 * (k / 2 % 2) -/ split_ifs <;> omega
  have e (k) : edU p q (ekU p q k) = edU p q k := by
    have a : cxU p * cxU q * sx (ekU p q k) = cxU p * cxU q * sx k := by
      by_cases x : cxU p = 0; simp [x]; by_cases y : cxU q = 0; /-> x : ¬cxU p = 0;  y : cxU q = 0 -/ simp [y]
      --> x : ¬cxU p = 0;  y : ¬cxU q = 0
      have : ekU p q k % 2 = k % 2 := by unfold ekU; rw [if_neg (by simp [zxU, x, y])]; /-> ⊢ (k % 2 + if zyU p = 0 ∨ zyU q = 0 then 0 else 2 * (k / 2 % 2)) % 2 = k % 2 -/ split_ifs <;> omega
      simp only [sx, this]
    have b : cyU p * cyU q * sy (ekU p q k) = cyU p * cyU q * sy k := by
      by_cases x : cyU p = 0; simp [x]; by_cases y : cyU q = 0; /-> x : ¬cyU p = 0;  y : cyU q = 0 -/ simp [y]
      --> x : ¬cyU p = 0;  y : ¬cyU q = 0
      have : ekU p q k / 2 % 2 = k / 2 % 2 := by unfold ekU; rw [add_comm, if_neg (by simp [zyU, x, y])]; /-> ⊢ (2 * (k / 2 % 2) + if zxU p = 0 ∨ zxU q = 0 then 0 else k % 2) / 2 % 2 = k / 2 % 2 -/ split_ifs <;> omega
      simp only [sy, this]
    have d (k) (x y z a b c : ℝ) : dd x y z (sx k * a) (sy k * b) c = x^2+y^2+a^2+b^2+(z-c)^2 - 2*(x*a*sx k) - 2*(y*b*sy k) := by
      rcases sx_pm k with a | a <;> rcases sy_pm k with b | b <;> simp only [dd, a, b] <;> ring
    simp only [edU, d, a, b]
  unfold Sy; lin; simp only [ed_eqU, ehU]; split_ifs with c
  --> c : (p + (q + nCU - p) % nCU) % nCU = q
  --> ⊢ ∑ k ∈ range 4, etU p ((q + nCU - p) % nCU) (ekU p q k) * chi h k = ∑ x ∈ range 4, chi h x * edU p q x
  · simp only [etU, c, i, e, if_true]; /-> ⊢ ∑ x ∈ range 4, edU p q x * chi h x = ∑ x ∈ range 4, chi h x * edU p q x -/ sring
  --> c : ¬(p + (q + nCU - p) % nCU) % nCU = q
  --> ⊢ ∑ k ∈ range 4, edU p q k * chi h k = ∑ x ∈ range 4, chi h x * edU p q x
  · sring
lemma eg_eqU {h} (l : h < 4) (p q) : Er (ker_rad 2) (Sy h (clsU p)) (Sy h (clsU q)) = 4 * egU h p q := by
  unfold egU; split_ifs
  --> h✝ : (q + nCU - p) % nCU ≤ nCU / 2  ⊢ ((Er ⋯) (Sy h (clsU p))) (Sy h (clsU q)) = 4 * ehU h p q
  · rw [eh_eqU, Sy_er _ l]
  --> h✝ : ¬(q + nCU - p) % nCU ≤ nCU / 2  ⊢ ((Er ⋯) (Sy h (clsU p))) (Sy h (clsU q)) = 4 * ehU h q p
  · rw [eh_eqU, Er_comm, Sy_er _ l]
lemma sal_muU {a b} (ha : a < nSU) (hb : b < nSU) : mu2 (salU a) (salU b) = ∑ t ∈ range (cnU a b), ccU a b t • Sy (xr (siU a) (siU b)) (clsU (cqU a b t)) := by
  simp only [salU, Sy_mu (si_ltU b), ccU, sum_mul, sum_smul]; rw [sum_comm]; refine scg fun g l => ?_
  --> g : ℕ;  l : g < 4
  --> ⊢ chi (siU b) g • Sy (xr (siU a) (siU b)) ((mu2 (prim (sobU a))) ((Rf g) (prim (sobU b)))) = ∑ x ∈ range (cnU a b), ((if ctU a b g = x then chi (siU b) g * chi (xr (siU a) (siU b)) (csU a b g) else 0) * ov (caU (cqU a b x)) (cbU (cqU a b x))) • Sy (xr (siU a) (siU b)) (clsU (cqU a b x))
  obtain ⟨x, y⟩ := f_clU a ha b hb g l
  --> x : ctU a b g < cnU a b;  y : cokU (sobU a) (sobU b) g (cqU a b (ctU a b g)) (csU a b g) = 1
  have k {a b g q s} (h : cokU a b g q s = 1) : mu2 (prim a) (Rf g (prim b)) = Rf s (ov (caU q) (cbU q) • clsU q) := by
    unfold cokU at h; split_ifs at h with e
    --> e : same a s (caU q) = 1 ∧ same b (xr g s) (cbU q) = 1 ∨ same a s (cbU q) = 1 ∧ same b (xr g s) (caU q) = 1
    --> h : 1 = 1
    rcases e with e | e <;> rw [← cls_eqU, same_prim e.1, same_prim e.2, xr_comm, ← Rf_Rf, Rf_inv, Rf_mu]; /-> e : same a s (cbU q) = 1 ∧ same b (xr g s) (caU q) = 1  ⊢ (mu2 ((Rf s) (prim (cbU q)))) ((Rf s) (prim (caU q))) = (mu2 ((Rf s) (prim (caU q)))) ((Rf s) (prim (cbU q))) -/ exact mu2_comm ..
  rw [k y, Sy_Rf, Sy_sm]; /-> ⊢ chi (siU b) g • … • ov (caU (cqU a b (ctU a b g))) (cbU (cqU a b (ctU a b g))) • Sy (xr (siU a) (siU b)) (clsU (cqU a b (ctU a b g))) = ∑ x ∈ range (cnU a b), ((if ctU a b g = x then chi (siU b) g * chi (xr (siU a) (siU b)) (csU a b g) else 0) * …) • … -/ simp [x, mul_smul]
lemma t0cU (a b c d) : t0gU a b c d = t0dU a b c d := by
  simp only [t0gU]; split_ifs with h
  --> h : t0jU (piU 0 a b) (piU 0 c d) < t0nU (piU 0 a b) ∧ paU 0 (piU 0 a b) = a ∧ pbU 0 (piU 0 a b) = b ∧ paU 0 (t0kU (piU 0 a b) (t0jU (piU 0 a b) (piU 0 c d))) = c ∧ pbU 0 (t0kU (piU 0 a b) (t0jU (piU 0 a b) (piU 0 c d))) = d
  --> ⊢ t0tU (piU 0 a b) (t0jU (piU 0 a b) (piU 0 c d)) = t0dU a b c d
  · rw [t0tU, if_pos h.1, h.2.1, h.2.2.1, h.2.2.2.1, h.2.2.2.2]
  --> h : ¬(t0jU (piU 0 a b) (piU 0 c d) < t0nU (piU 0 a b) ∧ paU 0 (piU 0 a b) = a ∧ pbU 0 (piU 0 a b) = b ∧ paU 0 (t0kU (piU 0 a b) (t0jU (piU 0 a b) (piU 0 c d))) = c ∧ pbU 0 (t0kU (piU 0 a b) (t0jU (piU 0 a b) (piU 0 c d))) = d)
  --> ⊢ t0dU a b c d = t0dU a b c d
  · rfl
lemma t1cU (a b c d) : t1gU a b c d = t1dU a b c d := …  -- left out, as it's much like another proof
lemma t2cU (a b c d) : t2gU a b c d = t2dU a b c d := …  -- left out, as it's much like another proof
lemma t3cU (a b c d) : t3gU a b c d = t3dU a b c d := …  -- left out, as it's much like another proof
lemma t5cU (a b c d) : t5gU a b c d = t5dU a b c d := …  -- left out, as it's much like another proof

lemma t0_eqU {a b c d} (ha : a < nSU) (hb : b < nSU) (hc : c < nSU) (hd : d < nSU) : t0U a b c d = E4 (ker_rad 2) (salU a) (salU b) (salU c) (salU d) := by
  have k {a b c d} (ha : a < nSU) (hb : b < nSU) (hc : c < nSU) (hd : d < nSU) : t0gU a b c d = E4 (ker_rad 2) (salU a) (salU b) (salU c) (salU d) := by
    simp only [t0cU, t0dU, E4]; split_ifs with e
    --> e : xr (siU a) (siU b) = xr (siU c) (siU d)
    --> ⊢ 4 * ∑ u ∈ range (cnU c d), ccU c d u * ∑ t ∈ range (cnU a b), ccU a b t * egU (xr (siU a) (siU b)) (cqU a b t) (cqU c d u) = ((Er ⋯) ((mu2 (salU a)) (salU b))) ((mu2 (salU c)) (salU d))
    · rw [sal_muU ha hb, sal_muU hc hd, ← e]; lin; simp only [eg_eqU (xr_lt _ _), mul_sum]; /-> ⊢ ∑ x ∈ range (cnU c d), ∑ i ∈ range (cnU a b), 4 * (ccU c d x * (ccU a b i * egU (xr (siU a) (siU b)) (cqU a b i) (cqU c d x))) = ∑ x ∈ range (cnU c d), ∑ i ∈ range (cnU a b), ccU c d x * (ccU a b i * (4 * egU (xr (siU a) (siU b)) (cqU a b i) (cqU c d x))) -/ sring
    --> e : ¬xr (siU a) (siU b) = xr (siU c) (siU d)
    --> ⊢ 0 = ((Er ⋯) ((mu2 (salU a)) (salU b))) ((mu2 (salU c)) (salU d))
    · exact (((sal_parU a).mu (sal_parU b)).er _ ((sal_parU c).mu (sal_parU d)) e).symm
  have s (i k j) : t0sU i k j = t0gU (paU 0 i) (pbU 0 i) (paU 0 k) (pbU 0 k) := by
    rw [t0cU]; unfold t0sU; split_ifs with h
    --> h : j < t0nU i ∧ t0kU i j = k  ⊢ t0tU i j = t0dU (paU 0 i) (pbU 0 i) (paU 0 k) (pbU 0 k)
    · rw [t0tU, if_pos h.1, h.2]
    --> h : ¬(j < t0nU i ∧ t0kU i j = k)
    --> ⊢ t0dU (paU 0 i) (pbU 0 i) (paU 0 k) (pbU 0 k) = t0dU (paU 0 i) (pbU 0 i) (paU 0 k) (pbU 0 k)
    · rfl
  simp only [t0U, s, f_pyU a ha b hb, f_pyU c hc d hd]; split_ifs <;> rw [k (by omega) (by omega) (by omega) (by omega), E4, mu_mm salU, mu_mm salU]
  --> h✝ : t0oU (pyU a b) (pyU c d) (t0mU (pyU a b)) ≤ t0mU (pyU a b) / 2
  --> ⊢ ((Er ⋯) ((mu2 (salU a)) (salU b))) ((mu2 (salU c)) (salU d)) = E4 ⋯ (salU a) (salU b) (salU c) (salU d)
  exacts [rfl, Er_comm ..]
lemma t4_eqU (p q r s) : t4U p q r s = E4 (ker_rad 2) (orbU p) (orbU q) (orbU r) (orbU s) := by
  have a (p) {b c d} (hb : b < nSU) (hc : c < nSU) (hd : d < nSU) : t1gU c d p b = E4 (ker_rad 2) (orbU p) (salU b) (salU c) (salU d) := by
    rw [t1cU, E4, orbU]; lin; /-> ⊢ t1dU c d p b = ∑ x ∈ range (snU (oiU p)), coU p x * ((Er ⋯) ((mu2 (salU (sofU (oiU p) + x))) (salU b))) ((mu2 (salU c)) (salU d)) -/ exact scg fun j h => by rw [t0_eqU (srU h) hb hc hd]; /-> j : ℕ;  h : j < snU (oiU p)  ⊢ coU p j * E4 ⋯ (salU (sofU (oiU p) + j)) (salU b) (salU c) (salU d) = coU p j * ((Er ⋯) ((mu2 (salU (sofU (oiU p) + j))) (salU b))) ((mu2 (salU c)) (salU d)) -/ rfl
  have b (p q) {c d} (hc : c < nSU) (hd : d < nSU) : t2gU c d p q = E4 (ker_rad 2) (orbU p) (orbU q) (salU c) (salU d) := by
    rw [t2cU, E4, orbU.eq_1 q]; lin; /-> ⊢ t2dU c d p q = ∑ x ∈ range (snU (oiU q)), coU q x * ((Er ⋯) ((mu2 (orbU p)) (salU (sofU (oiU q) + x)))) ((mu2 (salU c)) (salU d)) -/ exact scg fun j h => by rw [a p (srU h) hc hd]; /-> j : ℕ;  h : j < snU (oiU q)  ⊢ coU q j * E4 ⋯ (orbU p) (salU (sofU (oiU q) + j)) (salU c) (salU d) = coU q j * ((Er ⋯) ((mu2 (orbU p)) (salU (sofU (oiU q) + j)))) ((mu2 (salU c)) (salU d)) -/ rfl
  have c (p q r) {d} (hd : d < nSU) : t3gU p q r d = E4 (ker_rad 2) (orbU p) (orbU q) (orbU r) (salU d) := by
    rw [t3cU, E4, orbU.eq_1 r]; lin; /-> ⊢ t3dU p q r d = ∑ x ∈ range (snU (oiU r)), coU r x * ((Er ⋯) ((mu2 (orbU p)) (orbU q))) ((mu2 (salU (sofU (oiU r) + x))) (salU d)) -/ exact scg fun j h => by rw [b p q (max_lt (srU h) hd) (by omega), E4, mu_mm salU]
  rw [E4, orbU.eq_1 s]; lin; /-> ⊢ t4U p q r s = ∑ x ∈ range (snU (oiU s)), coU s x * ((Er ⋯) ((mu2 (orbU p)) (orbU q))) ((mu2 (orbU r)) (salU (sofU (oiU s) + x))) -/ exact scg fun j h => by rw [c _ _ _ (srU h), E4, mu_mm' orbU]
def salL (a : ℕ) : N3 := Sy (siL a) (prim (sobL a))
def orbL (p : ℕ) : N3 := ∑ j ∈ range (snL (oiL p)), coL p j • salL (sofL (oiL p) + j)
lemma si_ltL (a) : siL a < 4 := Nat.mod_lt _ (by decide)
lemma oi_ltL (a) : oiL a < 4 := Nat.mod_lt _ (by decide)
lemma sal_parL (a) : Par (siL a) (salL a) := Sy_par (si_ltL a) _
lemma srL {p j} (h : j < snL (oiL p)) : sofL (oiL p) + j < nSL := (f_sbL _ (oi_ltL p) j h).1
lemma orb_parL (p) : Par (oiL p) (orbL p) := Par.lc (oi_ltL p) _ fun j h => by
  --> ⊢ Par (oiL p) (salL (sofL (oiL p) + j))
  have := sal_parL (sofL (oiL p) + j); /-> this : Par (siL (sofL (oiL p) + j)) (salL (sofL (oiL p) + j)) -/ rwa [(f_sbL _ (oi_ltL p) j h).2] at this
lemma sal_primL {a} (h : a < nSL) : salL a = ∑ g ∈ range 4, chi (siL a) g • prim (bsL + simL a g) := scg fun g k => by rw [same_prim (f_smL a h g k).2]
lemma orb_primL (p) : orbL p = ∑ a ∈ range nSL, pcL p a • prim (bsL + a) := by
  simp only [pcL, sum_smul]; rw [sum_comm]; refine scg fun j h => ?_
  --> j : ℕ;  h : j < snL (oiL p)
  --> ⊢ coL p j • salL (sofL (oiL p) + j) = ∑ x ∈ range nSL, ∑ i ∈ range 4, (if simL (sofL (oiL p) + j) i = x then coL p j * chi (siL (sofL (oiL p) + j)) i else 0) • prim (bsL + x)
  rw [sal_primL (srL h), smul_sum, sum_comm]; refine scg fun g k => ?_
  --> g : ℕ;  k : g < 4
  --> ⊢ coL p j • chi (siL (sofL (oiL p) + j)) g • prim (bsL + simL (sofL (oiL p) + j) g) = ∑ x ∈ range nSL, (if simL (sofL (oiL p) + j) g = x then coL p j * chi (siL (sofL (oiL p) + j)) g else 0) • prim (bsL + x)
  simp [(f_smL _ (srL h) g k).1, mul_smul]
lemma onL : ON nOL orbL := by
  intro p a q b
  --> p : ℕ;  a : p < nOL;  q : ℕ;  b : q < nOL  ⊢ (ip (orbL p)) (orbL q) = dl p q
  have f := (f_ooL p a).2 q b
  --> f : p = q ∨ oiL p ≠ oiL q ∨ okL p ≠ okL q
  by_cases! e : oiL p ≠ oiL q
  --> e : oiL p ≠ oiL q
  · rw [(orb_parL p).ip (orb_parL q) e, dl, if_neg]; rintro rfl; /-> b : p < nOL;  f : p = p ∨ oiL p ≠ oiL p ∨ okL p ≠ okL p;  e : oiL p ≠ oiL p  ⊢ False -/ exact e rfl
  --> e : oiL p = oiL q
  let χ (h k : ℕ) := ∑ j ∈ range (snL h), c0L h k j • salL (sofL h + j)
  have o (p) : orbL p = (√(gdL (oiL p) (okL p)))⁻¹ • ∑ b ∈ range (noL (oiL p)), guL (oiL p) (okL p) b • χ (oiL p) b := by
    simp only [orbL, χ, coL, div_eq_inv_mul, mul_smul, sum_smul, smul_sum]; /-> ⊢ ∑ x ∈ range (snL (oiL p)), ∑ x_1 ∈ range (noL (oiL p)), (√(gdL (oiL p) (okL p)))⁻¹ • guL (oiL p) (okL p) x_1 • c0L (oiL p) x_1 x • salL (sofL (oiL p) + x) = ∑ x ∈ range (noL (oiL p)), ∑ x_1 ∈ range (snL (oiL p)), (√(gdL (oiL p) (okL p)))⁻¹ • guL (oiL p) (okL p) x • c0L (oiL p) x x_1 • salL (sofL (oiL p) + x_1) -/ exact sum_comm
  have := gram_schmidt (noL (oiL p)) (χ (oiL p)) (s0L (oiL p)) (guL (oiL p)) (fun k l => by
    --> k l : ℕ  ⊢ (ip (χ (oiL p) k)) (χ (oiL p) l) = s0L (oiL p) k l
    rw [bil]; refine scg fun i x => scg fun j y => ?_; rw [sal_primL (srL x), sal_primL (srL y), bil]; simp only [ov_eq]; rfl) (fun k l => by rw [guL, kd_dl]) (f_gdL _ (oi_ltL p)) _ (f_ooL p a).1 (okL q) (e ▸ (f_ooL q b).1)
  --> this : (ip ((fun p_1 => (√(∑ b ∈ range (noL (oiL p)), guL (oiL p) p_1 b * s0L (oiL p) p_1 b))⁻¹ • ∑ b ∈ range (noL (oiL p)), guL (oiL p) p_1 b • χ (oiL p) b) (okL p))) ((fun p_1 => (√(∑ b ∈ range (noL (oiL p)), guL (oiL p) p_1 b * s0L (oiL p) p_1 b))⁻¹ • ∑ b ∈ range (noL (oiL p)), guL (oiL p) p_1 b • χ (oiL p) b) (okL q)) = dl (okL p) (okL q)
  rw [o, o, ← e]; /-> ⊢ (ip ((√(gdL (oiL p) (okL p)))⁻¹ • ∑ b ∈ range (noL (oiL p)), guL (oiL p) (okL p) b • χ (oiL p) b)) ((√(gdL (oiL p) (okL q)))⁻¹ • ∑ b ∈ range (noL (oiL p)), guL (oiL p) (okL q) b • χ (oiL p) b) = dl p q -/ refine this.trans (if_congr ⟨by tauto, congrArg _⟩ rfl rfl)
def clsL (q : ℕ) : N3 := (Z0 (pe (caL q) + pe (cbL q)))⁻¹ • (cg_nc (pp_pos (caL q) (cbL q)) (v3 (cxL q) (cyL q) (czL q))).N
lemma cls_eqL (q) : mu2 (prim (caL q)) (prim (cbL q)) = ov (caL q) (cbL q) • clsL q := by
  ext x; unfold clsL; pt; rw [prim_f, prim_f, pmul, ov, z0_eq, mul_assoc, mul_inv_cancel_left₀ (Z0_pos (pp_pos _ _)).ne']; /-> x : Space  ⊢ kab (caL q) (cbL q) * cg (pe (caL q) + pe (cbL q)) (v3 (mx (caL q) (cbL q)) (my (caL q) (cbL q)) (mz (caL q) (cbL q))) x = kab (caL q) (cbL q) * cg (pe (caL q) + pe (cbL q)) (v3 (cxL q) (cyL q) (czL q)) x -/ rfl
lemma ed_eqL (p q k) : Er (ker_rad 4) (clsL p) (Rf k (clsL q)) = edL p q k := by
  have a := pp_pos (caL p) (cbL p); have b := pp_pos (caL q) (cbL q)
  --> a : 0 < pe (caL p) + pe (cbL p);  b : 0 < pe (caL q) + pe (cbL q)
  have A := Z0_pos a; have B := Z0_pos b
  --> A : 0 < Z0 (pe (caL p) + pe (cbL p));  B : 0 < Z0 (pe (caL q) + pe (cbL q))
  unfold clsL; lin; rw [inv_mul_eq_iff_eq_mul₀ B.ne', inv_mul_eq_iff_eq_mul₀ A.ne', Er_def]
  --> ⊢ ∫ (p_1 : Space × Space), ker 4 (d2 p_1.1 p_1.2) * (⋯.N.f p_1.1 * NF.f ((Rf k) ⋯.N) p_1.2) = Z0 (pe (caL p) + pe (cbL p)) * (Z0 (pe (caL q) + pe (cbL q)) * edL p q k)
  refine ((HI.sum (range (kn 4)) fun j _ => (cg_eri a b (kg_pos 4 j) (v3 (cxL p) (cyL p) (czL p)) (rf k (v3 (cxL q) (cyL q) (czL q)))).cm (kw 4 j)).eq (fun x => ?_) ?_).2
  --> x : Space × Space
  --> ⊢ ker 4 (d2 x.1 x.2) * (⋯.N.f x.1 * NF.f ((Rf k) ⋯.N) x.2) = ∑ i ∈ range (kn 4), kw 4 i * (rexp (-kg 4 i * d2 x.1 x.2) * (cg (pe (caL p) + pe (cbL p)) (v3 (cxL p) (cyL p) (czL p)) x.1 * cg (pe (caL q) + pe (cbL q)) (rf k (v3 (cxL q) (cyL q) (czL q))) x.2))
  · simp only [ker, sum_mul, Rf_f, Nc.N_f, cg_rf]; /-> ⊢ ∑ i ∈ range (kn 4), kw 4 i * rexp (-kg 4 i * d2 x.1 x.2) * … = ∑ i ∈ range (kn 4), kw 4 i * (rexp (-kg 4 i * d2 x.1 x.2) * (cg (pe (caL p) + pe (cbL p)) (v3 (cxL p) (cyL p) (czL p)) x.1 * cg (pe (caL q) + pe (cbL q)) (rf k (v3 (cxL q) (cyL q) (czL q))) x.2)) -/ sring
  · have v (q) : vxL (xjL q) = ciL q := by unfold xjL; /-> ⊢ vxL (if xiL q < nXL ∧ uxL (xiL q) = pe (caL q) + pe (cbL q) then xiL q else nXL + q) = ciL q -/ split_ifs with h <;> simp [vxL, ciL, h]
    have c (a b j) : ecL a b j = ebL a b j := by unfold ecL; /-> ⊢ (if ewL a (evL a b) = b then eaL a (evL a b) j else ebL a b j) = ebL a b j -/ split_ifs with h <;> simp only [eaL, *]
    have s (a b j) : ebL a b j = ebL b a j := by simp only [ebL, add_comm (vxL a)]
    simp only [edL, e1L, c, s (xjL q) (xjL p), ite_self]
    simp only [ebL, v, ciL, dd_eq, rf, v30, v31, v32, mul_sum, mul_neg]; sring
lemma eh_eqL (h p q) : ehL h p q = Er (ker_rad 4) (clsL p) (Sy h (clsL q)) := by
  have i (k) : ekL p q (ekL p q k) = ekL p q k := by unfold ekL; /-> ⊢ ((if zxL p = 0 ∨ zxL q = 0 then 0 else ((if zxL p = 0 ∨ zxL q = 0 then 0 else k % 2) + if zyL p = 0 ∨ zyL q = 0 then 0 else 2 * (k / 2 % 2)) % 2) + if zyL p = 0 ∨ zyL q = 0 then 0 else 2 * (((if zxL p = 0 ∨ zxL q = 0 then 0 else k % 2) + if zyL p = 0 ∨ zyL q = 0 then 0 else 2 * (k / 2 % 2)) / 2 % 2)) = (if zxL p = 0 ∨ zxL q = 0 then 0 else k % 2) + if zyL p = 0 ∨ zyL q = 0 then 0 else 2 * (k / 2 % 2) -/ split_ifs <;> omega
  have e (k) : edL p q (ekL p q k) = edL p q k := by
    have a : cxL p * cxL q * sx (ekL p q k) = cxL p * cxL q * sx k := by
      by_cases x : cxL p = 0; simp [x]; by_cases y : cxL q = 0; /-> x : ¬cxL p = 0;  y : cxL q = 0 -/ simp [y]
      --> x : ¬cxL p = 0;  y : ¬cxL q = 0
      have : ekL p q k % 2 = k % 2 := by unfold ekL; rw [if_neg (by simp [zxL, x, y])]; /-> ⊢ (k % 2 + if zyL p = 0 ∨ zyL q = 0 then 0 else 2 * (k / 2 % 2)) % 2 = k % 2 -/ split_ifs <;> omega
      simp only [sx, this]
    have b : cyL p * cyL q * sy (ekL p q k) = cyL p * cyL q * sy k := by
      by_cases x : cyL p = 0; simp [x]; by_cases y : cyL q = 0; /-> x : ¬cyL p = 0;  y : cyL q = 0 -/ simp [y]
      --> x : ¬cyL p = 0;  y : ¬cyL q = 0
      have : ekL p q k / 2 % 2 = k / 2 % 2 := by unfold ekL; rw [add_comm, if_neg (by simp [zyL, x, y])]; /-> ⊢ (2 * (k / 2 % 2) + if zxL p = 0 ∨ zxL q = 0 then 0 else k % 2) / 2 % 2 = k / 2 % 2 -/ split_ifs <;> omega
      simp only [sy, this]
    have d (k) (x y z a b c : ℝ) : dd x y z (sx k * a) (sy k * b) c = x^2+y^2+a^2+b^2+(z-c)^2 - 2*(x*a*sx k) - 2*(y*b*sy k) := by
      rcases sx_pm k with a | a <;> rcases sy_pm k with b | b <;> simp only [dd, a, b] <;> ring
    simp only [edL, d, a, b]
  unfold Sy; lin; simp only [ed_eqL, ehL]; split_ifs with c
  --> c : (p + (q + nCL - p) % nCL) % nCL = q
  --> ⊢ ∑ k ∈ range 4, etL p ((q + nCL - p) % nCL) (ekL p q k) * chi h k = ∑ x ∈ range 4, chi h x * edL p q x
  · simp only [etL, c, i, e, if_true]; /-> ⊢ ∑ x ∈ range 4, edL p q x * chi h x = ∑ x ∈ range 4, chi h x * edL p q x -/ sring
  --> c : ¬(p + (q + nCL - p) % nCL) % nCL = q
  --> ⊢ ∑ k ∈ range 4, edL p q k * chi h k = ∑ x ∈ range 4, chi h x * edL p q x
  · sring
lemma eg_eqL {h} (l : h < 4) (p q) : Er (ker_rad 4) (Sy h (clsL p)) (Sy h (clsL q)) = 4 * egL h p q := by
  unfold egL; split_ifs
  --> h✝ : (q + nCL - p) % nCL ≤ nCL / 2  ⊢ ((Er ⋯) (Sy h (clsL p))) (Sy h (clsL q)) = 4 * ehL h p q
  · rw [eh_eqL, Sy_er _ l]
  --> h✝ : ¬(q + nCL - p) % nCL ≤ nCL / 2  ⊢ ((Er ⋯) (Sy h (clsL p))) (Sy h (clsL q)) = 4 * ehL h q p
  · rw [eh_eqL, Er_comm, Sy_er _ l]
lemma sal_muL {a b} (ha : a < nSL) (hb : b < nSL) : mu2 (salL a) (salL b) = ∑ t ∈ range (cnL a b), ccL a b t • Sy (xr (siL a) (siL b)) (clsL (cqL a b t)) := by
  simp only [salL, Sy_mu (si_ltL b), ccL, sum_mul, sum_smul]; rw [sum_comm]; refine scg fun g l => ?_
  --> g : ℕ;  l : g < 4
  --> ⊢ chi (siL b) g • Sy (xr (siL a) (siL b)) ((mu2 (prim (sobL a))) ((Rf g) (prim (sobL b)))) = ∑ x ∈ range (cnL a b), ((if ctL a b g = x then chi (siL b) g * chi (xr (siL a) (siL b)) (csL a b g) else 0) * ov (caL (cqL a b x)) (cbL (cqL a b x))) • Sy (xr (siL a) (siL b)) (clsL (cqL a b x))
  obtain ⟨x, y⟩ := f_clL a ha b hb g l
  --> x : ctL a b g < cnL a b;  y : cokL (sobL a) (sobL b) g (cqL a b (ctL a b g)) (csL a b g) = 1
  have k {a b g q s} (h : cokL a b g q s = 1) : mu2 (prim a) (Rf g (prim b)) = Rf s (ov (caL q) (cbL q) • clsL q) := by
    unfold cokL at h; split_ifs at h with e
    --> e : same a s (caL q) = 1 ∧ same b (xr g s) (cbL q) = 1 ∨ same a s (cbL q) = 1 ∧ same b (xr g s) (caL q) = 1
    --> h : 1 = 1
    rcases e with e | e <;> rw [← cls_eqL, same_prim e.1, same_prim e.2, xr_comm, ← Rf_Rf, Rf_inv, Rf_mu]; /-> e : same a s (cbL q) = 1 ∧ same b (xr g s) (caL q) = 1  ⊢ (mu2 ((Rf s) (prim (cbL q)))) ((Rf s) (prim (caL q))) = (mu2 ((Rf s) (prim (caL q)))) ((Rf s) (prim (cbL q))) -/ exact mu2_comm ..
  rw [k y, Sy_Rf, Sy_sm]; /-> ⊢ chi (siL b) g • … • ov (caL (cqL a b (ctL a b g))) (cbL (cqL a b (ctL a b g))) • Sy (xr (siL a) (siL b)) (clsL (cqL a b (ctL a b g))) = ∑ x ∈ range (cnL a b), ((if ctL a b g = x then chi (siL b) g * chi (xr (siL a) (siL b)) (csL a b g) else 0) * …) • … -/ simp [x, mul_smul]
lemma t0cL (a b c d) : t0gL a b c d = t0dL a b c d := by
  simp only [t0gL]; split_ifs with h
  --> h : t0jL (piL 0 a b) (piL 0 c d) < t0nL (piL 0 a b) ∧ paL 0 (piL 0 a b) = a ∧ pbL 0 (piL 0 a b) = b ∧ paL 0 (t0kL (piL 0 a b) (t0jL (piL 0 a b) (piL 0 c d))) = c ∧ pbL 0 (t0kL (piL 0 a b) (t0jL (piL 0 a b) (piL 0 c d))) = d
  --> ⊢ t0tL (piL 0 a b) (t0jL (piL 0 a b) (piL 0 c d)) = t0dL a b c d
  · rw [t0tL, if_pos h.1, h.2.1, h.2.2.1, h.2.2.2.1, h.2.2.2.2]
  --> h : ¬(t0jL (piL 0 a b) (piL 0 c d) < t0nL (piL 0 a b) ∧ paL 0 (piL 0 a b) = a ∧ pbL 0 (piL 0 a b) = b ∧ paL 0 (t0kL (piL 0 a b) (t0jL (piL 0 a b) (piL 0 c d))) = c ∧ pbL 0 (t0kL (piL 0 a b) (t0jL (piL 0 a b) (piL 0 c d))) = d)
  --> ⊢ t0dL a b c d = t0dL a b c d
  · rfl
lemma t1cL (a b c d) : t1gL a b c d = t1dL a b c d := …  -- left out, as it's much like another proof
lemma t2cL (a b c d) : t2gL a b c d = t2dL a b c d := …  -- left out, as it's much like another proof
lemma t3cL (a b c d) : t3gL a b c d = t3dL a b c d := …  -- left out, as it's much like another proof

lemma t0_eqL {a b c d} (ha : a < nSL) (hb : b < nSL) (hc : c < nSL) (hd : d < nSL) : t0L a b c d = E4 (ker_rad 4) (salL a) (salL b) (salL c) (salL d) := by
  have k {a b c d} (ha : a < nSL) (hb : b < nSL) (hc : c < nSL) (hd : d < nSL) : t0gL a b c d = E4 (ker_rad 4) (salL a) (salL b) (salL c) (salL d) := by
    simp only [t0cL, t0dL, E4]; split_ifs with e
    --> e : xr (siL a) (siL b) = xr (siL c) (siL d)
    --> ⊢ 4 * ∑ u ∈ range (cnL c d), ccL c d u * ∑ t ∈ range (cnL a b), ccL a b t * egL (xr (siL a) (siL b)) (cqL a b t) (cqL c d u) = ((Er ⋯) ((mu2 (salL a)) (salL b))) ((mu2 (salL c)) (salL d))
    · rw [sal_muL ha hb, sal_muL hc hd, ← e]; lin; simp only [eg_eqL (xr_lt _ _), mul_sum]; /-> ⊢ ∑ x ∈ range (cnL c d), ∑ i ∈ range (cnL a b), 4 * (ccL c d x * (ccL a b i * egL (xr (siL a) (siL b)) (cqL a b i) (cqL c d x))) = ∑ x ∈ range (cnL c d), ∑ i ∈ range (cnL a b), ccL c d x * (ccL a b i * (4 * egL (xr (siL a) (siL b)) (cqL a b i) (cqL c d x))) -/ sring
    --> e : ¬xr (siL a) (siL b) = xr (siL c) (siL d)
    --> ⊢ 0 = ((Er ⋯) ((mu2 (salL a)) (salL b))) ((mu2 (salL c)) (salL d))
    · exact (((sal_parL a).mu (sal_parL b)).er _ ((sal_parL c).mu (sal_parL d)) e).symm
  have s (i k j) : t0sL i k j = t0gL (paL 0 i) (pbL 0 i) (paL 0 k) (pbL 0 k) := by
    rw [t0cL]; unfold t0sL; split_ifs with h
    --> h : j < t0nL i ∧ t0kL i j = k  ⊢ t0tL i j = t0dL (paL 0 i) (pbL 0 i) (paL 0 k) (pbL 0 k)
    · rw [t0tL, if_pos h.1, h.2]
    --> h : ¬(j < t0nL i ∧ t0kL i j = k)
    --> ⊢ t0dL (paL 0 i) (pbL 0 i) (paL 0 k) (pbL 0 k) = t0dL (paL 0 i) (pbL 0 i) (paL 0 k) (pbL 0 k)
    · rfl
  simp only [t0L, s, f_pyL a ha b hb, f_pyL c hc d hd]; split_ifs <;> rw [k (by omega) (by omega) (by omega) (by omega), E4, mu_mm salL, mu_mm salL]
  --> h✝ : t0oL (pyL a b) (pyL c d) (t0mL (pyL a b)) ≤ t0mL (pyL a b) / 2
  --> ⊢ ((Er ⋯) ((mu2 (salL a)) (salL b))) ((mu2 (salL c)) (salL d)) = E4 ⋯ (salL a) (salL b) (salL c) (salL d)
  exacts [rfl, Er_comm ..]
lemma t4_eqL (p q r s) : t4L p q r s = E4 (ker_rad 4) (orbL p) (orbL q) (orbL r) (orbL s) := by
  have a (p) {b c d} (hb : b < nSL) (hc : c < nSL) (hd : d < nSL) : t1gL c d p b = E4 (ker_rad 4) (orbL p) (salL b) (salL c) (salL d) := by
    rw [t1cL, E4, orbL]; lin; /-> ⊢ t1dL c d p b = ∑ x ∈ range (snL (oiL p)), coL p x * ((Er ⋯) ((mu2 (salL (sofL (oiL p) + x))) (salL b))) ((mu2 (salL c)) (salL d)) -/ exact scg fun j h => by rw [t0_eqL (srL h) hb hc hd]; /-> j : ℕ;  h : j < snL (oiL p)  ⊢ coL p j * E4 ⋯ (salL (sofL (oiL p) + j)) (salL b) (salL c) (salL d) = coL p j * ((Er ⋯) ((mu2 (salL (sofL (oiL p) + j))) (salL b))) ((mu2 (salL c)) (salL d)) -/ rfl
  have b (p q) {c d} (hc : c < nSL) (hd : d < nSL) : t2gL c d p q = E4 (ker_rad 4) (orbL p) (orbL q) (salL c) (salL d) := by
    rw [t2cL, E4, orbL.eq_1 q]; lin; /-> ⊢ t2dL c d p q = ∑ x ∈ range (snL (oiL q)), coL q x * ((Er ⋯) ((mu2 (orbL p)) (salL (sofL (oiL q) + x)))) ((mu2 (salL c)) (salL d)) -/ exact scg fun j h => by rw [a p (srL h) hc hd]; /-> j : ℕ;  h : j < snL (oiL q)  ⊢ coL q j * E4 ⋯ (orbL p) (salL (sofL (oiL q) + j)) (salL c) (salL d) = coL q j * ((Er ⋯) ((mu2 (orbL p)) (salL (sofL (oiL q) + j)))) ((mu2 (salL c)) (salL d)) -/ rfl
  have c (p q r) {d} (hd : d < nSL) : t3gL p q r d = E4 (ker_rad 4) (orbL p) (orbL q) (orbL r) (salL d) := by
    rw [t3cL, E4, orbL.eq_1 r]; lin; /-> ⊢ t3dL p q r d = ∑ x ∈ range (snL (oiL r)), coL r x * ((Er ⋯) ((mu2 (orbL p)) (orbL q))) ((mu2 (salL (sofL (oiL r) + x))) (salL d)) -/ exact scg fun j h => by rw [b p q (max_lt (srL h) hd) (by omega), E4, mu_mm salL]
  rw [E4, orbL.eq_1 s]; lin; /-> ⊢ t4L p q r s = ∑ x ∈ range (snL (oiL s)), coL s x * ((Er ⋯) ((mu2 (orbL p)) (orbL q))) ((mu2 (orbL r)) (salL (sofL (oiL s) + x))) -/ exact scg fun j h => by rw [c _ _ _ (srL h), E4, mu_mm' orbL]
end
end
section
open MeasureTheory Finset Real Numerics
set_option maxHeartbeats 1000000
noncomputable section
variable [FF]
lemma f_ci : ∑ t ∈ range nT, Numerics.rw t < 0 := by
  refine lt_of_eq_of_lt ?_ f_big
  --> ⊢ ∑ t ∈ range nT, rw t = big
  unfold big
  rfl
lemma srm (n m : ℕ) (f : ℕ → ℝ) : ∑ e ∈ range (n*m), f e = ∑ d ∈ range n, ∑ i ∈ range m, f (d*m+i) := by
  induction n with
  --> ⊢ ∑ e ∈ range (0 * m), f e = ∑ d ∈ range 0, ∑ i ∈ range m, f (d * m + i)
  | zero => simp
  --> ih : ∑ e ∈ range (n * m), f e = ∑ d ∈ range n, ∑ i ∈ range m, f (d * m + i)
  --> ⊢ ∑ e ∈ range ((n + 1) * m), f e = ∑ d ∈ range (n + 1), ∑ i ∈ range m, f (d * m + i)
  | succ n ih => rw [Nat.succ_mul, sum_range_add, ih, sum_range_succ]
lemma sa_eq {n} (i : Fin (n+1)) (j : Fin n) : (i.succAbove j).1 = sa i j := by
  simp only [Fin.succAbove, sa, Fin.lt_def, Fin.coe_castSucc]; /-> ⊢ ↑(if ↑j < ↑i then j.castSucc else j.succ) = if ↑j < ↑i then ↑j else ↑j + 1 -/ split_ifs <;> rfl
lemma en_mono {t u} (l : u < t) (h : t < nT) : ky u < ky t ∨ ky u = ky t ∧ en u < en t := by
  induction t with
  --> l : u < 0;  h : 0 < nT  ⊢ ky u < ky 0 ∨ ky u = ky 0 ∧ en u < en 0
  | zero => omega
  | succ t ih =>
    --> ih : u < t → t < nT → ky u < ky t ∨ ky u = ky t ∧ en u < en t;  l : u < t + 1;  h : t + 1 < nT
    --> ⊢ ky u < ky (t + 1) ∨ ky u = ky (t + 1) ∧ en u < en (t + 1)
    have f := (f_en _ h).2; simp only [Nat.add_sub_cancel] at f
    --> f : t + 1 = 0 ∨ ky t < ky (t + 1) ∨ ky t = ky (t + 1) ∧ en t < en (t + 1)
    rcases Nat.lt_succ_iff_lt_or_eq.1 l with l | rfl
    --> l : u < t
    · have := ih l (by omega); /-> this : ky u < ky t ∨ ky u = ky t ∧ en u < en t -/ omega
    --> ih : u < u → u < nT → ky u < ky u ∨ ky u = ky u ∧ en u < en u;  l : u < u + 1;  h : u + 1 < nT
    --> f : u + 1 = 0 ∨ ky u < ky (u + 1) ∨ ky u = ky (u + 1) ∧ en u < en (u + 1)
    --> ⊢ ky u < ky (u + 1) ∨ ky u = ky (u + 1) ∧ en u < en (u + 1)
    · omega
lemma en_sum (f : ℕ → ℝ) : ∑ t ∈ range nT, f (en t) = ∑ t ∈ range nT, f t := by
  have i : Set.InjOn en (range nT) := fun a x b y e => by
    --> a : ℕ;  x : a ∈ ↑(range nT);  b : ℕ;  y : b ∈ ↑(range nT);  e : en a = en b  ⊢ a = b
    have : ky a = ky b := by simp only [ky, e]
    rcases lt_trichotomy a b with l | l | l
    --> l : a < b
    · have := en_mono l (mem_range.1 y); /-> this : ky a < ky b ∨ ky a = ky b ∧ en a < en b -/ omega
    --> l : a = b
    · exact l
    --> l : b < a
    · have := en_mono l (mem_range.1 x); /-> this : ky b < ky a ∨ ky b = ky a ∧ en b < en a -/ omega
  rw [← sum_image i, eq_of_subset_of_card_le (image_subset_iff.2 fun t m => mem_range.2 (f_en t (mem_range.1 m)).1) (card_image_of_injOn i).ge]
lemma ln_sum {t} (h : t < nT) (f : ℕ → ℝ) : ∑ u ∈ range t, (if ky t = ky u then f u else 0) = ∑ u ∈ range (Numerics.ln t), f (t-1-u) := by
  induction t with
  --> h : 0 < nT  ⊢ (∑ u ∈ range 0, if ky 0 = ky u then f u else 0) = ∑ u ∈ range (ln 0), f (0 - 1 - u)
  | zero => rw [Numerics.ln]; /-> ⊢ … = ∑ u ∈ range (if 0 = 0 then 0 else if ky 0 = ky (0 - 1) then ln (0 - 1) + 1 else 0), f (0 - 1 - u) -/ simp
  | succ t ih =>
    --> ih : t < nT → (∑ u ∈ range t, if ky t = ky u then f u else 0) = ∑ u ∈ range (ln t), f (t - 1 - u)
    --> h : t + 1 < nT
    --> ⊢ (∑ u ∈ range (t + 1), if ky (t + 1) = ky u then f u else 0) = ∑ u ∈ range (ln (t + 1)), f (t + 1 - 1 - u)
    rw [Numerics.ln, if_neg (by omega), Nat.add_sub_cancel]; split_ifs with e
    --> e : ky (t + 1) = ky t
    --> ⊢ (∑ u ∈ range (t + 1), if ky (t + 1) = ky u then f u else 0) = ∑ x ∈ range (ln t + 1), f (t - x)
    · rw [sum_range_succ, e, ih (by omega), sum_range_succ']; /-> ⊢ (∑ u ∈ range (ln t), f (t - 1 - u) + if ky t = ky t then f t else 0) = ∑ k ∈ range (ln t), f (t - (k + 1)) + f (t - 0) -/ simp [Nat.sub_sub, add_comm]
    --> e : ¬ky (t + 1) = ky t
    --> ⊢ (∑ u ∈ range (t + 1), if ky (t + 1) = ky u then f u else 0) = ∑ x ∈ range 0, f (t - x)
    · refine sum_eq_zero fun u m => if_neg ?_
      --> u : ℕ;  m : u ∈ range (t + 1)  ⊢ ¬ky (t + 1) = ky u
      have a := en_mono t.lt_add_one h; have m := mem_range.1 m
      --> a : ky t < ky (t + 1) ∨ ky t = ky (t + 1) ∧ en t < en (t + 1);  m : u < t + 1
      rcases Nat.lt_succ_iff_lt_or_eq.1 m with l | rfl
      --> l : u < t
      · have := en_mono l (by omega); omega
      --> ih : u < nT → (∑ u_1 ∈ range u, if ky u = ky u_1 then f u_1 else 0) = ∑ u_1 ∈ range (ln u), f (u - 1 - u_1)
      --> h : u + 1 < nT;  e : ¬ky (u + 1) = ky u;  m✝ : u ∈ range (u + 1)
      --> a : ky u < ky (u + 1) ∨ ky u = ky (u + 1) ∧ en u < en (u + 1);  m : u < u + 1  ⊢ ¬ky (u + 1) = ky u
      · exact e
lemma imU (p) : Im (kap 1) (VV 1) (orbU p) (∑ a ∈ range nSU, pcU p a • Bp 1 (bsU+a)) := by
  rw [orb_primU]; /-> ⊢ Im (kap 1) (VV 1) (∑ a ∈ range nSU, pcU p a • prim (bsU + a)) (∑ a ∈ range nSU, pcU p a • Bp 1 (bsU + a)) -/ exact Im.lc (VV_bd 1) _ _ fun _ => Bp_im _ _
lemma hU_eq (p q) : qf (kap 1) (VV 1) (orbU p).f (orbU q).f = hU p q := by
  rw [(imU p).2 _ (imU q).1, orb_primU]; lin; simp only [h1_eq]; /-> ⊢ ∑ x ∈ range nSU, pcU q x * ∑ x_1 ∈ range nSU, pcU p x_1 * h1 1 (bsU + x_1) (bsU + x) = hU p q -/ rfl
lemma dig (n) (a b : ℕ → ℕ) (h : ∀ k < n, a k < 256 ∧ b k < 256) (e : ∑ k ∈ range n, a k * 256^k = ∑ k ∈ range n, b k * 256^k) : ∀ k < n, a k = b k := …  -- left out, as it's much like another proof
lemma upper_ex : ∃ φ, Cc φ ∧ Pauli 5 φ ∧ En (kap 1) (VV 1) (ker 2) φ < 0 := by
  have D {t} (h : t < nT) : en t / 90 < nD := by have := (f_en t h).1; unfold nT at this; /-> this : en t < nD * 90 -/ omega
  have s (i j) : sa i j ≤ j+1 := by unfold sa; /-> ⊢ (if j < i then j else j + 1) ≤ j + 1 -/ split_ifs <;> omega
  have K {t} (h : t < nT) {k} (l : k < 8) := f_dt _ (D h) (sa (en t/9%10) (sa (en t%9) k)) (by grw [s, s]; /-> t : ℕ;  h : t < nT;  k : ℕ;  l : k < 8  ⊢ k + 1 + 1 < 10 -/ omega)
  have P {t} (h : t < nT) : tP t < 256 := (f_dt _ (D h) _ (by omega)).1
  have Q {t} (h : t < nT) : tQ t < 256 ∧ tQ t % 128 < nOU := (f_dt _ (D h) _ (by grw [s]; omega)).imp_right And.left
  refine upper_ci orbU onU (fun p => (imU p).1) (VV_bd 1) (ker_rad 2) nD nT (fun d i => dtd d i) cid tW tP tQ (fun t k => eK (en t) k) (fun d h i => ?_) (fun t h => ⟨fun i j l => ?_, fun i => (K h i.2).imp_right And.left⟩) (fun F => ?_) ?_
  --> d : ℕ;  h : d < nD;  i : Fin 10  ⊢ dtd d ↑i < 128 ↔ ↑i < 5
  · have := (f_dt d h i i.2).2.2.1; /-> this : if ↑i < 5 then dtd d ↑i < 128 else 128 ≤ dtd d ↑i -/ split_ifs at this <;> omega
  --> t : ℕ;  h : t < nT;  i j : Fin 8;  l : i < j  ⊢ (fun k => eK (en t) ↑k) i < (fun k => eK (en t) ↑k) j
  · exact (K h j.2).2.2.2 _ (by have : i.1 < j.1 := l; unfold sa; /-> ⊢ (if (if ↑i < en t % 9 then ↑i else ↑i + 1) < en t / 9 % 10 then if ↑i < en t % 9 then ↑i else ↑i + 1 else (if ↑i < en t % 9 then ↑i else ↑i + 1) + 1) < if (if ↑j < en t % 9 then ↑j else ↑j + 1) < en t / 9 % 10 then if ↑j < en t % 9 then ↑j else ↑j + 1 else (if ↑j < en t % 9 then ↑j else ↑j + 1) + 1 -/ split_ifs <;> omega)
  --> F : ℕ → ℕ → (Fin 8 → ℕ) → ℝ
  --> ⊢ (∑ D ∈ range nD, ∑ i, ∑ j, cid D * (-1) ^ (↑i + ↑j) * F (dtd D ↑i) (dtd D ↑(i.succAbove j)) fun k => dtd D ↑(i.succAbove (j.succAbove k))) = ∑ t ∈ range nT, tW t * F (tP t) (tQ t) fun k => eK (en t) ↑k
  · refine Eq.trans ?_ (en_sum fun e => eW e * F (eP e) (eQ e) fun k => eK e k).symm
    --> ⊢ … = ∑ t ∈ range nT, eW t * F (eP t) (eQ t) fun k => eK t ↑k
    rw [nT, srm]; refine scg fun d _ => Eq.trans ?_ (srm 10 9 _).symm
    --> d : ℕ;  x✝ : d < nD
    --> ⊢ (∑ i, ∑ j, cid d * (-1) ^ (↑i + ↑j) * F (dtd d ↑i) (dtd d ↑(i.succAbove j)) fun k => dtd d ↑(i.succAbove (j.succAbove k))) = ∑ d_1 ∈ range 10, ∑ i ∈ range 9, eW (d * 90 + (d_1 * 9 + i)) * F (eP (d * 90 + (d_1 * 9 + i))) (eQ (d * 90 + (d_1 * 9 + i))) fun k => eK (d * 90 + (d_1 * 9 + i)) ↑k
    simp only [sum_range]; refine sum_congr rfl fun i _ => sum_congr rfl fun j _ => ?_
    --> i : Fin 10;  x✝¹ : i ∈ univ;  j : Fin 9;  x✝ : j ∈ univ
    --> ⊢ (cid d * (-1) ^ (↑i + ↑j) * …) = eW (d * 90 + (↑i * 9 + ↑j)) * F (eP (d * 90 + (↑i * 9 + ↑j))) (eQ (d * 90 + (↑i * 9 + ↑j))) fun k => eK (d * 90 + (↑i * 9 + ↑j)) ↑k
    have : (d*90+(i*9+j))/90 = d ∧ (d*90+(i*9+j))/9%10 = i.1 ∧ (d*90+(i*9+j))%9 = j.1 := by omega
    simp only [eW, eP, eQ, eK, this, sa_eq]
  --> ⊢ (S2 nT fun t u => if (fun k => eK (en t) ↑k) = fun k => eK (en u) ↑k then tW t * tW u * ME orbU (kap 1) (VV 1) ⋯ (tP t) (tQ t) (tP u) (tQ u) else 0) < 0
  have M {t u} (a : t < nT) (b : u < nT) : tW t * tW u * ME orbU (kap 1) (VV 1) (ker_rad 2) (tP t) (tQ t) (tP u) (tQ u) = 45 * (tW t * me t u) := by
    have := P a; have := P b; have := Q a; have := Q b
    --> this✝² : tP t < 256;  this✝¹ : tP u < 256;  this✝ : tQ t < 256 ∧ tQ t % 128 < nOU
    --> this : tQ u < 256 ∧ tQ u % 128 < nOU
    simp only [ME, me, m2, t5cU, t5dU, t4_eqU, E4, mu_mm' orbU, hU_eq, onU _ (Q a).2 _ (Q b).2, dl]
    split_ifs <;> first | omega | ring
  refine lt_of_eq_of_lt ?_ (mul_neg_of_pos_of_neg (show (0:ℝ) < 45 by norm_num) f_ci)
  --> ⊢ … = 45 * ∑ t ∈ range nT, rw t
  rw [S2, tri_sum, mul_sum]
  --> ⊢ ∑ i ∈ range nT, ((if (fun k => eK (en i) ↑k) = fun k => eK (en i) ↑k then tW i * tW i * ME orbU (kap 1) (VV 1) ⋯ (tP i) (tQ i) (tP i) (tQ i) else 0) + 2 * ∑ j ∈ range i, if (fun k => eK (en i) ↑k) = fun k => eK (en j) ↑k then tW i * tW j * ME orbU (kap 1) (VV 1) ⋯ (tP i) (tQ i) (tP j) (tQ j) else 0) = ∑ i ∈ range nT, 45 * rw i
  · refine scg fun t a => ?_
    --> t : ℕ;  a : t < nT
    --> ⊢ ((if (fun k => eK (en t) ↑k) = fun k => eK (en t) ↑k then tW t * tW t * ME orbU (kap 1) (VV 1) ⋯ (tP t) (tQ t) (tP t) (tQ t) else 0) + 2 * ∑ j ∈ range t, if (fun k => eK (en t) ↑k) = fun k => eK (en j) ↑k then tW t * tW j * ME orbU (kap 1) (VV 1) ⋯ (tP t) (tQ t) (tP j) (tQ j) else 0) = 45 * rw t
    rw [if_pos rfl, M a a, scg (g := fun u => if ky t = ky u then 45 * (tW t * me t u) else 0), ln_sum a, Numerics.rw]
    --> ⊢ 45 * (tW t * me t t) + 2 * ∑ u ∈ range (ln t), 45 * (tW t * me t (t - 1 - u)) = 45 * (tW t * (me t t + 2 * ∑ u ∈ range (ln t), me t (t - 1 - u)))
    · simp only [← mul_sum]; /-> ⊢ 45 * (tW t * me t t) + 2 * (45 * (tW t * ∑ i ∈ range (ln t), me t (t - 1 - i))) = 45 * (tW t * (me t t + 2 * ∑ i ∈ range (ln t), me t (t - 1 - i))) -/ ring
    --> ⊢ ∀ i < t, (if (fun k => eK (en t) ↑k) = fun k => eK (en i) ↑k then tW t * tW i * ME orbU (kap 1) (VV 1) ⋯ (tP t) (tQ t) (tP i) (tQ i) else 0) = if ky t = ky i then 45 * (tW t * me t i) else 0
    intro u b; have b := b.trans a
    --> u : ℕ;  b✝ : u < t;  b : u < nT
    --> ⊢ (if (fun k => eK (en t) ↑k) = fun k => eK (en u) ↑k then tW t * tW u * ME orbU (kap 1) (VV 1) ⋯ (tP t) (tQ t) (tP u) (tQ u) else 0) = if ky t = ky u then 45 * (tW t * me t u) else 0
    refine if_congr ⟨fun e => scg fun k l => congrArg (· * _) (congrFun e ⟨k, l⟩), fun e => funext fun k => dig 8 _ _ (fun k l => ⟨(K a l).1, (K b l).1⟩) e k k.2⟩ (M a b) rfl
  --> ⊢ ∀ (i j : ℕ), (if (fun k => eK (en i) ↑k) = fun k => eK (en j) ↑k then tW i * tW j * ME orbU (kap 1) (VV 1) ⋯ (tP i) (tQ i) (tP j) (tQ j) else 0) = if (fun k => eK (en j) ↑k) = fun k => eK (en i) ↑k then tW j * tW i * ME orbU (kap 1) (VV 1) ⋯ (tP j) (tQ j) (tP i) (tQ i) else 0
  · intro t u; refine if_congr eq_comm ?_ rfl
    --> t u : ℕ
    --> ⊢ tW t * tW u * ME orbU (kap 1) (VV 1) ⋯ (tP t) (tQ t) (tP u) (tQ u) = tW u * tW t * ME orbU (kap 1) (VV 1) ⋯ (tP u) (tQ u) (tP t) (tQ t)
    rw [mul_comm (tW t)]; congr 1; refine if_congr (and_congr Iff.comm Iff.comm) ?_ rfl
    rw [qf_comm, ip_comm, mu2_comm (orbU (tP t%128)), mu2_comm (orbU (tQ t%128))]
end
end
section
open MeasureTheory Finset Real Numerics
set_option maxHeartbeats 1000000
noncomputable section
variable [FF]
lemma term_le {w p a b c h x y z : ℝ} (hp : 0 ≤ p) (hx : |x| ≤ h) (hy : |y| ≤ h) (hz : |z| ≤ h) :
    tc w p a b c h (ts p a b c h) (te w p a b c h (ts p a b c h)) - 2 * te w p a b c h (ts p a b c h) * p * (a*x+b*y+c*z) ≤ w * exp (-p*((a+x)^2+(b+y)^2+(c+z)^2)) := by
  have S : |-(2*p*(a*x+b*y+c*z))| ≤ ts p a b c h := by
    rw [abs_neg, abs_mul, abs_of_nonneg (by positivity)]; grw [abs_add_three]; simp only [abs_mul]; grw [hx, hy, hz]; unfold ts; /-> ⊢ 2 * p * (|a| * h + |b| * h + |c| * h) ≤ 2 * p * h * (|a| + |b| + |c|) -/ linarith
  generalize ts p a b c h = s at *
  --> s : ℝ;  S : |(-(2 * p * (a * x + b * y + c * z)))| ≤ s
  --> ⊢ tc w p a b c h s (te w p a b c h s) - 2 * te w p a b c h s * p * (a * x + b * y + c * z) ≤ …
  have E : exp (-p*((a+x)^2+(b+y)^2+(c+z)^2)) = exp (-p*(a*a+b*b+c*c)) * exp (-(2*p*(a*x+b*y+c*z)) - p*(x^2+y^2+z^2)) := by rw [← exp_add]; congr 1; /-> ⊢ -p * … = -p * (a * a + b * b + c * c) + … -/ ring
  have P := exp_pos (-p*(a*a+b*b+c*c))
  --> P : 0 < rexp (-p * (a * a + b * b + c * c))
  have Q {x h : ℝ} (l : |x| ≤ h) : x^2 ≤ h^2 := sq_le_sq' (abs_le.1 l).1 (abs_le.1 l).2
  unfold tc te; split_ifs with m n n
  --> m : s < 1 ∧ (w < 0 ∨ p * h * h < 0.1);  n : w < 0
  --> ⊢ w * rexp (-p * (a * a + b * b + c * c)) * (1 + s * s) - 2 * (w * rexp (-p * (a * a + b * b + c * c))) * p * (a * x + b * y + c * z) ≤ …
  · have u := (abs_le.1 (abs_exp_sub_one_sub_id_le (S.trans m.1.le))).2
    --> u : rexp (-(2 * p * (a * x + b * y + c * z))) - 1 - -(2 * p * (a * x + b * y + c * z)) ≤ (-(2 * p * (a * x + b * y + c * z))) ^ 2
    have v := exp_le_exp.2 (sub_le_self (-(2*p*(a*x+b*y+c*z))) (show 0 ≤ p*(x^2+y^2+z^2) by positivity))
    --> v : rexp (-(2 * p * (a * x + b * y + c * z)) - p * (x ^ 2 + y ^ 2 + z ^ 2)) ≤ rexp (-(2 * p * (a * x + b * y + c * z)))
    rw [E]; /-> ⊢ … ≤ w * (rexp (-p * (a * a + b * b + c * c)) * rexp (-(2 * p * (a * x + b * y + c * z)) - p * (x ^ 2 + y ^ 2 + z ^ 2))) -/ linarith [mul_le_mul_of_nonpos_left (add_le_add (add_le_add u v) (Q S)) (mul_neg_of_neg_of_pos n P).le]
  --> m : s < 1 ∧ (w < 0 ∨ p * h * h < 0.1);  n : ¬w < 0
  --> ⊢ w * rexp (-p * (a * a + b * b + c * c)) * (1 - 3 * p * h * h) - 2 * (w * rexp (-p * (a * a + b * b + c * c))) * p * (a * x + b * y + c * z) ≤ …
  · have u := add_one_le_exp (-(2*p*(a*x+b*y+c*z)) - p*(x^2+y^2+z^2))
    --> u : -(2 * p * (a * x + b * y + c * z)) - p * (x ^ 2 + y ^ 2 + z ^ 2) + 1 ≤ rexp (-(2 * p * (a * x + b * y + c * z)) - p * (x ^ 2 + y ^ 2 + z ^ 2))
    have v := mul_le_mul_of_nonneg_left (add_le_add (add_le_add (Q hx) (Q hy)) (Q hz)) hp
    --> v : p * (x ^ 2 + y ^ 2 + z ^ 2) ≤ p * (h ^ 2 + h ^ 2 + h ^ 2)
    rw [E]; linarith [mul_le_mul_of_nonneg_left (add_le_add u v) (mul_nonneg (not_lt.1 n) P.le)]
  --> m : ¬(s < 1 ∧ (w < 0 ∨ p * h * h < 0.1));  n : w < 0
  --> ⊢ w * rexp (-p * dd (max |a| h) (max |b| h) (max |c| h) h h h) - 2 * 0 * p * (a * x + b * y + c * z) ≤ …
  · have k (a : ℝ) {x : ℝ} (l : |x| ≤ h) : (max |a| h - h)^2 ≤ (a+x)^2 := sq_le_sq.2 (by clear * - l; /-> l : |x| ≤ h  ⊢ |max |a| h - h| ≤ |a + x| -/ grind)
    simp only [mul_zero, zero_mul, sub_zero, dd]; refine mul_le_mul_of_nonpos_left (exp_le_exp.2 (mul_le_mul_of_nonpos_left ?_ (by linarith))) n.le
    --> ⊢ (max |a| h - h) * (max |a| h - h) + (max |b| h - h) * (max |b| h - h) + (max |c| h - h) * (max |c| h - h) ≤ (a + x) ^ 2 + (b + y) ^ 2 + (c + z) ^ 2
    linarith [k a hx, k b hy, k c hz]
  --> m : ¬(s < 1 ∧ (w < 0 ∨ p * h * h < 0.1));  n : ¬w < 0
  --> ⊢ w * rexp (-p * dd |a| |b| |c| (-h) (-h) (-h)) - 2 * 0 * p * (a * x + b * y + c * z) ≤ …
  · have k (a : ℝ) {x : ℝ} (l : |x| ≤ h) : (a+x)^2 ≤ (|a| + h)^2 := Q (by grw [abs_add_le, l])
    simp only [mul_zero, zero_mul, sub_zero, dd]; refine mul_le_mul_of_nonneg_left (exp_le_exp.2 (mul_le_mul_of_nonpos_left ?_ (by linarith))) (not_lt.1 n)
    --> ⊢ (a + x) ^ 2 + (b + y) ^ 2 + (c + z) ^ 2 ≤ (|a| - -h) * (|a| - -h) + (|b| - -h) * (|b| - -h) + (|c| - -h) * (|c| - -h)
    linarith [k a hx, k b hy, k c hz]
def TF (l : ℕ) (x : Space) := tau l * tr x + ∑ m ∈ range (tn l), tt l m 0 * cg (tt l m 1) (v3 (tt l m 2) (tt l m 3) (tt l m 4)) x
lemma tau_pos (l) : 0 ≤ tau l := by unfold tau; /-> ⊢ 0 ≤ ↑(if l = 0 then 1 else 0) -/ positivity
lemma cell_le {l} (L : l < 2) {x y z h} {v : Space} (hx : |v 0 - x| ≤ h) (hy : |v 1 - y| ≤ h) (hz : |v 2 - z| ≤ h) : cell l x y z h ≤ TF l v := by
  have k (a : ℝ) {x : ℝ} (l : |x| ≤ h) : -(a*x) ≤ |a| * h := by grw [neg_le_abs, abs_mul, l]
  unfold cell; extract_lets a b c s e
  --> a b c s e : ℕ → ℝ
  --> ⊢ tau l * (1445e-5 * x * x + 288e-4 * y * y + 648e-4 * z * z) + ∑ m ∈ range (tn l), tc (tt l m 0) (tt l m 1) (a m) (b m) (c m) h (s m) (e m) - 2 * h * (|tau l * 1445e-5 * x - ∑ m ∈ range (tn l), e m * tt l m 1 * a m| + |tau l * 288e-4 * y - ∑ m ∈ range (tn l), e m * tt l m 1 * b m| + |tau l * 648e-4 * z - ∑ m ∈ range (tn l), e m * tt l m 1 * c m|) ≤ TF l v
  have S : ∑ m ∈ range (tn l), (tc (tt l m 0) (tt l m 1) (a m) (b m) (c m) h (s m) (e m) - 2 * (e m * tt l m 1 * a m * (v 0 - x) + e m * tt l m 1 * b m * (v 1 - y) + e m * tt l m 1 * c m * (v 2 - z))) ≤ ∑ m ∈ range (tn l), tt l m 0 * cg (tt l m 1) (v3 (tt l m 2) (tt l m 3) (tt l m 4)) v := sum_le_sum fun m i => by
    --> m : ℕ;  i : m ∈ range (tn l)
    --> ⊢ … - 2 * (e m * tt l m 1 * a m * (v.ofLp 0 - x) + e m * tt l m 1 * b m * (v.ofLp 1 - y) + e m * tt l m 1 * c m * (v.ofLp 2 - z)) ≤ tt l m 0 * cg (tt l m 1) (v3 (tt l m 2) (tt l m 3) (tt l m 4)) v
    have := term_le (w := tt l m 0) (a := a m) (b := b m) (c := c m) (f_t2 l L m (mem_range.1 i)).1 hx hy hz
    simp only [cg, d2_3, v30, v31, v32, e, s, a, b, c, sub_add_sub_cancel'] at this ⊢; linarith
  simp only [sum_sub_distrib, ← mul_sum, sum_add_distrib, ← sum_mul] at S
  --> S : ∑ x ∈ range (tn l), tc (tt l x 0) (tt l x 1) (a x) (b x) (c x) h (s x) (e x) - 2 * ((∑ i ∈ range (tn l), e i * tt l i 1 * a i) * (v.ofLp 0 - x) + (∑ i ∈ range (tn l), e i * tt l i 1 * b i) * (v.ofLp 1 - y) + (∑ i ∈ range (tn l), e i * tt l i 1 * c i) * (v.ofLp 2 - z)) ≤ …
  rw [TF, tr_3]
  --> ⊢ … ≤ tau l * (1445e-5 * v.ofLp 0 ^ 2 + 288e-4 * v.ofLp 1 ^ 2 + 648e-4 * v.ofLp 2 ^ 2) + ∑ m ∈ range (tn l), tt l m 0 * cg (tt l m 1) (v3 (tt l m 2) (tt l m 3) (tt l m 4)) v
  have t (u : ℝ) := mul_nonneg (tau_pos l) (sq_nonneg u)
  --> t : ∀ (u : ℝ), 0 ≤ tau l * u ^ 2
  linarith [k (tau l * 0.01445 * x - ∑ m ∈ range (tn l), e m * tt l m 1 * a m) hx, k (tau l * 0.0288 * y - ∑ m ∈ range (tn l), e m * tt l m 1 * b m) hy, k (tau l * 0.0648 * z - ∑ m ∈ range (tn l), e m * tt l m 1 * c m) hz, t (v 0 - x), t (v 1 - y), t (v 2 - z)]
lemma tree_le {l} (L : l < 2) {d x y z h} {v : Space} (T : tree d l x y z h ≠ 0) (hx : |v 0 - x| ≤ h) (hy : |v 1 - y| ≤ h) (hz : |v 2 - z| ≤ h) : 0 ≤ TF l v := by
  induction d generalizing x y z h with
  --> T : tree 0 l x y z h ≠ 0
  | zero => rw [tree] at T; /-> T : (if 0 = 0 then 0 else if 0 ≤ cell l x y z h then 1 else ∏ i ∈ range 2, ∏ j ∈ range 2, ∏ k ∈ range 2, tree (0 - 1) l (x + sx i * h / 2) (y + sx j * h / 2) (z + sx k * h / 2) (h / 2)) ≠ 0 -/ simp at T
  | succ d ih =>
    --> ih : ∀ {x y z h : ℝ}, tree d l x y z h ≠ 0 → |v.ofLp 0 - x| ≤ h → |v.ofLp 1 - y| ≤ h → |v.ofLp 2 - z| ≤ h → 0 ≤ TF l v
    --> T : tree (d + 1) l x y z h ≠ 0
    rw [tree, if_neg (by omega)] at T; split_ifs at T with c
    --> c : 0 ≤ cell l x y z h;  T : 1 ≠ 0
    · exact c.trans (cell_le L hx hy hz)
    --> c : ¬0 ≤ cell l x y z h
    --> T : ∏ i ∈ range 2, ∏ j ∈ range 2, ∏ k ∈ range 2, tree (d + 1 - 1) l (x + sx i * h / 2) (y + sx j * h / 2) (z + sx k * h / 2) (h / 2) ≠ 0
    have k {u x : ℝ} (l : |u - x| ≤ h) : ∃ i ∈ range 2, |u - (x + sx i * h/2)| ≤ h/2 := by
      rw [abs_le] at l
      --> l : -h ≤ u - x ∧ u - x ≤ h
      rcases le_total x u with e | e <;> [use 0; use 1] <;> refine ⟨by simp, abs_le.2 ⟨?_, ?_⟩⟩ <;> norm_num [sx] <;> linarith
    obtain ⟨i, a, p⟩ := k hx; obtain ⟨j, b, q⟩ := k hy; obtain ⟨k, c, r⟩ := k hz
    --> i : ℕ;  a : i ∈ range 2;  p : |v.ofLp 0 - (x + sx i * h / 2)| ≤ h / 2;  j : ℕ;  b : j ∈ range 2
    --> q : |v.ofLp 1 - (y + sx j * h / 2)| ≤ h / 2;  k : ℕ;  c : k ∈ range 2
    --> r : |v.ofLp 2 - (z + sx k * h / 2)| ≤ h / 2
    simp only [prod_ne_zero_iff] at T; /-> T : ∀ a ∈ range 2, ∀ a_2 ∈ range 2, ∀ a_4 ∈ range 2, tree (d + 1 - 1) l (x + sx a * h / 2) (y + sx a_2 * h / 2) (z + sx a_4 * h / 2) (h / 2) ≠ 0 -/ exact ih (T i a j b k c) p q r
lemma VV_rf (g x) : VV 0 (rf g x) = VV 0 x := by
  obtain ⟨a, b⟩ := f_as
  --> a : ∀ b < 6, ax b = 0
  --> b : ∀ b < 2, ay b = 0 ∧ ay (b + 4) = -ay (b + 2) ∧ az (b + 4) = az (b + 2) ∧ apd (b + 4) = apd (b + 2) ∧ asd (b + 4) = asd (b + 2) ∧ amd (b + 4) = amd (b + 2)
  have p := b 0 (by omega); have q := b 1 (by omega); norm_num at p q
  --> p : ay 0 = 0 ∧ ay 4 = -ay 2 ∧ az 4 = az 2 ∧ apd 4 = apd 2 ∧ asd 4 = asd 2 ∧ amd 4 = amd 2
  --> q : ay 1 = 0 ∧ ay 5 = -ay 3 ∧ az 5 = az 3 ∧ apd 5 = apd 3 ∧ asd 5 = asd 3 ∧ amd 5 = amd 3
  simp only [VV_eq, Vn, nm, if_true, sum_range_succ, sum_range_zero, Gb, cg_rf, d2_rf, gw, gp, ap, p, q, show n0 = v3 0 0 0.744 from rfl, show n1 = v3 0 1.94 (-1.302) from rfl, show n2 = v3 0 (-1.94) (-1.302) from rfl, a 0 (by omega), a 1 (by omega), a 2 (by omega), a 3 (by omega), a 4 (by omega), a 5 (by omega)]
  rcases sy_pm g with e | e <;> simp only [rf, v30, v31, v32, e, mul_zero, one_mul, neg_one_mul, neg_neg]; /-> e : sy g = -1  ⊢ (long) -/ ring
lemma TF_eq (l x) : TF l x = (if l = 0 then tr x + VV 0 x else kap 0) + ∑ j ∈ range nw, (if l = 0 then cw j else -cw j / pe (nOL+j)) * (prim (nOL+j)).f x := by
  rw [TF, tn, sum_range_add, ← add_assoc, add_right_comm]; congr 1
  --> ⊢ tau l * tr x + ∑ x_1 ∈ range (if l = 0 then nV 0 else 1), tt l (nw + x_1) 0 * cg (tt l (nw + x_1) 1) (v3 (tt l (nw + x_1) 2) (tt l (nw + x_1) 3) (tt l (nw + x_1) 4)) x = if l = 0 then tr x + VV 0 x else kap 0
  · split_ifs with e <;> simp [e, tau, tt, VV, vg, sel, cg]
  --> ⊢ ∑ x_1 ∈ range nw, tt l x_1 0 * cg (tt l x_1 1) (v3 (tt l x_1 2) (tt l x_1 3) (tt l x_1 4)) x = …
  · exact scg fun j h => by simp [tt, h, sel, prim_f, ctr]
lemma TF_pos {l} (L : l < 2) (x) : 0 ≤ TF l x := by
  by_cases! o : ∃ k, 16 ≤ |x k|
  --> o : ∃ k, 16 ≤ |x.ofLp k|
  · obtain ⟨k, o⟩ := o
    --> k : Fin 3;  o : 16 ≤ |x.ofLp k|
    refine (f_t3 l L).trans (add_le_add (mul_le_mul_of_nonneg_left ?_ (tau_pos l)) (sum_le_sum fun m i => ?_))
    --> ⊢ 3.69 ≤ tr x
    · have : 256 ≤ x k^2 := by nlinarith [sq_abs (x k)]
      rw [tr_3]; /-> ⊢ 3.69 ≤ 1445e-5 * x.ofLp 0 ^ 2 + 288e-4 * x.ofLp 1 ^ 2 + 648e-4 * x.ofLp 2 ^ 2 -/ fin_cases k <;> simp at this <;> nlinarith [sq_nonneg (x 0), sq_nonneg (x 1), sq_nonneg (x 2)]
    --> m : ℕ;  i : m ∈ range (tn l)
    --> ⊢ (if tt l m 1 = 0 then tt l m 0 else min 0 (tt l m 0) * rexp (-tt l m 1 * 36)) ≤ tt l m 0 * cg (tt l m 1) (v3 (tt l m 2) (tt l m 3) (tt l m 4)) x
    obtain ⟨p, a, b, c⟩ := f_t2 l L m (mem_range.1 i)
    --> p : 0 ≤ tt l m 1;  a : |tt l m 2| ≤ 10;  b : |tt l m 3| ≤ 10;  c : |tt l m 4| ≤ 10
    split_ifs with e; /-> e : tt l m 1 = 0  ⊢ tt l m 0 ≤ tt l m 0 * cg (tt l m 1) (v3 (tt l m 2) (tt l m 3) (tt l m 4)) x -/ simp [e, cg]
    --> e : ¬tt l m 1 = 0
    --> ⊢ min 0 (tt l m 0) * rexp (-tt l m 1 * 36) ≤ tt l m 0 * cg (tt l m 1) (v3 (tt l m 2) (tt l m 3) (tt l m 4)) x
    have d : |v3 (tt l m 2) (tt l m 3) (tt l m 4) k| ≤ 10 := by fin_cases k <;> assumption
    generalize v3 (tt l m 2) (tt l m 3) (tt l m 4) = C at *
    --> C : Space;  d : |C.ofLp k| ≤ 10
    --> ⊢ min 0 (tt l m 0) * rexp (-tt l m 1 * 36) ≤ tt l m 0 * cg (tt l m 1) C x
    have : 36 ≤ d2 x C := le_trans (by nlinarith [abs_sub_abs_le_abs_sub (x k) (C k), sq_abs (x k - C k)]) (single_le_sum (f := fun k => (x k - C k)^2) (fun _ _ => sq_nonneg _) (mem_univ k))
    exact (mul_le_mul_of_nonpos_left (exp_le_exp.2 (by nlinarith)) (min_le_left _ _)).trans (mul_le_mul_of_nonneg_right (min_le_right _ _) (cg_pos ..).le)
  --> o : ∀ (k : Fin 3), |x.ofLp k| < 16
  obtain ⟨g, G, e⟩ : ∃ g < 4, rf g x = v3 |x 0| |x 1| (x 2) := by
    rcases abs_choice (x 0) with a | a <;> rcases abs_choice (x 1) with b | b <;> [use 0; use 2; use 1; use 3] <;> simp [rf, sx, sy, a, b]
  have s : TF l (rf g x) = TF l x := by
    rw [TF_eq, TF_eq, tr_rf, VV_rf]; congr 1
    --> ⊢ ∑ j ∈ range nw, (if l = 0 then cw j else -cw j / pe (nOL + j)) * NF.f (prim (nOL + j)) (rf g x) = ∑ j ∈ range nw, (if l = 0 then cw j else -cw j / pe (nOL + j)) * NF.f (prim (nOL + j)) x
    have f (j) (m : j ∈ range nw) := f_cw g G j (mem_range.1 m)
    --> f : ∀ j ∈ range nw, wj g j < nw ∧ wj g (wj g j) = j ∧ same (nOL + wj g j) g (nOL + j) = 1 ∧ cw (wj g j) = cw j
    refine sum_nbij' (wj g) (wj g) (fun j m => mem_range.2 (f j m).1) (fun j m => mem_range.2 (f j m).1) (fun j m => (f j m).2.1) (fun j m => (f j m).2.1) fun j m => ?_
    --> j : ℕ;  m : j ∈ range nw
    --> ⊢ … = (if l = 0 then cw (wj g j) else -cw (wj g j) / pe (nOL + wj g j)) * NF.f (prim (nOL + wj g j)) x
    rw [same_prim (f j m).2.2.1, (same_eq (f j m).2.2.1).1, (f j m).2.2.2]; /-> ⊢ … = (if l = 0 then cw j else -cw j / pe (nOL + j)) * NF.f ((Rf g) (prim (nOL + j))) x -/ rfl
  have k (n : ℕ) {u : ℝ} (a : 0 ≤ u) (b : u < 2*n) : ∃ i < n, |u - (2*(i:ℝ)+1)| ≤ 1 :=
    ⟨⌊u/2⌋₊, (Nat.floor_lt (by positivity)).2 (by linarith), abs_le.2 ⟨by linarith [Nat.floor_le (a := u/2) (by positivity)], by linarith [Nat.lt_floor_add_one (u/2)]⟩⟩
  obtain ⟨i, a, p⟩ := k 8 (abs_nonneg (x 0)) (by push_cast; /-> ⊢ |x.ofLp 0| < 2 * 8 -/ linarith [o 0])
  --> i : ℕ;  a : i < 8;  p : ||x.ofLp 0| - (2 * ↑i + 1)| ≤ 1
  obtain ⟨j, b, q⟩ := k 8 (abs_nonneg (x 1)) (by push_cast; /-> ⊢ |x.ofLp 1| < 2 * 8 -/ linarith [o 1])
  --> j : ℕ;  b : j < 8;  q : ||x.ofLp 1| - (2 * ↑j + 1)| ≤ 1
  obtain ⟨k, c, r⟩ := k 16 (u := x 2 + 16) (by linarith [(abs_lt.1 (o 2)).1]) (by push_cast; /-> ⊢ x.ofLp 2 + 16 < 2 * 16 -/ linarith [(abs_lt.1 (o 2)).2])
  --> k : ℕ;  c : k < 16;  r : |x.ofLp 2 + 16 - (2 * ↑k + 1)| ≤ 1
  have T := f_t1 l L (i+8*j+64*k) (by omega)
  --> T : tree 40 l (2 * ↑((i + 8 * j + 64 * k) % 8) + 1) (2 * ↑((i + 8 * j + 64 * k) / 8 % 8) + 1) (2 * ↑((i + 8 * j + 64 * k) / 64) - 15) 1 = 1
  rw [show (i+8*j+64*k)%8 = i by omega, show (i+8*j+64*k)/8%8 = j by omega, show (i+8*j+64*k)/64 = k by omega] at T
  --> T : tree 40 l (2 * ↑i + 1) (2 * ↑j + 1) (2 * ↑k - 15) 1 = 1
  rw [← s, e]; /-> ⊢ 0 ≤ TF l (v3 |x.ofLp 0| |x.ofLp 1| (x.ofLp 2)) -/ exact tree_le L (ne_zero_of_eq_one T) p q (by convert r using 2; simp; /-> ⊢ x.ofLp 2 - (2 * ↑k - 15) = x.ofLp 2 + 16 - (2 * ↑k + 1) -/ ring)
lemma base0 (u : N3) (o : Ok u.f) : 0 ≤ qf (kap 0) (VV 0) u.f u.f + ∑ j ∈ range nw, la j * ip (prim (nn+j)) u^2 :=
  base_ineq (VV_bd 0) o nw (fun j => pe (nOL+j)) cw (fun j => ctr (nOL+j)) (fun _ => pe_pos _) (fun _ => abs_nonneg _)
    (fun x => by simpa [TF_eq, prim_f] using TF_pos (l := 0) (by omega) x) (fun x => by simpa [TF_eq, prim_f, neg_div] using TF_pos (l := 1) (by omega) x)
lemma h2_eq (a b) : ip (Bp 0 a) (Bp 0 b) = h2 a b := by
  have hp := pp_pos a b; have M := pmul a b
  --> hp : 0 < pe a + pe b
  --> M : ∀ (x : Space), cg (pe a) (ctr a) x * cg (pe b) (ctr b) x = kab a b * cg (pe a + pe b) (v3 (mx a b) (my a b) (mz a b)) x
  simp only [h2]; generalize pe a + pe b = p at *; generalize mx a b = x at *; generalize my a b = y at *; generalize mz a b = z at *
  --> p : ℝ;  hp : 0 < p;  x y z : ℝ
  --> M : ∀ (x_1 : Space), cg (pe a) (ctr a) x_1 * cg (pe b) (ctr b) x_1 = kab a b * cg p (v3 x y z) x_1
  --> ⊢ (ip (Bp 0 a)) (Bp 0 b) = kab a b * (z0 p * (qv 0 a p x y z * qv 0 b p x y z + qc a b p 1445e-5 x (px a) (px b) + qc a b p 288e-4 y (py a) (py b) + qc a b p 648e-4 z (pz a) (pz b)) + ∑ m ∈ range (nV 0), vt 0 0 m * qw a b p x y z (vt 0 1 m) (vt 0 2 m) (vt 0 3 m) (vt 0 4 m) + ∑ m ∈ range (nV 0), (v2 m m p x y z + 2 * ∑ k ∈ range m, v2 m k p x y z))
  have A : HI (fun w => Hq 0 a w * Hq 0 b w * cg p (v3 x y z) w) (z0 p * (qv 0 a p x y z * qv 0 b p x y z + qc a b p 0.01445 x (px a) (px b) + qc a b p 0.0288 y (py a) (py b) + qc a b p 0.0648 z (pz a) (pz b))) := by
    refine (cg_qd hp ..).eq (fun _ => rfl) ?_
    rw [z0_eq]; congr 1; simp [qv, qc, qd, dd, ctr, om, Fin.sum_univ_three]; ring
  have B (m) : HI (fun w => vg 0 m w * (cg p (v3 x y z) w * (Hq 0 a w + Hq 0 b w))) (vt 0 0 m * qw a b p x y z (vt 0 1 m) (vt 0 2 m) (vt 0 3 m) (vt 0 4 m)) := by
    have h := add_pos_of_pos_of_nonneg hp (vt_pos 0 m); have k (a) := qv_hi h 0 a (mid p (vt 0 1 m) x (vt 0 2 m)) (mid p (vt 0 1 m) y (vt 0 3 m)) (mid p (vt 0 1 m) z (vt 0 4 m))
    --> h : 0 < p + vt 0 1 m
    --> k : ∀ (a : ℕ), HI (fun w => Hq 0 a w * cg (p + vt 0 1 m) (v3 (mid p (vt 0 1 m) x (vt 0 2 m)) (mid p (vt 0 1 m) y (vt 0 3 m)) (mid p (vt 0 1 m) z (vt 0 4 m))) w) (Z0 (p + vt 0 1 m) * qv 0 a (p + vt 0 1 m) (mid p (vt 0 1 m) x (vt 0 2 m)) (mid p (vt 0 1 m) y (vt 0 3 m)) (mid p (vt 0 1 m) z (vt 0 4 m)))
    refine (((k a).add (k b)).cm (vt 0 0 m * exp (-(p * vt 0 1 m/(p + vt 0 1 m)) * dd x y z (vt 0 2 m) (vt 0 3 m) (vt 0 4 m)))).eq (fun w => ?_) (by simp only [qw, g2_eq]; ring)
    --> w : Space
    --> ⊢ … = vt 0 0 m * rexp (-(p * vt 0 1 m / (p + vt 0 1 m)) * dd x y z (vt 0 2 m) (vt 0 3 m) (vt 0 4 m)) * (Hq 0 a w * cg (p + vt 0 1 m) (v3 (mid p (vt 0 1 m) x (vt 0 2 m)) (mid p (vt 0 1 m) y (vt 0 3 m)) (mid p (vt 0 1 m) z (vt 0 4 m))) w + Hq 0 b w * cg (p + vt 0 1 m) (v3 (mid p (vt 0 1 m) x (vt 0 2 m)) (mid p (vt 0 1 m) y (vt 0 3 m)) (mid p (vt 0 1 m) z (vt 0 4 m))) w)
    unfold vg; /-> ⊢ vt 0 0 m * cg (vt 0 1 m) (v3 (vt 0 2 m) (vt 0 3 m) (vt 0 4 m)) w * … = … -/ linear_combination vt 0 0 m * (Hq 0 a w + Hq 0 b w) * cgm h x y z (vt 0 2 m) (vt 0 3 m) (vt 0 4 m) w
  have C (m k) : HI (fun w => vg 0 m w * vg 0 k w * cg p (v3 x y z) w) (v2 m k p x y z) := by
    have a := vt_pos 0 m; have b := vt_pos 0 k
    --> M : ∀ (x_1 : Space), cg (pe a✝) (ctr a✝) x_1 * cg (pe b✝) (ctr b✝) x_1 = kab a✝ b✝ * cg p (v3 x y z) x_1
    --> A : HI (fun w => Hq 0 a✝ w * Hq 0 b✝ w * cg p (v3 x y z) w) (z0 p * (qv 0 a✝ p x y z * qv 0 b✝ p x y z + qc a✝ b✝ p 1445e-5 x (px a✝) (px b✝) + qc a✝ b✝ p 288e-4 y (py a✝) (py b✝) + qc a✝ b✝ p 648e-4 z (pz a✝) (pz b✝)))
    --> B : ∀ (m : ℕ), HI (fun w => vg 0 m w * (cg p (v3 x y z) w * (Hq 0 a✝ w + Hq 0 b✝ w))) (vt 0 0 m * qw a✝ b✝ p x y z (vt 0 1 m) (vt 0 2 m) (vt 0 3 m) (vt 0 4 m))
    --> a : 0 ≤ vt 0 1 m;  b : 0 ≤ vt 0 1 k
    have h : 0 < p + vv m k 1 := by simp only [vv]; split_ifs <;> simp [sel] <;> positivity
    refine ((g2_hi h ..).cm _).eq (fun w => ?_) rfl
    --> w : Space
    --> ⊢ … = vv m k 0 * (cg p (v3 x y z) w * cg (vv m k 1) (v3 (vv m k 2) (vv m k 3) (vv m k 4)) w)
    by_cases e : vt 0 1 m = 0 <;> simp only [vv, e, if_true, if_false, sel, Nat.reduceEqDiff, vg]
    --> e : vt 0 1 m = 0
    --> ⊢ vt 0 0 m * cg 0 (v3 (vt 0 2 m) (vt 0 3 m) (vt 0 4 m)) w * (vt 0 0 k * cg (vt 0 1 k) (v3 (vt 0 2 k) (vt 0 3 k) (vt 0 4 k)) w) * cg p (v3 x y z) w = vt 0 0 m * vt 0 0 k * (cg p (v3 x y z) w * cg (vt 0 1 k) (v3 (vt 0 2 k) (vt 0 3 k) (vt 0 4 k)) w)
    · simp only [cg, neg_zero, zero_mul, exp_zero]; /-> ⊢ vt 0 0 m * 1 * (vt 0 0 k * rexp (-vt 0 1 k * d2 w …)) * rexp (-p * d2 w (v3 x y z)) = vt 0 0 m * vt 0 0 k * (rexp (-p * d2 w (v3 x y z)) * rexp (-vt 0 1 k * d2 w …)) -/ ring
    --> e : ¬vt 0 1 m = 0  ⊢ (long)
    · linear_combination vt 0 0 m * vt 0 0 k * cg p (v3 x y z) w * cgm (p := vt 0 1 m) (q := vt 0 1 k) (by positivity) (vt 0 2 m) (vt 0 3 m) (vt 0 4 m) (vt 0 2 k) (vt 0 3 k) (vt 0 4 k) w
  rw [ip_def]
  --> ⊢ ∫ (x : Space), NF.f (Bp 0 a) x * NF.f (Bp 0 b) x = …
  refine ((((A.add (HI.sum _ fun m _ => B m)).add (HI.sum _ fun m _ => (C m m).add ((HI.sum _ fun k _ => C m k).cm 2))).cm _).eq (fun w => ?_) rfl).2
  --> w : Space
  --> ⊢ NF.f (Bp 0 a) w * NF.f (Bp 0 b) w = kab a b * (Hq 0 a w * Hq 0 b w * cg p (v3 x y z) w + ∑ i ∈ range (nV 0), vg 0 i w * (cg p (v3 x y z) w * (Hq 0 a w + Hq 0 b w)) + ∑ i ∈ range (nV 0), (vg 0 i w * vg 0 i w * cg p (v3 x y z) w + 2 * ∑ i_1 ∈ range i, vg 0 i w * vg 0 i_1 w * cg p (v3 x y z) w))
  rw [← tri_sum _ (fun m k => vg 0 m w * vg 0 k w * cg p (v3 x y z) w) fun _ _ => by ring]
  --> ⊢ NF.f (Bp 0 a) w * NF.f (Bp 0 b) w = kab a b * (… + ∑ i ∈ range (nV 0), ∑ j ∈ range (nV 0), vg 0 i w * vg 0 j w * cg p (v3 x y z) w)
  simp only [← sum_mul, ← mul_sum, Bp_f]; rw [← VV]; /-> ⊢ (Hq 0 a w * cg (pe a) (ctr a) w + VV 0 w * cg (pe a) (ctr a) w) * (Hq 0 b w * cg (pe b) (ctr b) w + VV 0 w * cg (pe b) (ctr b) w) = kab a b * (… + VV 0 w * … + VV 0 w * VV 0 w * cg p (v3 x y z) w) -/ linear_combination (Hq 0 a w + VV 0 w) * (Hq 0 b w + VV 0 w) * M w
lemma Bp_sym (a b) : ip (Bp 0 a) (prim b) = ip (prim a) (Bp 0 b) := by
  rw [ip_comm (prim a), ← (Bp_im 0 a).2 _ (Bp_im 0 b).1, ← (Bp_im 0 b).2 _ (Bp_im 0 a).1, qf_comm]
lemma hh_eq (k a b) : hh k a b = hd k a b := by
  have q (κ p C x) : hq κ p C x = κ*p*(3-2*p*d2 x C) + tr x := by simp only [hq, qd, tr, d2, Fin.sum_univ_three]; ring
  have s {a g b} (h : same a g b = 1) : Bp 0 a = Rf g (Bp 0 b) := by ext; /-> x✝ : Space  ⊢ NF.f (Bp 0 a) x✝ = NF.f ((Rf g) (Bp 0 b)) x✝ -/ simp only [Rf_f, Bp_f, Hq, q, cg_rf, same_eq h, VV_rf, tr_rf, d2_rf]
  have g (a b g) : hg k a b g = hd k a b := by
    unfold hg; split_ifs with e
    --> e : hok (orb a) (rfi g b) = 1 ∧ same a g (rep (orb a)) = 1 ∧ same b g (rfi g b) = 1
    --> ⊢ ht (orb a) (rfi g b) k = hd k a b
    · simp only [ht, e.1, if_true, hd, ← ov_eq, ← h1_eq, ← h2_eq, s e.2.1, s e.2.2, same_prim e.2.1, same_prim e.2.2, ip_Rf]
    --> e : ¬(hok (orb a) (rfi g b) = 1 ∧ same a g (rep (orb a)) = 1 ∧ same b g (rfi g b) = 1)
    --> ⊢ hd k a b = hd k a b
    · rfl
  simp only [hh, g]; split_ifs; /-> h✝ : orb b ≤ orb a  ⊢ hd k a b = hd k a b -/ rfl
  --> h✝ : ¬orb b ≤ orb a  ⊢ hd k b a = hd k a b
  simp only [hd, ← ov_eq, ← h1_eq, ← h2_eq]; /-> ⊢ (if k = 0 then (ip (prim b)) (prim a) else if k = 1 then (ip (Bp 0 b)) (prim a) else (ip (Bp 0 b)) (Bp 0 a)) = if k = 0 then (ip (prim a)) (prim b) else if k = 1 then (ip (Bp 0 a)) (prim b) else (ip (Bp 0 a)) (Bp 0 b) -/ rw [Bp_sym a, ip_comm (prim b), ip_comm (Bp 0 b), ip_comm (Bp 0 b)]
def Gc (c : ℕ) (x : Space) := ∑ b ∈ range nb, ka b c * Gb b x
lemma Gc_bd (c) : Bd (Gc c) := .sum fun b => (Gb_bd b).cm _
lemma orbp (p) : orbL p = ∑ a ∈ range nn, pcL p a • prim a := by rw [orb_primL, f_o0.1, f_o0.2.1]; /-> ⊢ ∑ a ∈ range nn, pcL p a • prim (0 + a) = ∑ a ∈ range nn, pcL p a • prim a -/ simp only [zero_add]
def leak (q : ℕ) : N3 := ∑ p ∈ range nn, (∑ c ∈ range nk, kk c p q • (Gc_bd c).M (orbL p) - fpj p q • orbL p)
lemma ll_eq (p q) : ip (leak p) (leak q) = ll p q := by
  have g (b) : 0 ≤ Numerics.ge b := by unfold Numerics.ge; /-> ⊢ 0 ≤ if b < nb then gp b else 0 -/ split_ifs <;> simp [gp_pos]
  let X (b a) := (cg_bd (g b) (v3 (ax b) (ay b) (az b))).M (prim a)
  have P (b a) := add_pos_of_nonneg_of_pos (g b) (pe_pos a)
  --> P : ∀ (b a : ℕ), 0 < ge b + pe a
  have x (b a d c) : ip (X d c) (X b a) = xg b a d c := by
    have e (b a x) : (X b a).f x = xe b a 0 * cg (xe b a 1) (v3 (xe b a 2) (xe b a 3) (xe b a 4)) x := cgm (P b a) ..
    rw [ip_def]; /-> ⊢ ∫ (x : Space), (X d c).f x * (X b a).f x = xg b a d c -/ exact (((g2_hi (p := xe b a 1) (q := xe d c 1) (add_pos (P b a) (P d c)) ..).cm _).eq (fun x => by rw [e, e]; ring) rfl).2
  have l (q) : leak q = ∑ b ∈ range (nb+1), ∑ a ∈ range nn, lk q b a • X b a := by
    trans ∑ p ∈ range nn, ∑ b ∈ range (nb+1), kt b p q • (cg_bd (g b) (v3 (ax b) (ay b) (az b))).M (orbL p)
    --> ⊢ leak q = ∑ p ∈ range nn, ∑ b ∈ range (nb + 1), kt b p q • ⋯.M (orbL p)
    · refine scg fun p _ => ?_; ext x; pt; rw [sum_range_succ, sub_eq_add_neg]; congr 1
      --> x✝ : p < nn;  x : Space
      --> ⊢ ∑ i ∈ range nk, kk i p q * (Gc i x * NF.f (orbL p) x) = ∑ x_1 ∈ range nb, kt x_1 p q * (cg (ge x_1) (v3 (ax x_1) (ay x_1) (az x_1)) x * NF.f (orbL p) x)
      · simp only [Gc, sum_mul, mul_sum]; rw [sum_comm]; refine scg fun b h => ?_
        --> b : ℕ;  h : b < nb
        --> ⊢ ∑ x_1 ∈ range nk, kk x_1 p q * (ka b x_1 * Gb b x * NF.f (orbL p) x) = kt b p q * (cg (ge b) (v3 (ax b) (ay b) (az b)) x * NF.f (orbL p) x)
        simp only [kt, Numerics.ge, h, if_true, Gb, sum_mul, mul_sum]; /-> ⊢ ∑ x_1 ∈ range nk, kk x_1 p q * (ka b x_1 * (gw b * cg (gp b) (v3 (ax b) (ay b) (az b)) x) * NF.f (orbL p) x) = ∑ i ∈ range nk, gw b * (ka b i * kk i p q) * (cg (gp b) (v3 (ax b) (ay b) (az b)) x * NF.f (orbL p) x) -/ sring
      --> x✝ : p < nn;  x : Space
      --> ⊢ -(fpj p q * NF.f (orbL p) x) = kt nb p q * (cg (ge nb) (v3 (ax nb) (ay nb) (az nb)) x * NF.f (orbL p) x)
      · simp [kt, Numerics.ge, cg]
    --> ⊢ ∑ p ∈ range nn, ∑ b ∈ range (nb + 1), kt b p q • ⋯.M (orbL p) = …
    · rw [sum_comm]; refine scg fun b _ => ?_; simp only [orbp, lk]; lin; simp only [smul_sum, sum_smul, mul_smul]; /-> b : ℕ;  x✝ : b < nb + 1  ⊢ ∑ x ∈ range nn, ∑ x_1 ∈ range nn, kt b x q • pcL x x_1 • ⋯.M (prim x_1) = ∑ x ∈ range nn, ∑ x_1 ∈ range nn, kt b x_1 q • pcL x_1 x • X b x -/ exact sum_comm
  rw [ip_comm, l, l]; lin; simp only [x]; /-> ⊢ ∑ x ∈ range (nb + 1), ∑ x_1 ∈ range nn, lk p x x_1 * ∑ x_2 ∈ range (nb + 1), ∑ x_3 ∈ range nn, lk q x_2 x_3 * xg x x_1 x_2 x_3 = ll p q -/ rfl
lemma one_body (u : N3) (o : Ok u.f) : S2 nn (fun p q => yy p q * (ip (orbL p) u * ip (orbL q) u)) ≤ qf (kap 0) (VV 0) u.f u.f + (par 7 + par 8) * ip u u + ∑ c ∈ range nk, S2 nn fun p q => kk c p q * (ip ((Gc_bd c).M (orbL p)) u * ip (orbL q) u) := by
  obtain ⟨z, Z⟩ : ∃ z : ℕ → ℝ, ∀ i, z i = if i < nn then ip (orbL i) u else ip (prim i) u := ⟨_, fun _ => rfl⟩
  let v (i) := ∑ a ∈ range nM, vm i a • prim a
  let b (i) := ∑ a ∈ range nM, vm i a • Bp 0 a
  let f (i) := ∑ a ∈ range nZ, fpr i a • prim a
  have L := lehmann (VV_bd 0) nZ nw nn v v b f leak (fun j => prim (nn+j)) (fun i => Im.lc (VV_bd 0) _ _ (Bp_im 0)) la f_o0.2.2.1 f_o0.2.2.2 base0 z u o
  --> L : (2 * ∑ i ∈ range nZ, z i * (ip (f i)) u - S2 nZ fun i j => z i * ((ip (b i)) (v j) + (ip (f i - b i)) (f j - b j) / par 7) * z j) - ∑ j ∈ range nw, la j * ((ip (prim (nn + j))) u - ∑ i ∈ range nZ, z i * (ip (prim (nn + j))) (v i)) ^ 2 - ∑ i ∈ range nn, z i * (ip (leak i)) u - (S2 nn fun i j => z i * (ip (leak i)) (leak j) * z j) / (4 * par 8) ≤ qf (kap 0) (VV 0) (NF.f u) (NF.f u) + (par 7 + par 8) * (ip u) u
  have m0 (a b) : hm 0 a b = ip (prim a) (prim b) := by simp [hm, hh_eq, hd, ov_eq]
  have m1 (a b) : hm 1 a b = ip (prim a) (Bp 0 b) := by simp [hm, hh_eq, hd, ← Bp_sym, h1_eq]
  have m2 (a b) : hm 2 a b = ip (Bp 0 a) (prim b) + ip (Bp 0 a) (Bp 0 b) / par 7 := by simp [hm, hh_eq, hd, h2_eq, h1_eq]
  have e1 (i) : ip (f i) u = ∑ k ∈ range nZ, fz i k * z k := by
    unfold f; lin; simp only [nZ, sum_range_add]; congr 1
    --> ⊢ ∑ x ∈ range nn, fpr i x * (ip (prim x)) u = ∑ k ∈ range nn, fz i k * z k
    · rw [scg fun a h => by rw [fpr, if_pos h, sum_mul], sum_comm]; refine scg fun k h => ?_
      --> k : ℕ;  h : k < nn  ⊢ ∑ x ∈ range nn, fz i k * pcL k x * (ip (prim x)) u = fz i k * z k
      rw [Z, if_pos h, orbp]; lin; rw [mul_sum]; /-> ⊢ … = ∑ i_1 ∈ range nn, fz i k * (pcL k i_1 * (ip (prim i_1)) u) -/ sring
    --> ⊢ ∑ x ∈ range nw, fpr i (nn + x) * (ip (prim (nn + x))) u = ∑ x ∈ range nw, fz i (nn + x) * z (nn + x)
    · simp [fpr, Z]
  have e2 (i j) : ∑ a ∈ range nM, vm i a * qm j a = ip (b i) (v j) + ip (b i) (b j) / par 7 := by
    simp only [b, v, bil, qm, m2, sum_div, mul_sum, ← sum_add_distrib]; /-> ⊢ ∑ x ∈ range nM, ∑ i_1 ∈ range nM, vm i x * (vm j i_1 * ((ip (Bp 0 x)) (prim i_1) + (ip (Bp 0 x)) (Bp 0 i_1) / par 7)) = ∑ x ∈ range nM, ∑ x_1 ∈ range nM, (vm i x * (ip (Bp 0 x)) (prim x_1) * vm j x_1 + vm i x * (ip (Bp 0 x)) (Bp 0 x_1) * vm j x_1 / par 7) -/ sring
  have e3 (i j) : ∑ a ∈ range nZ, fpr i a * gm j a = ip (f i) (f j) - 2 * ip (f i) (b j) := by
    simp only [b, f, bil, gm, m0, m1, mul_sub, mul_sum, sum_sub_distrib]; /-> ⊢ ∑ x ∈ range nZ, ∑ i_1 ∈ range nZ, fpr i x * (fpr j i_1 * (ip (prim x)) (prim i_1)) - ∑ x ∈ range nZ, ∑ i_1 ∈ range nM, fpr i x * (2 * (vm j i_1 * (ip (prim x)) (Bp 0 i_1))) = ∑ i_1 ∈ range nZ, ∑ j_1 ∈ range nZ, fpr i i_1 * (ip (prim i_1)) (prim j_1) * fpr j j_1 - ∑ x ∈ range nZ, ∑ i_1 ∈ range nM, 2 * (fpr i x * (ip (prim x)) (Bp 0 i_1) * vm j i_1) -/ congr 1 <;> sring
  have e4 : ∑ j ∈ range nw, la j * (ip (prim (nn+j)) u - ∑ i ∈ range nZ, z i * ip (prim (nn+j)) (v i))^2 = S2 nZ fun i j => z i * (∑ k ∈ range nw, la k * dm i k * dm j k) * z j := by
    simp only [S2, mul_sum, sum_mul, sum_comm (t := range nw)]; refine scg fun k h => ?_
    --> k : ℕ;  h : k < nw
    --> ⊢ la k * ((ip (prim (nn + k))) u - ∑ i ∈ range nZ, z i * (ip (prim (nn + k))) (v i)) ^ 2 = ∑ x ∈ range nZ, ∑ x_1 ∈ range nZ, z x * (la k * dm x k * dm x_1 k) * z x_1
    trans la k * (∑ i ∈ range nZ, dm i k * z i)^2
    --> ⊢ … = la k * (∑ i ∈ range nZ, dm i k * z i) ^ 2
    · congr 2; simp only [dm, sub_mul, sum_sub_distrib, m0, kd_dl]; rw [dl_sum (by unfold nZ; omega), Z, if_neg (by omega)]; unfold v; lin; congr 1; /-> ⊢ ∑ x ∈ range nZ, z x * ∑ x_1 ∈ range nM, vm x x_1 * (ip (prim (nn + k))) (prim x_1) = ∑ x ∈ range nZ, (∑ x_1 ∈ range nM, vm x x_1 * (ip (prim (nn + k))) (prim x_1)) * z x -/ sring
    --> ⊢ la k * (∑ i ∈ range nZ, dm i k * z i) ^ 2 = …
    · rw [pow_two, sum_mul_sum]; simp only [mul_sum]; /-> ⊢ ∑ x ∈ range nZ, ∑ i ∈ range nZ, la k * (dm x k * z x * (dm i k * z i)) = … -/ sring
  have e5 : S2 nZ (fun i j => z i * (if i < nn ∧ j < nn then fpj i j - ll i j/(4*par 8) - yy i j else 0) * z j) = (∑ c ∈ range nk, S2 nn fun p q => kk c p q * (ip ((Gc_bd c).M (orbL p)) u * ip (orbL q) u)) - ∑ i ∈ range nn, z i * ip (leak i) u - S2 nn (fun i j => z i * ip (leak i) (leak j) * z j)/(4*par 8) - S2 nn (fun p q => yy p q * (ip (orbL p) u * ip (orbL q) u)) := by
    have k : ∑ i ∈ range nn, z i * ip (leak i) u = S2 nn fun p q => z q * (∑ c ∈ range nk, kk c p q * ip ((Gc_bd c).M (orbL p)) u - fpj p q * ip (orbL p) u) := by unfold leak; lin; simp only [mul_sum]; /-> ⊢ ∑ x ∈ range nn, ∑ i ∈ range nn, z x * (∑ x_1 ∈ range nk, kk x_1 i x * (ip (⋯.M (orbL i))) u - fpj i x * (ip (orbL i)) u) = … -/ exact sum_comm
    simp only [k, ll_eq, S2, nZ, sum_range_add, add_lt_iff_neg_left, Nat.not_lt_zero, and_false, false_and, if_false, mul_zero, zero_mul, sum_const_zero, add_zero, sum_comm (s := range nk), sum_div, ← sum_sub_distrib]
    --> ⊢ ∑ p ∈ range nn, ∑ q ∈ range nn, (z p * if p < nn ∧ q < nn then fpj p q - ll p q / (4 * par 8) - yy p q else 0) * z q = ∑ x ∈ range nn, ∑ x_1 ∈ range nn, (∑ x_2 ∈ range nk, kk x_2 x x_1 * ((ip (⋯.M (orbL x))) u * (ip (orbL x_1)) u) - z x_1 * (∑ c ∈ range nk, kk c x x_1 * (ip (⋯.M (orbL x))) u - fpj x x_1 * (ip (orbL x)) u) - z x * ll x x_1 * z x_1 / (4 * par 8) - yy x x_1 * ((ip (orbL x)) u * (ip (orbL x_1)) u))
    refine scg fun p a => scg fun q b => ?_; simp only [Z, a, b, and_self, if_true, ← mul_assoc, ← sum_mul]; ring
  have P := f_o1 z
  simp only [e2, e3] at P; simp only [e1, e4] at L; clear_value f b v
  --> L : ((2 * ∑ x ∈ range nZ, z x * ∑ k ∈ range nZ, fz x k * z k - …) - S2 nZ fun i j => (z i * ∑ k ∈ range nw, la k * dm i k * dm j k) * z j) - … - … ≤ …
  have e6 : S2 nZ (fun i j => z i * (ip (b i) (v j) + ip (f i - b i) (f j - b j)/par 7) * z j) = S2 nZ (fun i j => z i * (ip (b i) (v j) + ip (b i) (b j)/par 7 + (ip (f i) (f j) - 2 * ip (f i) (b j))/par 7) * z j) + (S2 nZ (fun i j => z i * ip (f i) (b j) * z j) - S2 nZ (fun i j => z j * ip (f j) (b i) * z i))/par 7 := by
    simp only [S2, ← sum_sub_distrib, sum_div, ← sum_add_distrib]; lin; simp only [ip_comm (b _) (f _)]; /-> ⊢ ∑ x ∈ range nZ, ∑ x_1 ∈ range nZ, z x * ((ip (b x)) (v x_1) + ((ip (f x)) (f x_1) - (ip (f x_1)) (b x) - ((ip (f x)) (b x_1) - (ip (b x)) (b x_1))) / par 7) * z x_1 = ∑ x ∈ range nZ, ∑ x_1 ∈ range nZ, (z x * ((ip (b x)) (v x_1) + (ip (b x)) (b x_1) / par 7 + ((ip (f x)) (f x_1) - 2 * (ip (f x)) (b x_1)) / par 7) * z x_1 + (z x * (ip (f x)) (b x_1) * z x_1 - z x_1 * (ip (f x_1)) (b x) * z x) / par 7) -/ sring
  rw [e6, show S2 nZ (fun i j => z i * ip (f i) (b j) * z j) = S2 nZ (fun i j => z j * ip (f j) (b i) * z i) from sum_comm] at L
  --> L : (… - ((S2 nZ fun i j => z i * ((ip (b i)) (v j) + (ip (b i)) (b j) / par 7 + ((ip (f i)) (f j) - 2 * (ip (f i)) (b j)) / par 7) * z j) + ((S2 nZ fun i j => z j * (ip (f j)) (b i) * z i) - S2 nZ fun i j => z j * (ip (f j)) (b i) * z i) / par 7) - …) - … - … ≤ …
  have k (A B C D : ℕ → ℕ → ℝ) : ∑ i ∈ range nZ, ∑ j ∈ range nZ, z i * (2 * A i j - B i j - C i j + D i j) * z j = 2 * ∑ i ∈ range nZ, z i * ∑ j ∈ range nZ, A i j * z j - S2 nZ (fun i j => z i * B i j * z j) - S2 nZ (fun i j => z i * C i j * z j) + S2 nZ (fun i j => z i * D i j * z j) := by
    simp only [S2, mul_sum, ← sum_sub_distrib, ← sum_add_distrib]; /-> ⊢ … = ∑ x ∈ range nZ, ∑ x_1 ∈ range nZ, (2 * (z x * (A x x_1 * z x_1)) - z x * B x x_1 * z x_1 - z x * C x x_1 * z x_1 + z x * D x x_1 * z x_1) -/ sring
  rw [k, e5] at P; linear_combination P + L
lemma square_ineq (x : CS) (a : ℝ) (y : ℕ → ℝ) : 0 ≤ a^2 * (∑ i, ∑ j, (ker 5 (d2 (x i) (x j)) - par 3) - 2 * ∑ i, (∑ b ∈ range 6, amd b * Gb b (x i)) + (e2 + 100 * par 3)) + ∑ c ∈ range nk, (y c^2 + 2 * a * y c * (S2 nb (fun b d => am b * aj b d * ka d c) - ∑ i, Gc c (x i))) := by
  obtain ⟨f6, fw, fs⟩ := f_aw
  --> f6 : 6 ≤ nb;  fw : ∀ s < kn 5, 0 < kg 5 s ∧ 0 ≤ kw 5 s;  fs : ∀ b < nb, asd b < kn 5
  let C (b) := v3 (ax b) (ay b) (az b)
  have H (Y : ℕ → ℝ) : 0 ≤ a^2 * ∑ i, ∑ j, ker 5 (d2 (x i) (x j)) - 2*a * ∑ i, ∑ b ∈ range nb, Y b * Gb b (x i) + S2 nb fun b d => Y b * aj b d * Y d := by
    have g (s) (m : s ∈ range (kn 5)) : 0 < 2 * kg 5 s := by linarith [(fw s (mem_range.1 m)).1]
    refine ((HI.sum (range (kn 5)) fun s m => ((((HI.sum univ fun i _ => HI.sum univ fun j _ => cg_cg (add_pos (g s m) (g s m)) (x i) (x j)).cm (a^2)).sub ((HI.sum univ fun i _ => HI.sum (range nb) fun b _ => (cg_cg (add_pos (g s m) (ap_pos b)) (x i) (C b)).cm (dl (asd b) s * Y b)).cm (2*a))).add (HI.sum (range nb) fun b _ => HI.sum (range nb) fun d _ => (g2_hi (add_pos (ap_pos b) (ap_pos d)) (ax b) (ay b) (az b) (ax d) (ay d) (az d)).cm (dl (asd b) s * Y b * (dl (asd d) s * Y d)))).cm (wn s)).pos fun z => sum_nonneg fun s m => mul_nonneg (div_nonneg (fw s (mem_range.1 m)).2 (Z0_pos (add_pos (g s m) (g s m))).le) ?_).trans_eq ?_
    --> z : Space;  s : ℕ;  m : s ∈ range (kn 5)
    --> ⊢ 0 ≤ a ^ 2 * ∑ i, ∑ i_1, cg (2 * kg 5 s) (x i) z * cg (2 * kg 5 s) (x i_1) z - 2 * a * ∑ i, ∑ i_1 ∈ range nb, dl (asd i_1) s * Y i_1 * (cg (2 * kg 5 s) (x i) z * cg (ap i_1) (C i_1) z) + ∑ i ∈ range nb, ∑ i_1 ∈ range nb, dl (asd i) s * Y i * (dl (asd i_1) s * Y i_1) * (cg (ap i) (v3 (ax i) (ay i) (az i)) z * cg (ap i_1) (v3 (ax i_1) (ay i_1) (az i_1)) z)
    · refine (sq_nonneg (a * ∑ i, cg (2 * kg 5 s) (x i) z - ∑ b ∈ range nb, dl (asd b) s * Y b * cg (ap b) (C b) z)).trans_eq ?_
      --> ⊢ (a * ∑ i, cg (2 * kg 5 s) (x i) z - ∑ b ∈ range nb, dl (asd b) s * Y b * cg (ap b) (C b) z) ^ 2 = …
      rw [show ∀ p q : ℝ, (a*p-q)^2 = a^2*(p*p) - 2*a*(p*q) + q*q from fun _ _ => by ring]; simp only [sum_mul_sum, C]
      congr 1 <;> [congr 2; skip] <;> sring
    simp only [mul_add (wn _), mul_sub (wn _), sum_add_distrib, sum_sub_distrib]; simp only [ker, mul_sum, sum_comm (s := range (kn 5))]
    congr 1; congr 1
    --> ⊢ ∑ x_1, ∑ y, ∑ x_2 ∈ range (kn 5), wn x_2 * (a ^ 2 * (Z0 (2 * kg 5 x_2 + 2 * kg 5 x_2) * cg (2 * kg 5 x_2 * (2 * kg 5 x_2) / (2 * kg 5 x_2 + 2 * kg 5 x_2)) (x y) (x x_1))) = ∑ x_1, ∑ x_2, ∑ i ∈ range (kn 5), a ^ 2 * (kw 5 i * rexp (-kg 5 i * d2 (x x_1) (x x_2)))
    · refine sum_congr rfl fun i _ => sum_congr rfl fun j _ => sum_congr rfl fun s m => ?_
      --> i : Fin 10;  x✝¹ : i ∈ univ;  j : Fin 10;  x✝ : j ∈ univ;  s : ℕ;  m : s ∈ range (kn 5)
      --> ⊢ wn s * (a ^ 2 * (Z0 (2 * kg 5 s + 2 * kg 5 s) * cg (2 * kg 5 s * (2 * kg 5 s) / (2 * kg 5 s + 2 * kg 5 s)) (x j) (x i))) = a ^ 2 * (kw 5 s * rexp (-kg 5 s * d2 (x i) (x j)))
      have p := g s m; have := Z0_pos (add_pos p p)
      --> p : 0 < 2 * kg 5 s;  this : 0 < Z0 (2 * kg 5 s + 2 * kg 5 s)
      rw [wn, z0_eq, cg, show 2*kg 5 s*(2*kg 5 s)/(2*kg 5 s+2*kg 5 s) = kg 5 s from (div_eq_iff (add_pos p p).ne').2 (by ring)]
      --> ⊢ kw 5 s / Z0 (2 * kg 5 s + 2 * kg 5 s) * (a ^ 2 * (Z0 (2 * kg 5 s + 2 * kg 5 s) * rexp (-kg 5 s * d2 (x i) (x j)))) = …
      generalize Z0 _ = Z at *; /-> Z : ℝ;  this : 0 < Z  ⊢ kw 5 s / Z * (a ^ 2 * (Z * rexp (-kg 5 s * d2 (x i) (x j)))) = … -/ field_simp
    --> ⊢ ∑ x_1, ∑ y ∈ range nb, ∑ x_2 ∈ range (kn 5), wn x_2 * (2 * a * (dl (asd y) x_2 * Y y * (Z0 (2 * kg 5 x_2 + ap y) * cg (2 * kg 5 x_2 * ap y / (2 * kg 5 x_2 + ap y)) (C y) (x x_1)))) = ∑ x_1, ∑ i ∈ range nb, 2 * a * (Y i * Gb i (x x_1))
    · refine sum_congr rfl fun i _ => scg fun b h => ?_
      --> i : Fin 10;  x✝ : i ∈ univ;  b : ℕ;  h : b < nb
      --> ⊢ ∑ x_1 ∈ range (kn 5), wn x_1 * (2 * a * (dl (asd b) x_1 * Y b * (Z0 (2 * kg 5 x_1 + ap b) * cg (2 * kg 5 x_1 * ap b / (2 * kg 5 x_1 + ap b)) (C b) (x i)))) = 2 * a * (Y b * Gb b (x i))
      simp [dl, fs b h, Gb, gw, gp, z0_eq, C]; /-> ⊢ wn (asd b) * (2 * a * (Y b * (Z0 (2 * kg 5 (asd b) + ap b) * cg (2 * kg 5 (asd b) * ap b / (2 * kg 5 (asd b) + ap b)) (v3 (ax b) (ay b) (az b)) (x i)))) = 2 * a * (Y b * (wn (asd b) * Z0 (2 * kg 5 (asd b) + ap b) * cg (2 * kg 5 (asd b) * ap b / (2 * kg 5 (asd b) + ap b)) (v3 (ax b) (ay b) (az b)) (x i))) -/ ring
    --> ⊢ ∑ x ∈ range nb, ∑ y ∈ range nb, ∑ x_1 ∈ range (kn 5), wn x_1 * (dl (asd x) x_1 * Y x * (dl (asd y) x_1 * Y y) * g2 (ap x) (ax x) (ay x) (az x) (ap y) (ax y) (ay y) (az y)) = S2 nb fun b d => Y b * aj b d * Y d
    · refine scg fun b h => scg fun d k => ?_
      --> b : ℕ;  h : b < nb;  d : ℕ;  k : d < nb
      --> ⊢ ∑ x ∈ range (kn 5), wn x * (dl (asd b) x * Y b * (dl (asd d) x * Y d) * g2 (ap b) (ax b) (ay b) (az b) (ap d) (ax d) (ay d) (az d)) = (fun b d => Y b * aj b d * Y d) b d
      simp [dl, fs d k, aj]; split_ifs with e <;> simp [e]; /-> e : asd b = asd d  ⊢ wn (asd d) * (Y b * Y d * …) = Y b * (wn (asd d) * g2 (ap b) (ax b) (ay b) (az b) (ap d) (ax d) (ay d) (az d)) * Y d -/ ring
  have s (b d) : aj b d = aj d b := by
    unfold aj; by_cases e : asd b = asd d
    --> e : asd b = asd d
    --> ⊢ (if asd b = asd d then wn (asd b) * g2 (ap b) (ax b) (ay b) (az b) (ap d) (ax d) (ay d) (az d) else 0) = if asd d = asd b then wn (asd d) * g2 (ap d) (ax d) (ay d) (az d) (ap b) (ax b) (ay b) (az b) else 0
    · simp only [e, if_true, g2_eq, dd_eq]; /-> ⊢ wn (asd d) * (Z0 (ap b + ap d) * rexp (-(ap b * ap d / (ap b + ap d)) * d2 (v3 (ax b) (ay b) (az b)) (v3 (ax d) (ay d) (az d)))) = wn (asd d) * (Z0 (ap d + ap b) * rexp (-(ap d * ap b / (ap d + ap b)) * d2 (v3 (ax d) (ay d) (az d)) (v3 (ax b) (ay b) (az b)))) -/ rw [d2_comm, add_comm, mul_comm (ap b)]
    --> e : ¬asd b = asd d
    --> ⊢ (if asd b = asd d then wn (asd b) * g2 (ap b) (ax b) (ay b) (az b) (ap d) (ax d) (ay d) (az d) else 0) = if asd d = asd b then wn (asd d) * g2 (ap d) (ax d) (ay d) (az d) (ap b) (ax b) (ay b) (az b) else 0
    · simp [e, Ne.symm e]
  let B : (ℕ → ℝ) →ₗ[ℝ] (ℕ → ℝ) →ₗ[ℝ] ℝ := ∑ b ∈ range nb, ∑ d ∈ range nb, aj b d • (LinearMap.mul ℝ ℝ).compl₁₂ (LinearMap.proj b) (LinearMap.proj d)
  have e (u w : ℕ → ℝ) : S2 nb (fun b d => u b * aj b d * w d) = B u w := by unfold B; lin; simp [S2]; /-> ⊢ ∑ x ∈ range nb, ∑ x_1 ∈ range nb, u x * aj x x_1 * w x_1 = ∑ x ∈ range nb, ∑ x_1 ∈ range nb, aj x x_1 * (u x * w x_1) -/ sring
  have Bs (u w) : B u w = B w u := by rw [← e, ← e, S2, sum_comm]; /-> ⊢ ∑ y ∈ range nb, ∑ x ∈ range nb, u x * aj x y * w y = S2 nb fun b d => w b * aj b d * u d -/ exact scg fun b _ => scg fun d _ => by rw [s]; /-> b : ℕ;  x✝¹ : b < nb;  d : ℕ;  x✝ : d < nb  ⊢ u d * aj b d * w b = (fun b d => w b * aj b d * u d) b d -/ ring
  clear_value B
  let w := ∑ c ∈ range nk, y c • fun b => ka b c
  have h := H (a • am + w); rw [e] at h; lin at h; rw [Bs w am] at h
  --> h : 0 ≤ a ^ 2 * ∑ i, ∑ j, ker 5 (d2 (x i) (x j)) - 2 * a * ∑ i, ∑ b ∈ range nb, (a • am + w) b * Gb b (x i) + (a * (a * (B am) am + (B am) w) + (a * (B am) w + (B w) w))
  have p : B w w ≤ ∑ c ∈ range nk, y c^2 := by
    have := f_ak y; simp only [mul_sub, sub_mul, sum_sub_distrib, sub_nonneg] at this
    --> this : ∑ x ∈ range nk, ∑ x_1 ∈ range nk, (y x * ∑ b ∈ range nb, ∑ c ∈ range nb, ka b x * aj b c * ka c x_1) * y x_1 ≤ ∑ x ∈ range nk, ∑ x_1 ∈ range nk, y x * kd x x_1 * y x_1
    rw [bil]; simp only [← e]; /-> ⊢ ∑ x ∈ range nk, ∑ x_1 ∈ range nk, (y x * S2 nb fun b d => ka b x * aj b d * ka d x_1) * y x_1 ≤ ∑ c ∈ range nk, y c ^ 2 -/ exact this.trans_eq (scg fun c h => by simp [kd, h, pow_two])
  have q : B am w = ∑ c ∈ range nk, y c * B am fun b => ka b c := by unfold w; /-> ⊢ (B am) (∑ c ∈ range nk, y c • fun b => ka b c) = ∑ c ∈ range nk, y c * (B am) fun b => ka b c -/ lin
  have r (z) : ∑ b ∈ range nb, (a • am + w) b * Gb b z = a * ∑ b ∈ range 6, amd b * Gb b z + ∑ c ∈ range nk, y c * Gc c z := by
    simp only [Pi.add_apply, add_mul, sum_add_distrib, w, Finset.sum_apply, Pi.smul_apply, smul_eq_mul]; congr 1
    --> ⊢ ∑ x ∈ range nb, a * am x * Gb x z = a * ∑ b ∈ range 6, amd b * Gb b z
    · rw [← Nat.add_sub_cancel' f6, sum_range_add]; simp [am, sum_range_succ]; /-> ⊢ a * amd 0 * Gb 0 z + a * amd 1 * Gb 1 z + a * amd 2 * Gb 2 z + a * amd 3 * Gb 3 z + a * amd 4 * Gb 4 z + a * amd 5 * Gb 5 z = a * (amd 0 * Gb 0 z + amd 1 * Gb 1 z + amd 2 * Gb 2 z + amd 3 * Gb 3 z + amd 4 * Gb 4 z + amd 5 * Gb 5 z) -/ ring
    --> ⊢ ∑ x ∈ range nb, (∑ x_1 ∈ range nk, y x_1 * ka x x_1) * Gb x z = ∑ c ∈ range nk, y c * Gc c z
    · simp only [Gc, sum_mul, mul_sum]; rw [sum_comm]; /-> ⊢ ∑ y_1 ∈ range nk, ∑ x ∈ range nb, y y_1 * ka x y_1 * Gb x z = ∑ c ∈ range nk, ∑ i ∈ range nb, y c * (ka i c * Gb i z) -/ sring
  simp only [r, sum_add_distrib, ← mul_sum, sum_comm (t := range nk), q] at h
  --> h : 0 ≤ … - 2 * a * (a * ∑ i, ∑ b ∈ range 6, amd b * Gb b (x i) + ∑ x_1 ∈ range nk, y x_1 * ∑ i, Gc x_1 (x i)) + (a * (a * (B am) am + ∑ c ∈ range nk, y c * (B am) fun b => ka b c) + ((a * ∑ c ∈ range nk, y c * (B am) fun b => ka b c) + (B w) w))
  rw [show e2 = B am am from e _ _]
  --> ⊢ 0 ≤ a ^ 2 * (… + ((B am) am + 100 * par 3)) + …
  simp only [e, sum_add_distrib, mul_assoc (2*a), mul_sub, sum_sub_distrib, ← mul_sum, sum_const, card_univ, Fintype.card_fin, nsmul_eq_mul]; push_cast; /-> ⊢ 0 ≤ a ^ 2 * (∑ x_1, ∑ x_2, ker 5 (d2 (x x_1) (x x_2)) - 10 * (10 * par 3) - … + ((B am) am + 100 * par 3)) + (∑ x ∈ range nk, y x ^ 2 + ((2 * a * ∑ i ∈ range nk, y i * (B am) fun d => ka d i) - 2 * a * ∑ i ∈ range nk, y i * ∑ i_1, Gc i (x i_1))) -/ linarith
end
end
section
open MeasureTheory Finset Real Numerics
set_option maxHeartbeats 1000000
noncomputable section
variable [FF]
def BR : N6 →ₗ[ℝ] N6 →ₗ[ℝ] ℝ := ip ∘ₗ Bd.M (f := fun p : Space × Space => ker 4 (d2 p.1 p.2)) (ker_rad 4)
lemma BR_c (f g) : BR f g = BR g f := ip_M _ _ _
lemma BR_tp (a b c d) : BR (tp a b) (tp c d) = E4 (ker_rad 4) a c b d := by
  refine icg fun p => ?_; show _ * (_ * _) * (_ * _) = _ * ((_ * _) * (_ * _)); /-> p : Space × Space  ⊢ (fun p => ker 4 (d2 p.1 p.2)) p * (NF.f a p.1 * NF.f b p.2) * (NF.f c p.1 * NF.f d p.2) = (fun p => ker 4 (d2 p.1 p.2)) p * (NF.f a p.1 * NF.f c p.1 * (NF.f b p.2 * NF.f d p.2)) -/ ring
lemma xr_sw {a b c d} (h : xr a b = xr c d) : xr a c = xr b d := by
  have m (a b) : xr a b = xr (a%4) (b%4) := congrArg₂ (· + 2 * ·) (by omega) (by omega)
  have k : ∀ a < 4, ∀ b < 4, ∀ c < 4, ∀ d < 4, xr a b = xr c d → xr a c = xr b d := by decide +kernel
  rw [m a, m c] at h; rw [m a, m b]
  --> h : xr (a % 4) (b % 4) = xr (c % 4) (d % 4)  ⊢ xr (a % 4) (c % 4) = xr (b % 4) (d % 4)
  have l (a) : a % 4 < 4 := Nat.mod_lt _ (by decide)
  exact k _ (l _) _ (l _) _ (l _) _ (l _) h
lemma xr_xr : ∀ a < 4, ∀ b < 4, b = xr a (xr a b) := by decide +kernel
lemma ite1 {P : Prop} [Decidable P] (h : (if P then 1 else 0 : ℕ) = 1) : P := by simpa using h
def oo (p q : ℕ) : N6 := tp (orbL p) (orbL q)
def Gm (h t : ℕ) (f : N6) := ∃ A, f = L2 nn A oo ∧ ∀ p q, (bk p q ≠ h → A p q = 0) ∧ A q p = sx t * A p q
lemma E4z {a b c d u v w z} (p : Par a u) (q : Par b v) (r : Par c w) (s : Par d z) (n : xr a c ≠ xr b d) : E4 (ker_rad 4) u v w z = 0 :=
  (p.mu q).er _ (r.mu s) fun h => n (xr_sw h)
lemma Gm.z {h t f a b u v} (g : Gm h t f) (p : Par a u) (q : Par b v) (n : xr a b ≠ h) : BR f (tp u v) = 0 := by
  obtain ⟨A, rfl, g⟩ := g; unfold L2; lin; refine sum_eq_zero fun r _ => sum_eq_zero fun s _ => ?_
  --> A : ℕ → ℕ → ℝ;  g : ∀ (p q : ℕ), (bk p q ≠ h → A p q = 0) ∧ A q p = sx t * A p q;  r : ℕ
  --> x✝¹ : r ∈ range nn;  s : ℕ;  x✝ : s ∈ range nn  ⊢ A r s * (BR (oo r s)) ((tp u) v) = 0
  by_cases e : bk r s = h
  --> e : bk r s = h
  · rw [oo, BR_tp, E4z (orb_parL r) p (orb_parL s) q fun x => n (x.symm.trans e), mul_zero]
  --> e : ¬bk r s = h
  · simp [(g r s).1 e]
lemma Gm.s {h t f} (g : Gm h t f) (u v) : BR f (tp v u) = sx t * BR f (tp u v) := by
  obtain ⟨A, rfl, g⟩ := g; unfold L2; lin; rw [sum_comm]; simp only [mul_sum, oo, BR_tp]
  --> A : ℕ → ℕ → ℝ;  g : ∀ (p q : ℕ), (bk p q ≠ h → A p q = 0) ∧ A q p = sx t * A p q
  --> ⊢ ∑ x ∈ range nn, ∑ x_1 ∈ range nn, A x_1 x * E4 ⋯ (orbL x_1) v (orbL x) u = ∑ x ∈ range nn, ∑ i ∈ range nn, sx t * (A x i * E4 ⋯ (orbL x) u (orbL i) v)
  exact scg fun p _ => scg fun q _ => by rw [(g p q).2, E4t]; /-> p : ℕ;  x✝¹ : p < nn;  q : ℕ;  x✝ : q < nn  ⊢ sx t * A p q * E4 ⋯ (orbL p) u (orbL q) v = sx t * (A p q * E4 ⋯ (orbL p) u (orbL q) v) -/ ring
lemma Gm.o {h t f k s g} (a : Gm h t f) (b : Gm k s g) (ht : t < 2) (hs : s < 2) (n : h ≠ k ∨ t ≠ s) : BR f g = 0 := by
  obtain ⟨A, rfl, g⟩ := b
  --> A : ℕ → ℕ → ℝ;  g : ∀ (p q : ℕ), (bk p q ≠ k → A p q = 0) ∧ A q p = sx s * A p q
  --> ⊢ (BR f) (L2 nn A oo) = 0
  have e : BR f (L2 nn A oo) = S2 nn fun p q => A p q * BR f (oo p q) := by unfold L2; /-> ⊢ (BR f) (∑ p ∈ range nn, ∑ q ∈ range nn, A p q • oo p q) = S2 nn fun p q => A p q * (BR f) (oo p q) -/ lin
  rcases n with n | n
  --> n : h ≠ k
  · rw [e]; refine sum_eq_zero fun r _ => sum_eq_zero fun s _ => ?_
    --> hs : s✝ < 2;  g : ∀ (p q : ℕ), (bk p q ≠ k → A p q = 0) ∧ A q p = sx s✝ * A p q;  r : ℕ
    --> x✝¹ : r ∈ range nn;  x✝ : s ∈ range nn  ⊢ (fun p q => A p q * (BR f) (oo p q)) r s = 0
    by_cases e : bk r s = k
    --> e : bk r s = k
    · dsimp only; /-> ⊢ A r s * (BR f) (oo r s) = 0 -/ rw [oo, a.z (orb_parL r) (orb_parL s) fun x => n (x.symm.trans e), mul_zero]
    --> e : ¬bk r s = k
    · simp [(g r s).1 e]
  --> n : t ≠ s
  have : BR f (L2 nn A oo) = sx t * sx s * BR f (L2 nn A oo) := by
    simp only [e, S2, mul_sum]; rw [sum_comm]; /-> ⊢ ∑ y ∈ range nn, ∑ x ∈ range nn, A x y * (BR f) (oo x y) = ∑ x ∈ range nn, ∑ i ∈ range nn, sx t * sx s * (A x i * (BR f) (oo x i)) -/ exact scg fun p _ => scg fun q _ => by rw [(g p q).2, oo, oo, a.s]; /-> p : ℕ;  x✝¹ : p < nn;  q : ℕ;  x✝ : q < nn  ⊢ sx s * A p q * (sx t * (BR f) ((tp (orbL p)) (orbL q))) = sx t * sx s * (A p q * (BR f) ((tp (orbL p)) (orbL q))) -/ ring
  clear * - this n ht hs
  interval_cases t <;> interval_cases s <;> norm_num [sx] at this n <;> linarith
lemma xs_s (p q r s) : xs q p s r = xs p q r s := by unfold xs; /-> ⊢ (x0 q p s r + x0 p q r s + x0 s r q p + x0 r s p q) / 2 = (x0 p q r s + x0 q p s r + x0 r s p q + x0 s r q p) / 2 -/ ring
lemma xs_t (p q r s) : xs r s p q = xs p q r s := by unfold xs; /-> ⊢ (x0 r s p q + x0 s r q p + x0 p q r s + x0 q p s r) / 2 = (x0 p q r s + x0 q p s r + x0 r s p q + x0 s r q p) / 2 -/ ring
lemma bk_c (p q) : bk p q = bk q p := xr_comm _ _
lemma inS_c (p q) : inS p q = inS q p := by unfold inS; /-> ⊢ (if p < NO ∨ q < NO ∨ p < NA ∧ q < NA then 1 else 0) = if q < NO ∨ p < NO ∨ q < NA ∧ p < NA then 1 else 0 -/ split_ifs <;> omega
lemma inS_1 (p q) : inS p q = 1 ↔ p < NO ∨ q < NO ∨ p < NA ∧ q < NA := by unfold inS; /-> ⊢ (if p < NO ∨ q < NO ∨ p < NA ∧ q < NA then 1 else 0) = 1 ↔ p < NO ∨ q < NO ∨ p < NA ∧ q < NA -/ split_ifs <;> simp only [*, zero_ne_one]
lemma inS_0 (p q) : inS p q = 0 ↔ inS p q ≠ 1 := by unfold inS; /-> ⊢ (if p < NO ∨ q < NO ∨ p < NA ∧ q < NA then 1 else 0) = 0 ↔ (if p < NO ∨ q < NO ∨ p < NA ∧ q < NA then 1 else 0) ≠ 1 -/ split_ifs <;> simp
lemma xp_s (h t i r s) : xp h t i s r = sx t * xp h t i r s := by
  simp only [xp, xs_s _ _ r s]; /-> ⊢ xs (lq h i) (Numerics.lp h i) r s + sx t * xs (Numerics.lp h i) (lq h i) r s = sx t * (xs (Numerics.lp h i) (lq h i) r s + sx t * xs (lq h i) (Numerics.lp h i) r s) -/ rcases sx_pm t with e | e <;> rw [e] <;> ring
def Sup (p q r s : ℕ) := bk p q = bk r s ∧ (inS p q = 1 ∧ inS r s = 1 ∨ p < NO ∧ q < NO ∨ r < NO ∧ s < NO)
lemma Sup.s {p q r s} (h : Sup p q r s) : Sup p q s r := by unfold Sup at *; rw [bk_c s, inS_c s]; /-> h : bk p q = bk r s ∧ (inS p q = 1 ∧ inS r s = 1 ∨ p < NO ∧ q < NO ∨ r < NO ∧ s < NO)  ⊢ bk p q = bk r s ∧ (inS p q = 1 ∧ inS r s = 1 ∨ p < NO ∧ q < NO ∨ s < NO ∧ r < NO) -/ tauto
lemma Sup.t {p q r s} (h : Sup p q r s) : Sup r s p q := ⟨h.1.symm, by have := h.2; /-> this : inS p q = 1 ∧ inS r s = 1 ∨ p < NO ∧ q < NO ∨ r < NO ∧ s < NO  ⊢ inS r s = 1 ∧ inS p q = 1 ∨ r < NO ∧ s < NO ∨ p < NO ∧ q < NO -/ tauto⟩
lemma x0_z {p q r s} (a : p < nn) (b : q < nn) (c : r < nn) (d : s < nn) (n : ¬ Sup p q r s) : x0 p q r s = 0 := by
  have x {r s} (h : bk r p = bk q s) : bk p q = bk r s := xr_sw ((xr_comm _ _).trans h)
  have m {f p q} (h : msk f p q = 1) := (ite1 h).2
  --> m : ∀ {f p q : ℕ}, msk f p q = 1 → if f = 1 ∨ f = 3 then p < NO ∨ q < NO else if f = 4 then inS p q = 1 else p < NA ∧ (q < NA ∨ q = nn)
  have z (f) {r s} (l : f < 4) (d : s < nn) (n : ¬ Sup p q r s) : zz f r p q s = 0 := if_neg fun h => n ⟨x h.2.2, by
    --> c : r✝ < nn;  d✝ : s✝ < nn;  n✝ : ¬Sup p q r✝ s✝;  f : ℕ;  l : f < 4
    --> h : msk f r p = 1 ∧ msk f q s = 1 ∧ bk r p = bk q s
    --> ⊢ inS p q = 1 ∧ inS r s = 1 ∨ p < NO ∧ q < NO ∨ r < NO ∧ s < NO
    have u := m h.1; have v := m h.2.1; simp only [inS_1]; clear * - u v a d l; /-> u : if f = 1 ∨ f = 3 then r < NO ∨ p < NO else if f = 4 then inS r p = 1 else r < NA ∧ (p < NA ∨ p = nn);  v : if f = 1 ∨ f = 3 then q < NO ∨ s < NO else if f = 4 then inS q s = 1 else q < NA ∧ (s < NA ∨ s = nn)  ⊢ (p < NO ∨ q < NO ∨ p < NA ∧ q < NA) ∧ (r < NO ∨ s < NO ∨ r < NA ∧ s < NA) ∨ p < NO ∧ q < NO ∨ r < NO ∧ s < NO -/ split_ifs at u v <;> omega⟩
  have k : kq r p q s = 0 := if_neg fun h => n ⟨x h.2.2, by simp only [inS_1]; clear * - h; /-> h : (r < NO ∨ p < NO) ∧ (q < NO ∨ s < NO) ∧ bk r p = bk q s  ⊢ (p < NO ∨ q < NO ∨ p < NA ∧ q < NA) ∧ (r < NO ∨ s < NO ∨ r < NA ∧ s < NA) ∨ p < NO ∧ q < NO ∨ r < NO ∧ s < NO -/ omega⟩
  have z4 : zz 4 p q r s = 0 := if_neg fun h => n ⟨h.2.2, .inl ⟨by simpa using m h.1, by simpa using m h.2.1⟩⟩
  have z5 : zz 5 p 0 r 0 * (if q = s ∧ q < NA then 1 else 0) = 0 := by
    split_ifs with e; swap; /-> e : ¬(q = s ∧ q < NA)  ⊢ zz 5 p 0 r 0 * 0 = 0 -/ simp
    --> e : q = s ∧ q < NA  ⊢ zz 5 p 0 r 0 * 1 = 0
    rw [mul_one]; obtain ⟨rfl, e⟩ := e
    --> e : q < NA;  d : q < nn;  n : ¬Sup p q r q;  k : kq r p q q = 0;  z4 : zz 4 p q r q = 0
    --> ⊢ zz 5 p 0 r 0 = 0
    refine if_neg fun h => n ⟨xr_sw ((xr_sw h.2.2).trans (xr_sw rfl)), ?_⟩
    --> h : msk 5 p 0 = 1 ∧ msk 5 r 0 = 1 ∧ bk p 0 = bk r 0
    --> ⊢ inS p q = 1 ∧ inS r q = 1 ∨ p < NO ∧ q < NO ∨ r < NO ∧ q < NO
    have u := m h.1; have v := m h.2.1; simp at u v; /-> u : p < NA ∧ (0 < NA ∨ 0 = nn);  v : r < NA ∧ (0 < NA ∨ 0 = nn) -/ simp [inS_1, u.1, v.1, e]
  have z6 : (if p = r ∧ q = s then ws p q else 0) = 0 := ite_eq_right_iff.2 (by rintro ⟨rfl, rfl⟩; /-> c : p < nn;  d : q < nn;  n : ¬Sup p q p q;  k : kq p p q q = 0;  z4 : zz 4 p q p q = 0;  z5 : (zz 5 p 0 p 0 * if q = q ∧ q < NA then 1 else 0) = 0  ⊢ ws p q = 0 -/ rw [ws, if_neg fun h => n ⟨rfl, .inl ⟨h, h⟩⟩, Nat.cast_zero])
  have n' := _root_.mt Sup.s n
  --> n' : ¬Sup p q s r
  rw [x0, Nat.cast_ite, Nat.cast_one, Nat.cast_zero, k, z4, z5, z6, z 0 (by omega) d n, z 1 (by omega) d n, z 2 (by omega) d n, z 3 (by omega) d n, z 2 (by omega) c n', z 3 (by omega) c n']; /-> ⊢ 0 / 2 + 0 + 0 - 0 - 2 * 0 - 0 - 2 * 0 + 0 - 0 - ep 5 * 0 = 0 -/ simp
lemma xs_z {p q r s} (a : p < nn) (b : q < nn) (c : r < nn) (d : s < nn) (n : ¬ Sup p q r s) : xs p q r s = 0 := by
  rw [xs, x0_z a b c d n, x0_z b a d c fun h => n h.s.t.s.t, x0_z c d a b fun h => n h.t, x0_z d c b a fun h => n h.s.t.s]; /-> ⊢ (0 + 0 + 0 + 0) / 2 = 0 -/ simp
lemma xp_z {h i r s} (t) (H : h < 4) (I : i < ls h) (c : r < nn) (d : s < nn) (n : ¬ Sup (Numerics.lp h i) (lq h i) r s) : xp h t i r s = 0 := by
  have f := f_l1.1 h H i I
  --> f : Numerics.lp h i < nn ∧ lq h i < nn ∧ bk (Numerics.lp h i) (lq h i) = h ∧ inS (Numerics.lp h i) (lq h i) = 1 ∧ (i < lo h ∨ NO ≤ lq h i)
  rw [xp, xs_z f.1 f.2.1 c d n, xs_z f.2.1 f.1 c d fun h => n h.t.s.t]; /-> ⊢ 0 + sx t * 0 = 0 -/ simp
def gE (h t i : ℕ) : N6 := oo (Numerics.lp h i) (lq h i) + sx t • oo (lq h i) (Numerics.lp h i)
def gF (h t m : ℕ) : N6 := L2 nn (fm h t m) oo
def gG (h t i : ℕ) : N6 := if i < ls h then gE h t i else gF h t (i - ls h)
lemma gF_m (h t m) : Gm h t (gF h t m) := ⟨_, rfl, fun p q => ⟨fun n => by simp [fm, n], by simp only [fm, inS_c q p, bk_c q p, xp_s h t m p q]; /-> ⊢ (if m < lo h ∧ inS p q = 0 ∧ bk p q = h then sx t * xp h t m p q else 0) = sx t * if m < lo h ∧ inS p q = 0 ∧ bk p q = h then xp h t m p q else 0 -/ split_ifs <;> simp⟩⟩
lemma gG_m {h} (H : h < 4) (t i) : Gm h t (gG h t i) := by
  unfold gG; split_ifs with I; swap; /-> I : ¬i < ls h  ⊢ Gm h t (gF h t (i - ls h)) -/ exact gF_m ..
  --> I : i < ls h  ⊢ Gm h t (gE h t i)
  obtain ⟨a, b, c, -⟩ := f_l1.1 h H i I
  --> a : Numerics.lp h i < nn;  b : lq h i < nn;  c : bk (Numerics.lp h i) (lq h i) = h
  refine ⟨fun p q => dl (Numerics.lp h i) p * dl (lq h i) q + sx t * (dl (lq h i) p * dl (Numerics.lp h i) q), ?_, fun p q => ⟨fun n => ?_, ?_⟩⟩
  --> ⊢ gE h t i = L2 nn (fun p q => dl (Numerics.lp h i) p * dl (lq h i) q + sx t * (dl (lq h i) p * dl (Numerics.lp h i) q)) oo
  · simp only [L2, add_smul, sum_add_distrib]; /-> ⊢ gE h t i = ∑ x ∈ range nn, ∑ x_1 ∈ range nn, (dl (Numerics.lp h i) x * dl (lq h i) x_1) • oo x x_1 + ∑ x ∈ range nn, ∑ x_1 ∈ range nn, (sx t * (dl (lq h i) x * dl (Numerics.lp h i) x_1)) • oo x x_1 -/ simp [dl, a, b, gE]
  --> p q : ℕ;  n : bk p q ≠ h
  --> ⊢ (fun p q => dl (Numerics.lp h i) p * dl (lq h i) q + sx t * (dl (lq h i) p * dl (Numerics.lp h i) q)) p q = 0
  · have := bk_c p q; simp only [dl]; clear * - c n this; /-> this : bk p q = bk q p  ⊢ ((if Numerics.lp h i = p then 1 else 0) * if lq h i = q then 1 else 0) + sx t * ((if lq h i = p then 1 else 0) * if Numerics.lp h i = q then 1 else 0) = 0 -/ grind
  --> p q : ℕ
  --> ⊢ (fun p q => dl (Numerics.lp h i) p * dl (lq h i) q + sx t * (dl (lq h i) p * dl (Numerics.lp h i) q)) q p = sx t * (fun p q => dl (Numerics.lp h i) p * dl (lq h i) q + sx t * (dl (lq h i) p * dl (Numerics.lp h i) q)) p q
  · rcases sx_pm t with e | e <;> simp only [e] <;> ring
lemma blk_sum {M} [AddCommMonoid M] {h} (H : h < 4) (f : ℕ → M) (z : ∀ a < nSL, siL a ≠ h → f a = 0) : ∑ a ∈ range nSL, f a = ∑ j ∈ range (snL h), f (sofL h + j) := by
  rw [← sum_image (g := (sofL h + ·)) fun _ _ _ _ e => Nat.add_left_cancel e]; symm
  --> ⊢ ∑ x ∈ image (fun x => sofL h + x) (range (snL h)), f x = ∑ a ∈ range nSL, f a
  refine sum_subset (image_subset_iff.2 fun j m => mem_range.2 (f_sbL h H j (mem_range.1 m)).1) fun a m n => z a (mem_range.1 m) fun e => n ?_
  --> a : ℕ;  m : a ∈ range nSL;  n : a ∉ image (fun x => sofL h + x) (range (snL h));  e : siL a = h
  --> ⊢ a ∈ image (fun x => sofL h + x) (range (snL h))
  have := f_scL a (mem_range.1 m); rw [e] at this; /-> this : sofL h ≤ a ∧ a < sofL h + snL h -/ exact mem_image.2 ⟨a - sofL h, mem_range.2 (by omega), by omega⟩
lemma gF_a {h m} (t) (M : m < lo h) : gF h t m = L2 nSL (fa h t m) fun a b => tp (salL a) (salL b) := by
  have o (p) : orbL p = ∑ a ∈ range nSL, cgl p a • salL a := by
    rw [blk_sum (oi_ltL p) _ fun a _ n => by simp [cgl, n]]; /-> ⊢ orbL p = ∑ j ∈ range (snL (oiL p)), cgl p (sofL (oiL p) + j) • salL (sofL (oiL p) + j) -/ exact scg fun j l => by simp [cgl, (f_sbL _ (oi_ltL p) j l).2]
  ext x; unfold gF L2 oo; pt; simp only [tp_f, o, fa, fb, M, if_true]; pt
  --> x : Space × Space
  --> ⊢ ∑ x_1 ∈ range nn, ∑ x_2 ∈ range nn, fm h t m x_1 x_2 * ((∑ i ∈ range nSL, cgl x_1 i * NF.f (salL i) x.1) * ∑ i ∈ range nSL, cgl x_2 i * NF.f (salL i) x.2) = ∑ x_1 ∈ range nSL, ∑ i ∈ range nSL, (∑ x ∈ range nn, cgl x x_1 * ∑ s ∈ range nn, fm h t m x s * cgl s i) * (NF.f (salL x_1) x.1 * NF.f (salL i) x.2)
  simp only [sum_mul, mul_sum]; simp only [sum_comm (s := range nn) (t := range nSL)]; rw [sum_comm]; /-> ⊢ ∑ y ∈ range nSL, ∑ x_1 ∈ range nSL, ∑ x_2 ∈ range nn, ∑ x_3 ∈ range nn, fm h t m x_2 x_3 * (cgl x_2 y * NF.f (salL y) x.1 * (cgl x_3 x_1 * NF.f (salL x_1) x.2)) = ∑ x_1 ∈ range nSL, ∑ x_2 ∈ range nSL, ∑ x_3 ∈ range nn, ∑ i ∈ range nn, cgl x_3 x_1 * (fm h t m x_3 i * cgl i x_2) * (NF.f (salL x_1) x.1 * NF.f (salL x_2) x.2) -/ sring
lemma rs_eq {h m c d} (t) (H : h < 4) (M : m < lo h) (C : c < nSL) (D : d < nSL) : rs h t m c d = BR (gF h t m) (tp (salL c) (salL d)) := by
  have k {c d} (C : c < nSL) (l : d ≤ c) : rt c d h t m = BR (gF h t m) (tp (salL c) (salL d)) := by
    unfold rt; split_ifs with e
    --> e : m < lo h ∧ d ≤ c ∧ xr (siL c) (siL d) = h
    --> ⊢ ∑ a ∈ range nSL, ∑ j ∈ range (snL (xr (siL a) h)), fa h t m a (sofL (xr (siL a) h) + j) * t0L a c (sofL (xr (siL a) h) + j) d = …
    · rw [gF_a t M, L2]; lin; simp only [BR_tp]; refine scg fun a A => ?_
      --> a : ℕ;  A : a < nSL  ⊢ … = ∑ x ∈ range nSL, fa h t m a x * E4 ⋯ (salL a) (salL c) (salL x) (salL d)
      rw [blk_sum (xr_lt (siL a) h)]
      --> ⊢ … = ∑ j ∈ range (snL (xr (siL a) h)), fa h t m a (sofL (xr (siL a) h) + j) * E4 ⋯ (salL a) (salL c) (salL (sofL (xr (siL a) h) + j)) (salL d)
      · exact scg fun j J => by rw [t0_eqL A C (f_sbL _ (xr_lt _ _) j J).1 (by omega)]
      --> ⊢ ∀ a_1 < nSL, siL a_1 ≠ xr (siL a) h → fa h t m a a_1 * E4 ⋯ (salL a) (salL c) (salL a_1) (salL d) = 0
      intro b _ n; rw [E4z (sal_parL a) (sal_parL c) (sal_parL b) (sal_parL d), mul_zero]
      --> b : ℕ;  a✝ : b < nSL;  n : siL b ≠ xr (siL a) h  ⊢ xr (siL a) (siL b) ≠ xr (siL c) (siL d)
      rw [e.2.2]; rintro rfl; /-> H : xr (siL a) (siL b) < 4;  M : m < lo (xr (siL a) (siL b));  e : m < lo (xr (siL a) (siL b)) ∧ d ≤ c ∧ xr (siL c) (siL d) = xr (siL a) (siL b);  n : siL b ≠ xr (siL a) (xr (siL a) (siL b))  ⊢ False -/ exact n (xr_xr _ (si_ltL a) _ (si_ltL b))
    --> e : ¬(m < lo h ∧ d ≤ c ∧ xr (siL c) (siL d) = h)  ⊢ 0 = (BR (gF h t m)) ((tp (salL c)) (salL d))
    · exact ((gF_m ..).z (sal_parL c) (sal_parL d) (by tauto)).symm
  unfold rs; split_ifs with l
  --> l : d ≤ c  ⊢ rt c d h t m = (BR (gF h t m)) ((tp (salL c)) (salL d))
  · exact k C l
  --> l : ¬d ≤ c  ⊢ sx t * rt d c h t m = (BR (gF h t m)) ((tp (salL c)) (salL d))
  · rw [k D (by omega), ← (gF_m ..).s]
lemma rr_eq {h i j} (t) (H : h < 4) (I : i < ls h + lo h) (J : j < ls h + lo h) : rr h t (max i j) (min i j) = BR (gG h t i) (gG h t j) := by
  wlog l : j ≤ i generalizing i j
  --> this : ∀ {i j : ℕ}, i < ls h + lo h → j < ls h + lo h → j ≤ i → rr h t (max i j) (min i j) = (BR (gG h t i)) (gG h t j)
  --> l : ¬j ≤ i
  · rw [max_comm, min_comm, BR_c]; /-> ⊢ rr h t (max j i) (min j i) = (BR (gG h t j)) (gG h t i) -/ exact this J I (by omega)
  --> l : j ≤ i
  rw [max_eq_left l, min_eq_right l, rr, if_pos ⟨l, I⟩]
  --> ⊢ r0 h t i j = (BR (gG h t i)) (gG h t j)
  have e (p q r s) : e4 p q r s = E4 (ker_rad 4) (orbL p) (orbL q) (orbL r) (orbL s) := by unfold e4; split_ifs <;> rw [t4_eqL]; /-> h✝ : ¬inS p q = 1  ⊢ E4 ⋯ (orbL r) (orbL s) (orbL p) (orbL q) = E4 ⋯ (orbL p) (orbL q) (orbL r) (orbL s) -/ exact E4t ..
  have s {f} (g : Gm h t f) : BR f (gE h t j) = 2 * BR f (oo (Numerics.lp h j) (lq h j)) := by
    unfold gE oo; lin; rw [g.s (orbL (Numerics.lp h j))]; /-> ⊢ (BR f) ((tp (orbL (Numerics.lp h j))) (orbL (lq h j))) + sx t * (sx t * (BR f) ((tp (orbL (Numerics.lp h j))) (orbL (lq h j)))) = 2 * (BR f) ((tp (orbL (Numerics.lp h j))) (orbL (lq h j))) -/ rcases sx_pm t with e | e <;> rw [e] <;> ring
  unfold r0; split_ifs with a b
  --> a : i < ls h
  --> ⊢ 2 * (e4 (Numerics.lp h i) (Numerics.lp h j) (lq h i) (lq h j) + sx t * e4 (Numerics.lp h i) (lq h j) (lq h i) (Numerics.lp h j)) = (BR (gG h t i)) (gG h t j)
  · rw [gG.eq_1 h t j, if_pos (by omega), s (gG_m H t i), gG, if_pos a]; unfold gE oo; lin; simp only [BR_tp, e]; /-> ⊢ 2 * (E4 ⋯ (orbL (Numerics.lp h i)) (orbL (Numerics.lp h j)) (orbL (lq h i)) (orbL (lq h j)) + sx t * E4 ⋯ (orbL (Numerics.lp h i)) (orbL (lq h j)) (orbL (lq h i)) (orbL (Numerics.lp h j))) = 2 * (E4 ⋯ (orbL (Numerics.lp h i)) (orbL (Numerics.lp h j)) (orbL (lq h i)) (orbL (lq h j)) + sx t * E4 ⋯ (orbL (lq h i)) (orbL (Numerics.lp h j)) (orbL (Numerics.lp h i)) (orbL (lq h j))) -/ rw [E4t _ (orbL (lq h i))]
  --> a : ¬i < ls h;  b : j < ls h  ⊢ rb h t (i - ls h) j = (BR (gG h t i)) (gG h t j)
  · have M : i - ls h < lo h := by omega
    simp only [gG, a, b, M, if_true, if_false, s (gF_m ..), rb, and_self, oo, orbL]; lin; congr 1
    exact scg fun k K => congrArg _ (scg fun j J => by rw [rs_eq t H M (srL J) (srL K)])
  --> a : ¬i < ls h;  b : ¬j < ls h
  --> ⊢ ∑ c ∈ range nSL, ∑ d ∈ range nSL, fa h t (j - ls h) c d * rs h t (i - ls h) c d = (BR (gG h t i)) (gG h t j)
  · simp only [gG, a, b, if_false]; rw [gF_a (m := j - ls h) t (by omega), L2]; lin
    --> ⊢ … = ∑ x ∈ range nSL, ∑ x_1 ∈ range nSL, fa h t (j - ls h) x x_1 * (BR (gF h t (i - ls h))) ((tp (salL x)) (salL x_1))
    exact scg fun c C => scg fun d D => by rw [rs_eq t H (by omega) C D]
lemma list_sum (f : ℕ → ℕ → ℝ) : S2 nn (fun p q => inS p q * f p q) = ∑ h ∈ range 4, ∑ i ∈ range (ls h), lw h i * (f (Numerics.lp h i) (lq h i) + f (lq h i) (Numerics.lp h i)) := by
  have c (h i p q) : (lc h i p q : ℝ) = 2 * (lw h i * (dl (Numerics.lp h i) p * dl (lq h i) q)) := by simp only [lc, lw, dl, ite_and]; /-> ⊢ ↑(if Numerics.lp h i = p then if lq h i = q then if Numerics.lp h i = lq h i then 1 else 2 else 0 else 0) = 2 * ((if Numerics.lp h i = lq h i then 0.5 else 1) * ((if Numerics.lp h i = p then 1 else 0) * if lq h i = q then 1 else 0)) -/ split_ifs <;> norm_num
  trans ∑ p ∈ range nn, ∑ q ∈ range nn, ∑ h ∈ range 4, ∑ i ∈ range (ls h), lw h i * (dl (Numerics.lp h i) p * dl (lq h i) q + dl (Numerics.lp h i) q * dl (lq h i) p) * f p q
  --> ⊢ … = ∑ p ∈ range nn, ∑ q ∈ range nn, ∑ h ∈ range 4, ∑ i ∈ range (ls h), lw h i * (dl (Numerics.lp h i) p * dl (lq h i) q + dl (Numerics.lp h i) q * dl (lq h i) p) * f p q
  · refine scg fun p a => scg fun q b => ?_
    --> p : ℕ;  a : p < nn;  q : ℕ;  b : q < nn  ⊢ (fun p q => ↑(inS p q) * f p q) p q = …
    have := congrArg (Nat.cast (R := ℝ)) (f_l2 p a q b); push_cast at this; simp only [c, ← mul_add, ← mul_sum] at this
    --> this : 2 * ∑ i ∈ range 4, ∑ i_1 ∈ range (ls i), lw i i_1 * (dl (Numerics.lp i i_1) p * dl (lq i i_1) q + dl (Numerics.lp i i_1) q * dl (lq i i_1) p) = 2 * ↑(inS p q)
    simp only [← sum_mul]; congr 1; /-> ⊢ ↑(inS p q) = ∑ i ∈ range 4, ∑ i_1 ∈ range (ls i), lw i i_1 * (dl (Numerics.lp i i_1) p * dl (lq i i_1) q + dl (Numerics.lp i i_1) q * dl (lq i i_1) p) -/ linarith
  --> ⊢ ∑ p ∈ range nn, ∑ q ∈ range nn, ∑ h ∈ range 4, ∑ i ∈ range (ls h), lw h i * (dl (Numerics.lp h i) p * dl (lq h i) q + dl (Numerics.lp h i) q * dl (lq h i) p) * f p q = …
  simp only [sum_comm (t := range 4)]; refine scg fun h H => ?_; simp only [sum_comm (t := range (ls h))]; refine scg fun i I => ?_
  --> h : ℕ;  H : h < 4;  i : ℕ;  I : i < ls h
  --> ⊢ ∑ x ∈ range nn, ∑ x_1 ∈ range nn, lw h i * (dl (Numerics.lp h i) x * dl (lq h i) x_1 + dl (Numerics.lp h i) x_1 * dl (lq h i) x) * f x x_1 = …
  obtain ⟨a, b, -⟩ := f_l1.1 h H i I
  --> a : Numerics.lp h i < nn;  b : lq h i < nn
  simp only [mul_add, add_mul, sum_add_distrib]; /-> ⊢ ∑ x ∈ range nn, ∑ x_1 ∈ range nn, lw h i * (dl (Numerics.lp h i) x * dl (lq h i) x_1) * f x x_1 + ∑ x ∈ range nn, ∑ x_1 ∈ range nn, lw h i * (dl (Numerics.lp h i) x_1 * dl (lq h i) x) * f x x_1 = lw h i * f (Numerics.lp h i) (lq h i) + lw h i * f (lq h i) (Numerics.lp h i) -/ simp [dl, a, b]
lemma pair_dec (l : N6 →ₗ[ℝ] ℝ) : S4 nn (fun p q r s => xs p q r s * (l (oo p q) * l (oo r s))) = ∑ h ∈ range 4, ∑ t ∈ range 2, S2 (ls h + lo h) fun i j => l (gG h t i) * Numerics.mt h t i j * l (gG h t j) := by
  trans S2 nn fun p q => inS p q * (l (oo p q) * S2 nn fun r s => (2 - inS r s) * xs p q r s * l (oo r s))
  --> ⊢ … = S2 nn fun p q => ↑(inS p q) * (l (oo p q) * S2 nn fun r s => (2 - ↑(inS r s)) * xs p q r s * l (oo r s))
  · trans S4 nn fun p q r s => inS p q * (l (oo p q) * ((2 - inS r s) * xs p q r s * l (oo r s)))
    swap; /-> ⊢ (S4 nn fun p q r s => ↑(inS p q) * (l (oo p q) * ((2 - ↑(inS r s)) * xs p q r s * l (oo r s)))) = … -/ simp only [S4, S2, mul_sum]
    --> ⊢ … = S4 nn fun p q r s => ↑(inS p q) * (l (oo p q) * ((2 - ↑(inS r s)) * xs p q r s * l (oo r s)))
    apply mul_left_cancel₀ two_ne_zero; conv_rhs => rw [two_mul]; enter [2]; rw [S4t]
    --> ⊢ (2 * S4 nn …) = (S4 nn …) + S4 nn fun p q r s => ↑(inS r s) * (l (oo r s) * ((2 - ↑(inS p q)) * xs r s p q * l (oo p q)))
    rw [← S4add, ← S4mul]; refine S4e fun p a q b r c s d => ?_; rw [xs_t p q r s]
    --> p : ℕ;  a : p < nn;  q : ℕ;  b : q < nn;  r : ℕ;  c : r < nn;  s : ℕ;  d : s < nn
    --> ⊢ 2 * (xs p q r s * (l (oo p q) * l (oo r s))) = … + ↑(inS r s) * (l (oo r s) * ((2 - ↑(inS p q)) * xs p q r s * l (oo p q)))
    by_cases x : inS p q = 1; simp only [x]; push_cast; /-> x : inS p q = 1  ⊢ … = 1 * … + ↑(inS r s) * (l (oo r s) * ((2 - 1) * xs p q r s * l (oo p q))) -/ ring
    --> x : ¬inS p q = 1
    by_cases y : inS r s = 1; simp only [y]; push_cast; /-> y : inS r s = 1  ⊢ … = ↑(inS p q) * (l (oo p q) * ((2 - 1) * xs p q r s * l (oo r s))) + 1 * … -/ ring
    --> y : ¬inS r s = 1
    rw [xs_z a b c d fun h => by have := h.2; simp only [inS_1] at *; omega]; /-> ⊢ 2 * (0 * (l (oo p q) * l (oo r s))) = ↑(inS p q) * (l (oo p q) * ((2 - ↑(inS r s)) * 0 * l (oo r s))) + ↑(inS r s) * (l (oo r s) * ((2 - ↑(inS p q)) * 0 * l (oo p q))) -/ simp
  --> ⊢ (S2 nn fun p q => ↑(inS p q) * (l (oo p q) * S2 nn fun r s => (2 - ↑(inS r s)) * xs p q r s * l (oo r s))) = …
  rw [list_sum]; refine scg fun h H => ?_
  --> h : ℕ;  H : h < 4
  --> ⊢ ∑ i ∈ range (ls h), lw h i * ((l (oo (Numerics.lp h i) (lq h i)) * S2 nn fun r s => (2 - ↑(inS r s)) * xs (Numerics.lp h i) (lq h i) r s * l (oo r s)) + l (oo (lq h i) (Numerics.lp h i)) * S2 nn fun r s => (2 - ↑(inS r s)) * xs (lq h i) (Numerics.lp h i) r s * l (oo r s)) = …
  have k (t) {i} (I : i < ls h) : S2 nn (fun r s => (2 - inS r s) * xp h t i r s * l (oo r s)) = ∑ j ∈ range (ls h), lw h j * xp h t i (Numerics.lp h j) (lq h j) * l (gE h t j) + 2 * l (gF h t i) := by
    have f := f_l1.1 h H i I
    --> f : Numerics.lp h i < nn ∧ lq h i < nn ∧ bk (Numerics.lp h i) (lq h i) = h ∧ inS (Numerics.lp h i) (lq h i) = 1 ∧ (i < lo h ∨ NO ≤ lq h i)
    trans S2 nn (fun r s => inS r s * (xp h t i r s * l (oo r s))) + 2 * l (gF h t i)
    --> ⊢ … = (S2 nn fun r s => ↑(inS r s) * (xp h t i r s * l (oo r s))) + 2 * l (gF h t i)
    · unfold gF L2; lin; simp only [S2, mul_sum, ← sum_add_distrib]; refine scg fun r c => scg fun s d => ?_
      --> r : ℕ;  c : r < nn;  s : ℕ;  d : s < nn  ⊢ … = … + 2 * (fm h t i r s * l (oo r s))
      by_cases x : inS r s = 1; simp [fm, x]; /-> x : inS r s = 1  ⊢ (2 - 1) * xp h t i r s = xp h t i r s ∨ l (oo r s) = 0 -/ norm_num
      --> x : ¬inS r s = 1
      have y := (inS_0 r s).2 x
      --> y : inS r s = 0
      unfold fm; split_ifs with e; simp [y]; /-> e : i < lo h ∧ inS r s = 0 ∧ bk r s = h  ⊢ 2 * xp h t i r s * l (oo r s) = 2 * (xp h t i r s * l (oo r s)) -/ ring
      --> e : ¬(i < lo h ∧ inS r s = 0 ∧ bk r s = h)
      --> ⊢ (2 - ↑(inS r s)) * xp h t i r s * l (oo r s) = ↑(inS r s) * (xp h t i r s * l (oo r s)) + 2 * (0 * l (oo r s))
      rw [xp_z t H I c d fun s => by have := s.1; have := s.2; have := (inS_1 r _).not.1 x; omega]; /-> ⊢ (2 - ↑(inS r s)) * 0 * l (oo r s) = ↑(inS r s) * (0 * l (oo r s)) + 2 * (0 * l (oo r s)) -/ simp
    --> ⊢ (S2 nn fun r s => ↑(inS r s) * (xp h t i r s * l (oo r s))) + 2 * l (gF h t i) = …
    rw [list_sum, sum_eq_single_of_mem h (mem_range.2 H)]
    --> ⊢ ∑ i_1 ∈ range (ls h), lw h i_1 * (xp h t i (Numerics.lp h i_1) (lq h i_1) * l (oo (Numerics.lp h i_1) (lq h i_1)) + xp h t i (lq h i_1) (Numerics.lp h i_1) * l (oo (lq h i_1) (Numerics.lp h i_1))) + 2 * l (gF h t i) = …
    · congr 1; refine scg fun j _ => ?_; rw [xp_s h t i (Numerics.lp h j), gE]; lin; /-> j : ℕ;  x✝ : j < ls h  ⊢ lw h j * (xp h t i (Numerics.lp h j) (lq h j) * l (oo (Numerics.lp h j) (lq h j)) + sx t * xp h t i (Numerics.lp h j) (lq h j) * l (oo (lq h j) (Numerics.lp h j))) = … * (l (oo (Numerics.lp h j) (lq h j)) + sx t * l (oo (lq h j) (Numerics.lp h j))) -/ ring
    --> ⊢ ∀ b ∈ range 4, b ≠ h → ∑ i_1 ∈ range (ls b), lw b i_1 * (xp h t i (Numerics.lp b i_1) (lq b i_1) * l (oo (Numerics.lp b i_1) (lq b i_1)) + xp h t i (lq b i_1) (Numerics.lp b i_1) * l (oo (lq b i_1) (Numerics.lp b i_1))) = 0
    intro k K n; refine sum_eq_zero fun j J => ?_
    --> k : ℕ;  K : k ∈ range 4;  n : k ≠ h;  j : ℕ;  J : j ∈ range (ls k)
    --> ⊢ lw k j * (xp h t i (Numerics.lp k j) (lq k j) * l (oo (Numerics.lp k j) (lq k j)) + xp h t i (lq k j) (Numerics.lp k j) * l (oo (lq k j) (Numerics.lp k j))) = 0
    have g := f_l1.1 k (mem_range.1 K) j (mem_range.1 J)
    --> g : Numerics.lp k j < nn ∧ lq k j < nn ∧ bk (Numerics.lp k j) (lq k j) = k ∧ inS (Numerics.lp k j) (lq k j) = 1 ∧ (j < lo k ∨ NO ≤ lq k j)
    rw [xp_s h t i (Numerics.lp k j), xp_z t H I g.1 g.2.1 fun s => by have := s.1; omega]; /-> ⊢ lw k j * (0 * l (oo (Numerics.lp k j) (lq k j)) + sx t * 0 * l (oo (lq k j) (Numerics.lp k j))) = 0 -/ simp
  have m (t) : S2 (ls h + lo h) (fun i j => l (gG h t i) * Numerics.mt h t i j * l (gG h t j)) = ∑ i ∈ range (ls h), lw h i/2 * l (gE h t i) * S2 nn (fun r s => (2 - inS r s) * xp h t i r s * l (oo r s)) := by
    rw [S2, sum_range_add, sum_eq_zero (s := range (lo h)) (by simp [Numerics.mt]), add_zero]; refine scg fun i I => ?_
    --> i : ℕ;  I : i < ls h
    --> ⊢ ∑ q ∈ range (ls h + lo h), l (gG h t i) * Numerics.mt h t i q * l (gG h t q) = …
    rw [k t I, sum_range_add, mul_add, mul_sum]; congr 1
    --> ⊢ ∑ x ∈ range (ls h), l (gG h t i) * Numerics.mt h t i x * l (gG h t x) = ∑ i_1 ∈ range (ls h), lw h i / 2 * l (gE h t i) * (lw h i_1 * xp h t i (Numerics.lp h i_1) (lq h i_1) * l (gE h t i_1))
    · exact scg fun j J => by simp only [gG, Numerics.mt, I, J, if_true]; /-> j : ℕ;  J : j < ls h  ⊢ l (gE h t i) * (lw h i * lw h j / 2 * xp h t i (Numerics.lp h j) (lq h j)) * l (gE h t j) = lw h i / 2 * l (gE h t i) * (lw h j * xp h t i (Numerics.lp h j) (lq h j) * l (gE h t j)) -/ ring
    --> ⊢ ∑ x ∈ range (lo h), l (gG h t i) * Numerics.mt h t i (ls h + x) * l (gG h t (ls h + x)) = lw h i / 2 * l (gE h t i) * (2 * l (gF h t i))
    by_cases o : i < lo h
    --> o : i < lo h
    · simp [gG, Numerics.mt, I, kd, o]; /-> ⊢ l (gE h t i) * lw h i * l (gF h t i) = lw h i / 2 * l (gE h t i) * (2 * l (gF h t i)) -/ ring
    --> o : ¬i < lo h
    · simp [gG, Numerics.mt, I, kd, o, show gF h t i = 0 by simp [gF, L2, fm, o]]
  simp only [m]; rw [sum_comm]; refine scg fun i _ => ?_
  --> i : ℕ;  x✝ : i < ls h
  --> ⊢ … = ∑ x ∈ range 2, lw h i / 2 * l (gE h x i) * S2 nn fun r s => (2 - ↑(inS r s)) * xp h x i r s * l (oo r s)
  simp only [sum_range_succ, sum_range_zero, zero_add, gE, xp, show sx 0 = 1 by simp [sx], show sx 1 = -1 by simp [sx]]; lin
  simp only [S2, mul_sum, ← sum_add_distrib]; sring
lemma pair_ineq (u : N6) : S4 nn (fun p q r s => xs p q r s * (ip (tp (orbL p) (orbL q)) u * ip (tp (orbL r) (orbL s)) u)) ≤ ip (Bd.M radR u) u := by
  simp only [ip_comm (tp _ _) u]; refine (pair_dec (ip u)).trans_le ?_
  --> ⊢ (∑ h ∈ range 4, ∑ t ∈ range 2, S2 (ls h + lo h) fun i j => (ip u) (gG h t i) * Numerics.mt h t i j * (ip u) (gG h t j)) ≤ (ip ((Bd.M ⋯) u)) u
  let g (h t k) := ∑ i ∈ range (ls h + lo h), cv h t k i • gG h t i
  obtain ⟨y, Y⟩ : ∃ y : ℕ → ℕ → ℕ → ℝ, ∀ h t k, ip u (g h t k) = y h t k := ⟨_, fun _ _ _ => rfl⟩
  let F (h t) := ∑ k ∈ range (crk h t), y h t k • g h t k
  have B (f) : 2 * ip u f - BR f f ≤ ip (Bd.M radR u) u := by
    have := II_pos (mu2 (Bd.M radR u) u - (2:ℝ) • mu2 u f + mu2 (Bd.M (ker_rad 4) f) f) fun x => by
      --> x : Space × Space  ⊢ 0 ≤ ((mu2 ((Bd.M ⋯) u)) u - 2 • (mu2 u) f + (mu2 ((Bd.M ⋯) f)) f).f x
      show 0 ≤ (ker 4 (d2 x.1 x.2))⁻¹ * u.f x * u.f x - 2 * (u.f x * f.f x) + ker 4 (d2 x.1 x.2) * f.f x * f.f x
      have p : 0 < ker 4 (d2 x.1 x.2) := by linarith [ker4_pos x.1 x.2]
      field_simp; /-> ⊢ 0 * ker 4 (d2 x.1 x.2) ≤ NF.f u x * (NF.f u x - ker 4 (d2 x.1 x.2) * 2 * f.f x) + ker 4 (d2 x.1 x.2) ^ 2 * f.f x ^ 2 -/ linarith [sq_nonneg (u.f x - ker 4 (d2 x.1 x.2) * f.f x)]
    --> this : 0 ≤ II ((mu2 ((Bd.M ⋯) u)) u - 2 • (mu2 u) f + (mu2 ((Bd.M ⋯) f)) f)
    lin at this; rw [BR, LinearMap.comp_apply]; /-> this : 0 ≤ (ip ((Bd.M ⋯) u)) u - 2 * (ip u) f + (ip ((Bd.M ⋯) f)) f  ⊢ 2 * (ip u) f - (ip ((Bd.M BR._proof_1) f)) f ≤ (ip ((Bd.M ⋯) u)) u -/ linarith
  refine le_trans ?_ (B (∑ h ∈ range 4, ∑ t ∈ range 2, F h t))
  --> ⊢ … ≤ 2 * (ip u) (∑ h ∈ range 4, ∑ t ∈ range 2, F h t) - (BR (∑ h ∈ range 4, ∑ t ∈ range 2, F h t)) (∑ h ∈ range 4, ∑ t ∈ range 2, F h t)
  have O {h t k s} (H : h ∈ range 4) (T : t ∈ range 2) (K : k ∈ range 4) (S : s ∈ range 2) (n : h ≠ k ∨ t ≠ s) : BR (F h t) (F k s) = 0 := by
    rw [mem_range] at *; simp only [F, g, bil, (gG_m H t _).o (gG_m K s _) T S n]; /-> H : h < 4;  T : t < 2;  K : k < 4;  S : s < 2  ⊢ ∑ x ∈ range (crk h t), ∑ x_1 ∈ range (crk k s), (y h t x * ∑ x_2 ∈ range (ls h + lo h), ∑ x_3 ∈ range (ls k + lo k), cv h t x x_2 * 0 * cv k s x_1 x_3) * y k s x_1 = 0 -/ simp
  lin; simp only [mul_sum (a := (2:ℝ)), ← sum_sub_distrib]
  --> ⊢ … ≤ ∑ x ∈ range 4, ∑ x_1 ∈ range 2, (2 * (ip u) (F x x_1) - ∑ x_2 ∈ range 4, ∑ d ∈ range 2, (BR (F x_2 d)) (F x x_1))
  refine sum_le_sum fun h H => sum_le_sum fun t T => ?_
  --> h : ℕ;  H : h ∈ range 4;  t : ℕ;  T : t ∈ range 2
  --> ⊢ (S2 (ls h + lo h) …) ≤ 2 * (ip u) (F h t) - ∑ x ∈ range 4, ∑ d ∈ range 2, (BR (F x d)) (F h t)
  rw [sum_eq_single_of_mem h H fun k K n => sum_eq_zero fun s S => O K S H T (.inl n), sum_eq_single_of_mem t T fun s S n => O H S H T (.inr n)]
  --> ⊢ … ≤ 2 * (ip u) (F h t) - (BR (F h t)) (F h t)
  have H := mem_range.1 H; have T := mem_range.1 T
  --> H : h < 4;  T : t < 2
  have p := f_p1 h H t T (y h t); have q := f_p2 h H t T fun i => ip u (gG h t i)
  --> q : 0 ≤ ∑ i ∈ range (ls h + lo h), ∑ j ∈ range (ls h + lo h), (ip u) (gG h t i) * (fun i j => ∑ k ∈ range (crk h t), cv h t k i * cv h t k j - Numerics.mt h t i j) i j * (ip u) (gG h t j)
  simp only [mul_sub, sub_mul, sum_sub_distrib, sub_nonneg] at p q
  --> p : ∑ x ∈ range (crk h t), ∑ x_1 ∈ range (crk h t), (y h t x * ∑ j ∈ range (ls h + lo h), cv h t x_1 j * rc h t x j) * y h t x_1 ≤ ∑ x ∈ range (crk h t), ∑ x_1 ∈ range (crk h t), y h t x * kd x x_1 * y h t x_1
  --> q : ∑ x ∈ range (ls h + lo h), ∑ x_1 ∈ range (ls h + lo h), (ip u) (gG h t x) * Numerics.mt h t x x_1 * (ip u) (gG h t x_1) ≤ ∑ x ∈ range (ls h + lo h), ∑ x_1 ∈ range (ls h + lo h), ((ip u) (gG h t x) * ∑ k ∈ range (crk h t), cv h t k x * cv h t k x_1) * (ip u) (gG h t x_1)
  have a : ip u (F h t) = ∑ k ∈ range (crk h t), y h t k * y h t k := by unfold F; lin; /-> ⊢ ∑ x ∈ range (crk h t), y h t x * (ip u) (g h t x) = ∑ k ∈ range (crk h t), y h t k * y h t k -/ simp only [Y]
  have b : BR (F h t) (F h t) ≤ ip u (F h t) := by
    rw [a, bil]; refine le_trans (le_of_eq (scg fun k K => scg fun l L => ?_)) (p.trans_eq (scg fun k K => by simp [kd, K]))
    --> k : ℕ;  K : k < crk h t;  l : ℕ;  L : l < crk h t
    --> ⊢ y h t k * (BR (g h t k)) (g h t l) * y h t l = (y h t k * ∑ j ∈ range (ls h + lo h), cv h t l j * rc h t k j) * y h t l
    congr 2; unfold g; lin; refine scg fun j J => ?_; rw [rc, if_pos ⟨K, J⟩]; congr 1; /-> j : ℕ;  J : j < ls h + lo h  ⊢ ∑ x ∈ range (ls h + lo h), cv h t k x * (BR (gG h t x)) (gG h t j) = ∑ i ∈ range (ls h + lo h), cv h t k i * rr h t (max i j) (min i j) -/ exact scg fun i I => by rw [rr_eq t H I J]
  refine q.trans (le_trans (le_of_eq ?_) (show ip u (F h t) ≤ _ by linarith))
  --> ⊢ ∑ x ∈ range (ls h + lo h), ∑ x_1 ∈ range (ls h + lo h), ((ip u) (gG h t x) * ∑ k ∈ range (crk h t), cv h t k x * cv h t k x_1) * (ip u) (gG h t x_1) = (ip u) (F h t)
  simp only [a, ← Y, g]; lin; simp only [mul_sum, sum_mul, sum_comm (t := range (crk h t))]; /-> ⊢ ∑ y ∈ range (crk h t), ∑ x ∈ range (ls h + lo h), ∑ x_1 ∈ range (ls h + lo h), (ip u) (gG h t x) * (cv h t y x * cv h t y x_1) * (ip u) (gG h t x_1) = ∑ x ∈ range (crk h t), ∑ x_1 ∈ range (ls h + lo h), ∑ i ∈ range (ls h + lo h), cv h t x i * (ip u) (gG h t i) * (cv h t x x_1 * (ip u) (gG h t x_1)) -/ sring
lemma zz_gram (f) : Gram (zz f) := by
  refine ⟨(range 4).sigma fun h => range (grk f h), fun x p q => if msk f p q = 1 ∧ bk p q = x.1 then gld (gof f x.1 + gi f p q * grk f x.1 + x.2) else 0, fun p q r s => ?_⟩
  --> p q r s : ℕ
  --> ⊢ zz f p q r s = ∑ t ∈ (range 4).sigma fun h => range (grk f h), (fun x p q => if msk f p q = 1 ∧ bk p q = x.fst then gld (gof f x.fst + gi f p q * grk f x.fst + x.snd) else 0) t p q * (fun x p q => if msk f p q = 1 ∧ bk p q = x.fst then gld (gof f x.fst + gi f p q * grk f x.fst + x.snd) else 0) t r s
  rw [sum_sigma, sum_eq_single_of_mem (bk p q) (mem_range.2 (xr_lt _ _)) fun b _ n => by simp [n.symm], zz]
  --> ⊢ (if msk f p q = 1 ∧ msk f r s = 1 ∧ bk p q = bk r s then zt f (bk p q) (max (gi f p q) (gi f r s)) (min (gi f p q) (gi f r s)) else 0) = ∑ s_1 ∈ range (grk f (bk p q)), … ⟨bk p q, s_1⟩ p q * … ⟨bk p q, s_1⟩ r s
  have m {f p q} (h : msk f p q = 1) := (ite1 h).1
  --> m : ∀ {f p q : ℕ}, msk f p q = 1 → gi f p q < gn f (bk p q)
  by_cases e : msk f p q = 1 ∧ msk f r s = 1 ∧ bk p q = bk r s
  --> e : msk f p q = 1 ∧ msk f r s = 1 ∧ bk p q = bk r s
  · rw [if_pos e, zt, if_pos ⟨max_lt (m e.1) (e.2.2 ▸ m e.2.1), by omega⟩]
    --> ⊢ ∑ t ∈ range (grk f (bk p q)), gld (gof f (bk p q) + max (gi f p q) (gi f r s) * grk f (bk p q) + t) * gld (gof f (bk p q) + min (gi f p q) (gi f r s) * grk f (bk p q) + t) = …
    refine scg fun t _ => ?_; dsimp only; rw [if_pos ⟨e.1, rfl⟩, if_pos ⟨e.2.1, e.2.2.symm⟩]
    --> t : ℕ;  x✝ : t < grk f (bk p q)
    --> ⊢ … = gld (gof f (bk p q) + gi f p q * grk f (bk p q) + t) * gld (gof f (bk p q) + gi f r s * grk f (bk p q) + t)
    rcases le_total (gi f p q) (gi f r s) with l | l <;> simp [l, mul_comm]
  --> e : ¬(msk f p q = 1 ∧ msk f r s = 1 ∧ bk p q = bk r s)
  · rw [if_neg e]; refine (sum_eq_zero fun t _ => ?_).symm; dsimp only; /-> t : ℕ;  x✝ : t ∈ range (grk f (bk p q))  ⊢ ((if msk f p q = 1 ∧ bk p q = bk p q then gld (gof f (bk p q) + gi f p q * grk f (bk p q) + t) else 0) * if msk f r s = 1 ∧ bk r s = bk p q then gld (gof f (bk p q) + gi f r s * grk f (bk p q) + t) else 0) = 0 -/ split_ifs <;> first | omega | simp
lemma kq_eq (p q r s) : ∑ c ∈ range nk, kk c p q * kk c r s = kq p q r s := by
  unfold kq; split_ifs; rfl; refine sum_eq_zero fun c _ => ?_; unfold kk; /-> h✝ : ¬((p < NO ∨ q < NO) ∧ (r < NO ∨ s < NO) ∧ bk p q = bk r s);  c : ℕ;  x✝ : c ∈ range nk  ⊢ ((if (p < NO ∨ q < NO) ∧ bk p q = kb c then kkd c p q - kkd c q p else 0) * if (r < NO ∨ s < NO) ∧ bk r s = kb c then kkd c r s - kkd c s r else 0) = 0 -/ split_ifs <;> first | omega | simp
lemma kk_a (c p q) : kk c p q = - kk c q p := by unfold kk; rw [bk_c]; /-> ⊢ (if (p < NO ∨ q < NO) ∧ bk q p = kb c then kkd c p q - kkd c q p else 0) = -if (q < NO ∨ p < NO) ∧ bk q p = kb c then kkd c q p - kkd c p q else 0 -/ split_ifs <;> first | omega | simp
lemma sos {Ψ : NF (Cf 10)} (A : Alt Ψ.f) : 0 ≤ Y1 orbL Ψ nn yy + X2 orbL Ψ nn xs / 2 + cst * fp Ψ Ψ - S4 nn (fun p q r s => kq p q r s * fp (es orbL Ψ p q) (es orbL Ψ r s)) / 2 := by
  have O : ON nn orbL := onL
  have s (X : F4) : X2 orbL Ψ nn (fun p q r s => X q p s r) = X2 orbL Ψ nn X := by rw [X2, S4a, S4c]; /-> ⊢ (S4 nn fun p q r s => X p q r s * Ga orbL Ψ q p s r) = X2 orbL Ψ nn X -/ exact S4e fun p _ q _ r _ s _ => by rw [Ga_s A]
  have t (X : F4) : X2 orbL Ψ nn (fun p q r s => X r s p q) = X2 orbL Ψ nn X := by rw [X2, S4t]; /-> ⊢ (S4 nn fun p q r s => X p q r s * Ga orbL Ψ r s p q) = X2 orbL Ψ nn X -/ exact S4e fun p _ q _ r _ s _ => by rw [Ga_t]
  have e : X2 orbL Ψ nn xs = 2 * X2 orbL Ψ nn x0 := by
    have a := s x0; have b := t x0; have c := t fun p q r s => x0 q p s r
    --> a : (X2 orbL Ψ nn fun p q r s => x0 q p s r) = X2 orbL Ψ nn x0
    --> b : (X2 orbL Ψ nn fun p q r s => x0 r s p q) = X2 orbL Ψ nn x0
    --> c : (X2 orbL Ψ nn fun p q r s => x0 s r q p) = X2 orbL Ψ nn fun p q r s => x0 q p s r
    simp only [X2, xs, div_eq_inv_mul, mul_assoc, add_mul, S4mul, S4add] at a b c ⊢; linarith
  have c0 := cS A O (zz_gram 0); have c1 := cS A O (zz_gram 1); have c2 := cT A O (zz_gram 2); have c3 := cT A O (zz_gram 3); have c4 := cQ A O (zz_gram 4)
  --> c0 : 0 ≤ (((Y1 orbL Ψ nn fun p q => ∑ r ∈ range nn, zz 0 r p r q) + X2 orbL Ψ nn fun p q r s => zz 0 r p q s) + 2 * Y1 orbL Ψ nn fun p q => zz 0 0 nn p q) + zz 0 0 nn 0 nn * (fp Ψ) Ψ
  --> c1 : 0 ≤ (((Y1 orbL Ψ nn fun p q => ∑ r ∈ range nn, zz 1 r p r q) + X2 orbL Ψ nn fun p q r s => zz 1 r p q s) + 2 * Y1 orbL Ψ nn fun p q => zz 1 0 nn p q) + zz 1 0 nn 0 nn * (fp Ψ) Ψ
  --> c2 : 0 ≤ ((3 * Y1 orbL Ψ nn fun p q => ∑ r ∈ range nn, zz 2 r p r q) - X2 orbL Ψ nn fun p q r s => zz 2 r p q s) - 2 * X2 orbL Ψ nn fun p q r s => zz 2 s p q r
  --> c3 : 0 ≤ ((3 * Y1 orbL Ψ nn fun p q => ∑ r ∈ range nn, zz 3 r p r q) - X2 orbL Ψ nn fun p q r s => zz 3 r p q s) - 2 * X2 orbL Ψ nn fun p q r s => zz 3 s p q r
  --> c4 : 0 ≤ ((S2 nn fun p q => 4 * zz 4 p q p q - 2 * zz 4 p q q p) * (fp Ψ) Ψ + Y1 orbL Ψ nn fun p q => ∑ r ∈ range nn, (zz 4 r p q r + zz 4 p r r q - 2 * zz 4 r p r q - 2 * zz 4 p r q r)) + X2 orbL Ψ nn (zz 4)
  have c5 := cC (Ψ := Ψ) O (zz_gram 5) NA
  --> c5 : 0 ≤ (9 * Y1 orbL Ψ nn fun p q => zz 5 p 0 q 0) - X2 orbL Ψ nn fun p q r s => zz 5 p 0 r 0 * if q = s ∧ q < NA then 1 else 0
  have c6 := mul_le_mul_of_nonneg_left (cN (Ψ := Ψ) O) (ep_pos 6)
  --> c6 : ep 6 * Y1 orbL Ψ nn dl ≤ ep 6 * (10 * (fp Ψ) Ψ)
  have c7 := mul_le_mul_of_nonneg_left (cD (Ψ := Ψ) O ws fun _ _ => by unfold ws; split_ifs <;> simp) (ep_pos 5)
  --> c7 : (ep 5 * X2 orbL Ψ nn fun p q r s => if p = r ∧ q = s then ws p q else 0) ≤ ep 5 * (90 * (fp Ψ) Ψ)
  rw [e, eses A O]
  --> ⊢ 0 ≤ Y1 orbL Ψ nn yy + 2 * X2 orbL Ψ nn x0 / 2 + cst * (fp Ψ) Ψ - ((Y1 orbL Ψ nn fun p q => ∑ r ∈ range nn, kq r p r q) + X2 orbL Ψ nn fun p q r s => kq r p q s) / 2
  simp only [X2, Y1, S2, x0, Nat.cast_ite, Nat.cast_one, Nat.cast_zero, yy, cst, kd_dl, div_eq_inv_mul, add_mul, sub_mul, mul_assoc, S4add, S4sub, S4mul, sum_add_distrib, sum_sub_distrib, ← mul_sum] at c0 c1 c2 c3 c4 c5 c6 c7 ⊢
  --> c6 : ep 6 * ∑ p ∈ range nn, ∑ q ∈ range nn, dl p q * ga orbL Ψ p q ≤ ep 6 * (10 * (fp Ψ) Ψ)
  --> c7 : (ep 5 * S4 nn fun p q r s => (if p = r ∧ q = s then ws p q else 0) * Ga orbL Ψ p q r s) ≤ ep 5 * (90 * (fp Ψ) Ψ)
  --> c0 : 0 ≤ (∑ x ∈ range nn, ∑ x_1 ∈ range nn, (∑ r ∈ range nn, zz 0 r x r x_1) * ga orbL Ψ x x_1 + S4 nn fun p q r s => zz 0 r p q s * Ga orbL Ψ p q r s) + 2 * ∑ x ∈ range nn, ∑ x_1 ∈ range nn, zz 0 0 nn x x_1 * ga orbL Ψ x x_1 + zz 0 0 nn 0 nn * (fp Ψ) Ψ
  --> c1 : 0 ≤ (∑ x ∈ range nn, ∑ x_1 ∈ range nn, (∑ r ∈ range nn, zz 1 r x r x_1) * ga orbL Ψ x x_1 + S4 nn fun p q r s => zz 1 r p q s * Ga orbL Ψ p q r s) + 2 * ∑ x ∈ range nn, ∑ x_1 ∈ range nn, zz 1 0 nn x x_1 * ga orbL Ψ x x_1 + zz 1 0 nn 0 nn * (fp Ψ) Ψ
  --> c2 : 0 ≤ (3 * ∑ x ∈ range nn, ∑ x_1 ∈ range nn, (∑ r ∈ range nn, zz 2 r x r x_1) * ga orbL Ψ x x_1 - S4 nn fun p q r s => zz 2 r p q s * Ga orbL Ψ p q r s) - 2 * S4 nn fun p q r s => zz 2 s p q r * Ga orbL Ψ p q r s
  --> c3 : 0 ≤ (3 * ∑ x ∈ range nn, ∑ x_1 ∈ range nn, (∑ r ∈ range nn, zz 3 r x r x_1) * ga orbL Ψ x x_1 - S4 nn fun p q r s => zz 3 r p q s * Ga orbL Ψ p q r s) - 2 * S4 nn fun p q r s => zz 3 s p q r * Ga orbL Ψ p q r s
  --> c5 : 0 ≤ 9 * ∑ x ∈ range nn, ∑ x_1 ∈ range nn, zz 5 x 0 x_1 0 * ga orbL Ψ x x_1 - S4 nn fun p q r s => zz 5 p 0 r 0 * ((if q = s ∧ q < NA then 1 else 0) * Ga orbL Ψ p q r s)
  --> ⊢ (long)
  linarith
end
end
section
open MeasureTheory Finset Real Numerics
set_option maxHeartbeats 1000000
lemma both [FF] : Claim ELO ∧ ¬ Claim EUP := by
  refine final (fun ψ c P => le_trans ?_ (en_lo c (ker_up (k := 0) (by omega)) (ker_up (k := 1) (by omega)) vlo ELO)) (fun ψ c => ?_) upper_ex
  swap
  --> ψ : (Fin 10 → Space) → ℝ;  c : Cc ψ
  --> ⊢ SYS.energy ψ - EUP * ∫ (x : Fin 10 → Space), ψ x ^ 2 ≤ En (kap 1) (VV 1) (ker 2) ψ
  · rw [show VV 1 = Vn (ker 3) (ker 3) ((nuclearRepulsion nuclei - EUP)/10) by ext; /-> x✝ : Space  ⊢ VV 1 x✝ = Vn (ker 3) (ker 3) ((nuclearRepulsion nuclei - EUP) / 10) x✝ -/ simp [VV_eq, k0, k1, vc, nm, enn_eq]]
    --> ⊢ … ≤ En (kap 1) (Vn (ker 3) (ker 3) ((nuclearRepulsion nuclei - EUP) / 10)) (ker 2) ψ
    exact en_up c ker_lo (ker_up (by omega)) EUP
  --> ψ : (Fin 10 → Space) → ℝ;  c : Cc ψ;  P : Pauli 5 ψ
  --> ⊢ 0 ≤ En (1 - 8 * (7 * ep 0 + 4 * ep 1)) (Vn (ker 0) (ker 1) ((nuclearRepulsion nuclei - ELO) / 10)) (fun t => ker 5 t - par 3 + (ker 4 t)⁻¹) ψ
  rw [enn_eq]
  --> ⊢ 0 ≤ En (1 - 8 * (7 * ep 0 + 4 * ep 1)) (Vn (ker 0) (ker 1) ((enn - ELO) / 10)) … ψ
  have hV := Vn_bd (ker_rad 0) (ker_rad 1) ((enn - ELO)/10)
  --> hV : Bd (Vn (ker 0) (ker 1) ((enn - ELO) / 10))
  refine lower_sp (κ := kap 0) hV vlo.1 (fun F A C => ?_) c P
  --> F : Cf 10 → ℝ;  A : Alt F;  C : ∀ (s : SS), Cc (sp F s)
  --> ⊢ 0 ≤ Red (kap 0) (Vn (ker 0) (ker 1) ((enn - ELO) / 10)) (fun t => ker 5 t - par 3 + (ker 4 t)⁻¹) F
  obtain ⟨Ψ, rfl⟩ : ∃ Ψ : NF (Cf 10), Ψ.f = F := ⟨(sp_nc fun s => (C s).nc).1.N, rfl⟩
  --> ⊢ 0 ≤ Red (kap 0) (Vn (ker 0) (ker 1) ((enn - ELO) / 10)) (fun t => ker 5 t - par 3 + (ker 4 t)⁻¹) Ψ.f
  have L := lower_mb (κ := kap 0) A C hV (Bd.sum (s := range 6) fun b => (Gb_bd b).cm (amd b)) radW radR orbL nn nk Gc Gc_bd kk kk_a _ ((enn - ELO)/10 + par 4 - par 7 - par 8) _ yy xs (fun u c => by
    --> u : N3;  c : Cc (NF.f u)
    --> ⊢ (S2 nn fun p q => yy p q * ((ip (orbL p)) u * (ip (orbL q)) u)) + ((enn - ELO) / 10 + par 4 - par 7 - par 8) * (ip u) u ≤ qf (kap 0) (fun x => Vn (ker 0) (ker 1) ((enn - ELO) / 10) x + ∑ i ∈ range 6, amd i * Gb i x) (NF.f u) (NF.f u) + ∑ c ∈ range nk, S2 nn fun p q => kk c p q * ((ip (⋯.M (orbL p))) u * (ip (orbL q)) u)
    have : qf (kap 0) (fun x => Vn (ker 0) (ker 1) ((enn - ELO)/10) x + ∑ b ∈ range 6, amd b * Gb b x) u.f u.f = qf (kap 0) (VV 0) u.f u.f + ((enn - ELO)/10 + par 4) * ip u u :=
      (((hi (qb_nc (kap 0) (VV_bd 0) c.ok c.ok).i).add ((hi (u.nc.mb u.nc.b).i).cm ((enn - ELO)/10 + par 4))).eq (fun x => by simp only [qb, VV_eq, k0, k1, vc, nm, if_true, Vn]; ring) rfl).2
    linarith [one_body u c.ok]) pair_ineq square_ineq
  --> L : Y1 orbL Ψ nn yy + X2 orbL Ψ nn xs / 2 + (10 * ((enn - ELO) / 10 + par 4 - par 7 - par 8) - 5 * (ker 5 0 - par 3) - (e2 + 100 * par 3) / 2) * (fp Ψ) Ψ - (S4 nn fun p q r s => (∑ c ∈ range nk, kk c p q * kk c r s) * (fp (es orbL Ψ p q)) (es orbL Ψ r s)) / 2 ≤ Red (kap 0) (Vn (ker 0) (ker 1) ((enn - ELO) / 10)) (fun t => ker 5 t - par 3 + (ker 4 t)⁻¹) Ψ.f / 3628800
  simp only [kq_eq, show ker 5 0 = ∑ s ∈ range (kn 5), kw 5 s by simp [ker]] at L
  --> L : … + (… - 5 * (∑ s ∈ range (kn 5), kw 5 s - par 3) - (e2 + 100 * par 3) / 2) * (fp Ψ) Ψ - (S4 nn fun p q r s => kq p q r s * …) / 2 ≤ …
  linarith [sos A, mul_nonneg f_fin (fp_pos Ψ)]
end
theorem main : Facts → Claim (-58.84166) ∧ ¬Claim (-58.37116) :=
  fun h => @both ⟨h⟩
```
